# A thousand hydrogen atoms in an optical cavity: bounds proved in Lean

## Problem

I want a rigorous lower bound on the amount by which an optical cavity raises the ground-state energy of 1000 hydrogen atoms that all couple to one of its modes. The protons are fixed, and so far apart that the atoms interact only through the mode and never exchange electrons. In atomic units, the Pauli–Fierz Hamiltonian in the dipole approximation and the length gauge is H = ∑ (-∇²/2 - 1/r) - (∂/∂q)²/2 + (ωq - λ ∑ z)²/2, where each electron's position is measured from its own proton and q is the mode's coordinate. The frequency ω = 0.375 is that of the Lyman α line, and λ = 0.02. So each atom couples weakly, but together they couple very strongly. The quantity is the lowest energy less its value at λ = 0, which is -1/2 for each atom plus ω/2. How such shifts scale with the number of molecules is a central question for chemistry in cavities. The known value, from my own calculation in the limit of many atoms, with an estimate of the first correction, is 0.09904 hartree.

## Result

The exact value is between 0.09904439063373584056385219467086599501 and 0.09904439063373584056385219467086629831. The bounds differ by 3.1e-33 of the upper one. The known value quoted above is only approximate.

## The claim in Lean 4

```lean
import Mathlib

open MeasureTheory

abbrev Space := EuclideanSpace ℝ (Fin 3)

/-- The number of atoms. -/
abbrev atoms : ℕ := 1000

/-- The frequency of the cavity's mode, which is polarised along the last axis. -/
noncomputable def frequency : ℝ := 0.375

/-- The strength with which the mode couples to a dipole. -/
noncomputable def coupling : ℝ := 0.02

/-- The density of the kinetic energy of the electrons at `y.1` and of the mode at `y.2`. -/
noncomputable def kinetic {N : ℕ} (ψ : (Fin N → Space) × ℝ → ℝ) (y : (Fin N → Space) × ℝ) : ℝ :=
  (∑ i, ∑ k, fderiv ℝ ψ y (Pi.single i (EuclideanSpace.single k 1), 0) ^ 2 / 2) +
    fderiv ℝ ψ y (0, 1) ^ 2 / 2

/-- The potential energy of the mode at `q`, which the dipole of the electrons at `x` displaces. -/
noncomputable def mode {N : ℕ} (x : Fin N → Space) (q : ℝ) : ℝ :=
  (frequency * q - coupling * ∑ i, x i 2) ^ 2 / 2

/-- Every state has at least the energy of the free mode and the free atoms, plus `bound`.
Each electron's position is measured from its own proton. -/
def Claim (bound : ℝ) : Prop :=
  ∀ ψ : (Fin atoms → Space) × ℝ → ℝ, ContDiff ℝ (⊤ : ℕ∞) ψ → HasCompactSupport ψ →
    (frequency / 2 - (atoms : ℝ) / 2 + bound) * ∫ y, ψ y ^ 2 ≤
      ∫ y, (kinetic ψ y + (mode y.1 y.2 - ∑ i, 1 / ‖y.1 i‖) * ψ y ^ 2)
```

## Numerical facts

These assertions were checked in ball arithmetic. The proof assumes them, as the proposition `Facts` about exact real numbers, with their definitions in the namespace `Numerics`. A body of `...` stands for an array in the certificate.

```python
bits = 320
N = 1000
om = real(0.375)
lam = real(0.02)
lower = real(0.09904439063373584056385219467086599501)
upper = real(0.09904439063373584056385219467086629831)
# ---- A sum of squares below H - (1 - sp) * (the atoms' energy in the velocity gauge) ----
def sosdata(i: Nat) -> Real: ...
kap = lam / om
sp = sosdata(0)
sal = sosdata(1)
sbe = sosdata(2)
sep = sosdata(3)
sga = sosdata(4)
sde = sosdata(5)
smu = 1 + N * kap * (kap - kap / sp)
q11 = om ** 2 - smu * sga ** 2 - sp * N * (1 + sep) * sal ** 2
q12 = smu * sga * sde + sp * sal * (1 + 5 * sbe / 12 - N * (1 + sep) * sbe)
q22 = sp * sbe * (2 * (1 + 5 * sbe / 12) - N * (1 + sep) * sbe) - smu * sde ** 2
Esos = (smu * sga - om - sp * N * (kap / sp * sal + 2 * sbe / 3 + 5 * sbe ** 2 / 36 + sbe ** 2 / (144 * sep))) / 2
assert 0 < om and 0 < sp and 0 < sep and 0 < smu and 0 < q11 and q12 ** 2 <= q11 * q22

# ---- The second eigenvalue is at least beta ----
def gapdata(i: Nat) -> Real: ...
gsi = gapdata(0)
beta = gapdata(1)
assert 0 < gsi and beta < 3 / 8 and beta < om and 3 / 8 * om * (1 - 2 * gsi / (1 + gsi ** 2) * exp(-(om * gsi ** 2 / (2 * (1 + gsi ** 2)) * kap ** 2 * N)) ** 2) <= (3 / 8 - beta) * (om - beta)

# ---- Orthonormal orbitals, made of the primitives z^pa exp(-pz r) ----
# For an orbital f, the kinds t = 0, 1, 2 are the functions h f, df/dz and -f, where h = -Laplacian/2 - 1/r + 1/2.
def sizes(i: Nat) -> Nat: ...
def pa(p: Nat) -> Nat: ...
def pz(p: Nat) -> Real: ...
def orbword(w: Nat, a: Nat, p: Nat) -> Nat: ...
def orbsign(a: Nat, p: Nat) -> Nat: ...
def orbunit(a: Nat) -> Real: ...
def primunit(p: Nat) -> Real: ...
def kfactor(a: Nat, b: Nat) -> Real: ...
def eta(a: Nat) -> Real: ...
P = sizes(0)
M = sizes(1)
assert 1 < M and 0 < P and pa(0) == 0 and pz(0) == 1 and all(0 < pz(p) for p in range(P))
@table(M, P)
def C0(a: Nat, p: Nat) -> Real:
    return sum(orbword(w, a, p) * real(256) ** w for w in range(sizes(2))) * (real(1) - 2 * orbsign(a, p)) * orbunit(a) * primunit(p)
def mint(a: Nat, b: Nat, z: Real) -> Real:
    return factorial(a + 2 - b) / ((a + 1) * z ** (a + 3 - b)) if a % 2 == 0 else 0
def mc(t: Nat, p: Nat, r: Nat) -> Real:
    return ((1 - pz(p) * pz(p)) / 2 if r == 0 else pz(p) * (pa(p) + 1) - 1 if r == 1 else -(pa(p) * (pa(p) - 1)) / 2) if t == 0 else (pa(p) if r == 0 else -pz(p) if r == 1 else 0) if t == 1 else (-1 if r == 0 else 0)
def ma(t: Nat, p: Nat, r: Nat) -> Nat:
    return (pa(p) - 1 if r == 0 else pa(p) + 1) if t == 1 else pa(p) - 2 if r == 2 else pa(p)
@table(3, P, 3, P)
def PG(t: Nat, p: Nat, s: Nat, q: Nat) -> Real:
    return sum(mc(t, p, r) * sum(mc(s, q, x) * mint(ma(t, p, r) + ma(s, q, x), r % 2 + x % 2, pz(p) + pz(q)) for x in range(3)) for r in range(3))
@table(3, M, 3, P)
def T0(s: Nat, b: Nat, t: Nat, p: Nat) -> Real:
    return sum(C0(b, q) * PG(t, p, s, q) for q in range(P))
@table(3, M, 3, M)
def RG(t: Nat, a: Nat, s: Nat, b: Nat) -> Real:
    return sum(C0(a, p) * T0(s, b, t, p) for p in range(P))
def S0(a: Nat, b: Nat) -> Real:
    return RG(2, a, 2, b)
@table(M, M)
def Lc(a: Nat, b: Nat) -> Real:
    return (S0(a, b) - sum(Lc(b, x) * Lc(a, x) for x in range(b))) / Lc(b, b) if b < a else sqrt(S0(a, a) - sum(Lc(a, x) * Lc(a, x) for x in range(b))) if a == b else 0
assert all(0 < Lc(a, a) for a in range(M)) and all(p == 0 or C0(0, p) == 0 for p in range(P))
@table(M, M)
def Li(a: Nat, b: Nat) -> Real:
    return ((1 if a == b else 0) - sum(Lc(a, x) * Li(x, b) for x in range(a))) / Lc(a, a) if b <= a else 0
@table(3, M, 3, M)
def T1(s: Nat, b: Nat, t: Nat, x: Nat) -> Real:
    return sum(Li(b, y) * RG(t, x, s, y) for y in range(b + 1))
@table(3, M, 3, M)
def OG(t: Nat, a: Nat, s: Nat, b: Nat) -> Real:
    return sum(Li(a, x) * T1(s, b, t, x) for x in range(a + 1))
@table(M, M, 3)
def Hm(a: Nat, b: Nat, t: Nat) -> Real:
    return -OG(2, a, t, b)
assert all(0 < eta(a) for a in range(M)) and psd(M, lambda a, b: (eta(a) if a == b else 0) - Hm(a, b, 0))
# GG bounds the inverse of h on these functions.  Av, which approximates that inverse, may be anything.
@table(3, M, M)
def Ur(t: Nat, a: Nat, x: Nat) -> Real:
    return 8 / 3 * OG(0, x, t, a) - Hm(x, a, t) + (Hm(0, a, t) if x == 0 else 0)
@table(M, M)
def Kh(x: Nat, y: Nat) -> Real:
    return 8 / 3 * OG(0, x, 0, y) - Hm(x, y, 0)
@table(3, M, M)
def Af(t: Nat, a: Nat, x: Nat) -> Real:
    return sum(kfactor(x, y) * Ur(t, a, y) for y in range(x + 1))
@table(3, M, M)
def Av(t: Nat, a: Nat, x: Nat) -> Real:
    return sum(kfactor(x + y, x) * Af(t, a, x + y) for y in range(M - x))
@table(3, M, M)
def Uv(t: Nat, a: Nat, x: Nat) -> Real:
    return sum(Av(t, a, y) * Kh(x, y) for y in range(M)) - 2 * Ur(t, a, x)
@table(3, M, 3, M)
def GG(t: Nat, a: Nat, s: Nat, b: Nat) -> Real:
    return 8 / 3 * (OG(t, a, s, b) - Hm(0, a, t) * Hm(0, b, s)) + sum(Av(t, a, x) * Uv(s, b, x) for x in range(M))
@table(3, M, M, 3)
def Gs(t: Nat, a: Nat, b: Nat, s: Nat) -> Real:
    return GG(t, a, s, b) + GG(s, b, t, a)

# ---- Two quasi-particles, which mix the first p orbital (a) with the photon (b) ----
def bog(i: Nat) -> Real: ...
mm = sqrt(1 + N * kap ** 2)
ss = sqrt(2 * om / mm)
rN = sqrt(N)
bdet = bog(0) * bog(3) - bog(1) * bog(2)
ua1 = (bog(0) + bog(3) / bdet) / 2
va1 = (bog(0) - bog(3) / bdet) / 2
ua2 = (bog(1) - bog(2) / bdet) / 2
va2 = (bog(1) + bog(2) / bdet) / 2
ub1 = (bog(2) - bog(1) / bdet) / 2
vb1 = (bog(2) + bog(1) / bdet) / 2
ub2 = (bog(3) + bog(0) / bdet) / 2
vb2 = (bog(3) - bog(0) / bdet) / 2
udet = ua1 * ub2 - ua2 * ub1
taa = (va1 * ub2 - va2 * ub1) / udet
tab = (va2 * ua1 - va1 * ua2) / udet
tbb = (vb2 * ua1 - vb1 * ua2) / udet
assert bdet != 0 and udet != 0 and 0 < bog(4) and bog(4) < 1 and abs(taa) + abs(tab) <= bog(4) ** 2 and abs(tbb) + abs(tab) <= bog(4) ** 2
D0 = sizes(3)
KB = sizes(4)
KZ = sizes(5)
KS = sizes(6)
NU = D0 * (D0 + 1) // 2
@table(KZ, KZ)
def iff(n: Nat, m: Nat) -> Real:
    return 1 / (factorial(n) * factorial(m))
@table(KZ, KZ)
def gT(n: Nat, m: Nat) -> Real:
    return (1 if m == 0 else tbb * (m - 1) * gT(n, m - 2)) if n == 0 else taa * (n - 1) * gT(n - 2, m) + tab * m * gT(n - 1, m - 1)
Zup = sum(gT(n, m) * gT(n, m) * iff(n, m) for n in range(KZ) for m in range(KZ - n)) + bog(4) ** KZ / (1 - bog(4)) ** 2
@table(D0, D0, KB + D0, KB + D0)
def eT(i: Nat, j: Nat, n: Nat, m: Nat) -> Real:
    return ((gT(n, m) if j == 0 else -va2 * eT(i, j - 1, n + 1, m) + ua2 * n * eT(i, j - 1, n - 1, m) + -vb2 * eT(i, j - 1, n, m + 1) + ub2 * m * eT(i, j - 1, n, m - 1)) if i == 0 else -va1 * eT(i - 1, j, n + 1, m) + ua1 * n * eT(i - 1, j, n - 1, m) + -vb1 * eT(i - 1, j, n, m + 1) + ub1 * m * eT(i - 1, j, n, m - 1)) if i + j < D0 and i + j + n + m < KB + D0 else 0
def fu(i: Nat, j: Nat) -> Nat:
    return (i + j) * (i + j + 1) // 2 + i
@table(NU)
def fd(u: Nat) -> Nat:
    return sum(1 if fu(0, s + 1) <= u else 0 for s in range(D0))
def fi(u: Nat) -> Nat:
    return u - fu(0, fd(u))
def fj(u: Nat) -> Nat:
    return fd(u) - fi(u)
assert all(fi(fu(i, j)) == i and fj(fu(i, j)) == j for i in range(D0) for j in range(D0 - i))
@table(NU, KB, KB)
def eW(u: Nat, n: Nat, m: Nat) -> Real:
    return eT(fi(u), fj(u), n, m) * iff(n, m)
@table(NU, NU, KB)
def Gn(u: Nat, v: Nat, n: Nat) -> Real:
    i = fi(v)
    j = fj(v)
    return sum(eW(u, n, m) * eT(i, j, n, m) for m in range(KB - n)) * iff(fi(u), fj(u)) * iff(i, j)
# The weight of a state with n excited atoms.
@table(KB + KS)
def wN(n: Nat) -> Real:
    return prod((N - x) / N for x in range(n))
@table(KS, NU, NU)
def Gam0(k: Nat, u: Nat, v: Nat) -> Real:
    return sum((wN(k + n) ** 2 - 2) * Gn(u, v, n) for n in range(KB))
@table(KS, NU, NU)
def Gam1(k: Nat, u: Nat, v: Nat) -> Real:
    return sum(wN(k + n) * Gn(u, v, n) for n in range(KB))
@table(NU, NU)
def Gam2(u: Nat, v: Nat) -> Real:
    return sum(1 * Gn(u, v, n) for n in range(KB))
# The ladder operators t = 0, 1, 2 are a, its adjoint, and the field.
@table(3, D0 + 8, 4)
def Lad(t: Nat, n: Nat, p: Nat) -> Real:
    x = (ua1 if p == 0 else va1 if p == 1 else ua2 if p == 2 else va2) if t == 0 else (va1 if p == 0 else ua1 if p == 1 else va2 if p == 2 else ua2) if t == 1 else kap * ss / 2 * (ub1 - vb1 if p == 0 else vb1 - ub1 if p == 1 else ub2 - vb2 if p == 2 else vb2 - ub2)
    return x * n if p % 2 == 1 else x
def lad(t: Nat, i: Nat, j: Nat, w: Real, x: Real, y: Real, z: Real) -> Real:
    return Lad(t, i, 0) * w + Lad(t, i, 1) * x + Lad(t, j, 2) * y + Lad(t, j, 3) * z
# A ladder operator followed by its adjoint has a stencil of nine points.
def nine(a: Real, b: Real, c: Real, d: Real, i: Nat, j: Nat, p: Nat) -> Real:
    return a * b * i * (i - 1) if p == 0 else (a * d + b * c) * i * j if p == 1 else c * d * j * (j - 1) if p == 2 else (a * c + b * d) * i if p == 3 else b * b * (i + 1) + a * a * i + d * d * (j + 1) + c * c * j if p == 4 else (a * c + b * d) * j if p == 5 else c * d if p == 6 else a * d + b * c if p == 7 else a * b
def ni(i: Nat, p: Nat) -> Nat:
    return i + (p // 3 + p % 3) - 2
def nj(j: Nat, p: Nat) -> Nat:
    return j + (p // 3 + 2 - p % 3) - 2
@table(KS, D0 + 4, D0 + 4, 9)
def Ka(k: Nat, i: Nat, j: Nat, p: Nat) -> Real:
    return ((real(N) - k if p == 4 else 0) - nine(ua1, va1, ua2, va2, i, j, p)) / rN
@table(D0 + 4, D0 + 4, 9)
def Kb(i: Nat, j: Nat, p: Nat) -> Real:
    return mm * om * nine(ub1, vb1, ub2, vb2, i, j, p) + ((mm * om - om) / 2 if p == 4 else 0)

# ---- Unpacking the configurations.  The proof doesn't look at how this is done, and uses only the assertions that follow. ----
def width(R: Nat) -> Nat: ...
def flag(x: Nat) -> Nat: ...
def halfdg(S: Nat) -> Nat: ...
def isodd(a: Nat) -> Nat: ...
nS = sizes(7)
@table(nS + 1)
def wbase(R: Nat) -> Nat:
    return 0 if R == 0 else wbase(R - 1) + width(R - 1)
@table(wbase(nS) + 1)
def fsum(x: Nat) -> Nat:
    return 0 if x == 0 else fsum(x - 1) + flag(x - 1)
def findflagIn(v: Nat, at: Nat, n: Nat) -> Nat:
    return at if n < 2 else findflagIn(v, at + n // 2 if fsum(at + n // 2) <= v else at, n - n // 2)
def findflag(v: Nat) -> Nat:
    return findflagIn(v, 0, wbase(nS))
def findparIn(v: Nat, at: Nat, n: Nat) -> Nat:
    return at if n < 2 else findparIn(v, at + n // 2 if wbase(at + n // 2) <= v else at, n - n // 2)
def findpar(v: Nat) -> Nat:
    return findparIn(v, 0, nS)
@table(nS)
def fpos(S: Nat) -> Nat:
    return findflag(S - 1)
@table(nS)
def par(S: Nat) -> Nat:
    return 0 if S == 0 else findpar(fpos(S))
@table(nS)
def last(S: Nat) -> Nat:
    return last(par(S)) + fpos(S) - wbase(par(S)) if par(S) < S else 2
def child(R: Nat, a: Nat) -> Nat:
    x = wbase(R) + a - last(R)
    return flag(x) * fsum(x + 1) if x < wbase(R + 1) else 0
def under(R: Nat, a: Nat) -> Nat:
    return 0 if R == 0 else child(R, a)
def plus(R: Nat, a: Nat) -> Nat:
    return under(plus(par(R), a), last(R)) if a < last(R) and par(R) < R else child(R, a)
@table(nS)
def sz(S: Nat) -> Nat:
    return sz(par(S)) + 1 if par(S) < S else 0
@table(nS)
def rep(S: Nat) -> Nat:
    return (rep(par(S)) + 1 if last(S) == last(par(S)) else 1) if par(S) < S else 0
@table(nS)
def nd(S: Nat) -> Nat:
    return nd(par(S)) + (1 if rep(S) == 1 else 0) if par(S) < S else 0
@table(nS)
def fc(S: Nat) -> Real:
    return fc(par(S)) * rep(S) if par(S) < S else 1
@table(nS)
def parity(S: Nat) -> Nat:
    return (parity(par(S)) + isodd(last(S))) % 2 if par(S) < S else 0
@table(nS)
def dg(S: Nat) -> Nat:
    return 0 if halfdg(S) == 0 else 2 * halfdg(S) - 1 + parity(S)
def prefix(S: Nat, j: Nat) -> Nat:
    return prefix(par(S), j) if j + 1 < nd(S) and par(S) < S else S
def minus(S: Nat, j: Nat) -> Nat:
    return child(minus(par(S), j), last(S)) if j + 1 < nd(S) and par(S) < S else par(S)
@table(nS)
def deg(R: Nat) -> Nat:
    return sum(min(1, plus(R, a + 2)) for a in range(last(R) + width(R) - 2))
@table(nS + 1)
def ebase(R: Nat) -> Nat:
    return 0 if R == 0 else ebase(R - 1) + deg(R - 1)
@table(nS + 1)
def dbase(S: Nat) -> Nat:
    return 0 if S == 0 else dbase(S - 1) + nd(S - 1)
nE = ebase(nS)
def findsrcIn(v: Nat, at: Nat, n: Nat) -> Nat:
    return at if n < 2 else findsrcIn(v, at + n // 2 if ebase(at + n // 2) <= v else at, n - n // 2)
def findsrc(v: Nat) -> Nat:
    return findsrcIn(v, 0, nS)
def finddstIn(v: Nat, at: Nat, n: Nat) -> Nat:
    return at if n < 2 else finddstIn(v, at + n // 2 if dbase(at + n // 2) <= v else at, n - n // 2)
def finddst(v: Nat) -> Nat:
    return finddstIn(v, 0, nS)
def nth(R: Nat, e: Nat, left: Nat) -> Nat:
    return M if left == 0 else nth(R, e, left - 1) if plus(R, M - left) == 0 else M - left if e == 0 else nth(R, e - 1, left - 1)
@table(nE)
def oeT(x: Nat) -> Nat:
    R = findsrc(x)
    return nth(R, x - ebase(R), M - 2)
@table(nE)
def upT(x: Nat) -> Nat:
    return plus(findsrc(x), oeT(x))
@table(nE)
def ujT(x: Nat) -> Nat:
    j = sum(1 if last(prefix(upT(x), k)) < oeT(x) else 0 for k in range(nd(upT(x))))
    return j + 32 * rep(prefix(upT(x), j))
def oe(R: Nat, e: Nat) -> Nat:
    return oeT(ebase(R) + e)
def up(R: Nat, e: Nat) -> Nat:
    return upT(ebase(R) + e)
def uj(R: Nat, e: Nat) -> Nat:
    return ujT(ebase(R) + e) % 32
def ce(R: Nat, e: Nat) -> Nat:
    return ujT(ebase(R) + e) // 32
@table(nE)
def dnT(x: Nat) -> Nat:
    S = finddst(x)
    R = minus(S, x - dbase(S))
    return R * 4096 + sum(e if up(R, e) == S else 0 for e in range(deg(R)))
def dn(S: Nat, j: Nat) -> Nat:
    return dnT(dbase(S) + j) // 4096
def de(S: Nat, j: Nat) -> Nat:
    return dnT(dbase(S) + j) % 4096
def reach(R: Nat, e: Nat) -> Nat:
    return dg(R) if e == 0 else max(reach(R, e - 1), dg(up(R, e - 1)))
@table(nS)
def rd(R: Nat) -> Nat:
    return reach(R, deg(R))
# Configuration S has a cell for each (i, j) with i + j = dg(S) - 1, dg(S) - 3, and so on.
def ix(i: Nat, j: Nat) -> Nat:
    return (i + j) * (i + j) // 4 + i
@table(2, (D0 + 3) * (D0 + 3) // 4)
def xd(p: Nat, u: Nat) -> Nat:
    return p + 2 * sum(1 if ix(0, p + 2 * s + 2) <= u else 0 for s in range(D0))
@table(nS + 1)
def cbase(S: Nat) -> Nat:
    return 0 if S == 0 else cbase(S - 1) + ix(0, dg(S - 1) + 1)
@table(nS + 1)
def hbase(S: Nat) -> Nat:
    return 1 if S == 0 else hbase(S - 1) + ix(0, dg(S - 1) + 2)
nX = cbase(nS)
nH = hbase(nS)
def findcellIn(v: Nat, at: Nat, n: Nat) -> Nat:
    return at if n < 2 else findcellIn(v, at + n // 2 if cbase(at + n // 2) <= v else at, n - n // 2)
def findcell(v: Nat) -> Nat:
    return findcellIn(v, 0, nS)
def hSIn(v: Nat, at: Nat, n: Nat) -> Nat:
    return at if n < 2 else hSIn(v, at + n // 2 if hbase(at + n // 2) <= v else at, n - n // 2)
def hS(v: Nat) -> Nat:
    return hSIn(v, 0, nS)
def hI(q: Nat, S: Nat) -> Nat:
    return q - hbase(S) - ix(0, xd(dg(S) % 2, q - hbase(S)))
def hJ(q: Nat, S: Nat) -> Nat:
    return xd(dg(S) % 2, q - hbase(S)) - hI(q, S)
def hq(S: Nat, i: Nat, j: Nat) -> Nat:
    return hbase(S) + ix(i, j) if (i + j + dg(S)) % 2 == 0 else 0
# ---- Unpacking the amplitudes: rANS, with probabilities from a small network.  The proof doesn't look at this either. ----
def stream(x: Nat) -> Nat: ...
def mark(x: Nat) -> Nat: ...
def raw(x: Nat) -> Nat: ...
def emb(k: Nat, v: Nat, n: Nat) -> Nat: ...
def outw(k: Nat, n: Nat) -> Nat: ...
def bias(k: Nat) -> Nat: ...
def chance(k: Nat) -> Nat: ...
def freq(k: Nat, s: Nat) -> Nat: ...
def orbenergy(a: Nat) -> Nat: ...
def logfact(n: Nat) -> Nat: ...
def logenergy(n: Nat) -> Nat: ...
def stepsize(n: Nat) -> Real: ...
@table(64)
def two(n: Nat) -> Nat:
    return 2 ** n
@table(384, 401)
def cumul(k: Nat, s: Nat) -> Nat:
    return 0 if s == 0 else cumul(k, s - 1) + freq(k, s - 1)
def findsym(k: Nat, v: Nat, at: Nat, n: Nat) -> Nat:
    return at if n == 0 or v < cumul(k, at + 1) else findsym(k, v, at + 1, n - 1)
@table(27 * 1024)
def embs(x: Nat) -> Nat:
    return sum(emb(x // 1024, x // 8 % 128, x % 8 * 4 + n) * two(16 * n) for n in range(4))
@table(32)
def outs(n: Nat) -> Nat:
    return sum(outw(k, n) * two(21 * k) for k in range(3))
@table(nX)
def spot(x: Nat) -> Nat:
    S = findcell(x)
    s = xd((dg(S) + 1) % 2, x - cbase(S))
    i = x - cbase(S) - ix(0, s)
    return S * 65536 + i * 256 + (s - i)
@table(5 * nS)
def role(x: Nat) -> Nat:
    S = x // 5
    p = dg(S) % 2
    T = S if x % 5 == 0 else minus(S, 0) if x % 5 == 1 else par(S) if x % 5 == 2 else par(minus(S, 0)) if x % 5 == 3 else S - (1 if dg(S - 1) % 2 == p else 2 if dg(S - 2) % 2 == p else 3 if dg(S - 3) % 2 == p else 4 if dg(S - 4) % 2 == p else 1)
    return cbase(T) * 256 + dg(T)
@table(nS, 6)
def tag(S: Nat, k: Nat) -> Nat:
    a = last(prefix(S, k))
    return min(sz(S), 127) if k == 5 else min(last(S), 127) if k == 4 else 0 if nd(S) <= k else (a - 2) * 6 + min(rep(prefix(S, k)), 6) if a < 10 else min(a + 39, 127)
def locate(T: Nat, i: Nat, j: Nat) -> Nat:
    l = j if (i + j + T) % 2 == 1 else 1 if j == 0 else j - 1
    return 2 * (T // 256 + ix(i, l)) + 1 if i + l < T % 256 else 2 * nX
def ratio(a: Nat, b: Nat) -> Nat:
    return min(127, 88 + 5 * a + min(b // 2, 19) if a < 8 else 2 * min(43, a // 2 + 20 - b // 2) + (a + b) % 2)
# A word holds the coder's state, its place in the stream, and what it has just decoded.
def advance(w: Nat, x: Nat, start: Nat, size: Nat) -> Nat:
    s = size * (w // 281474976710656) + w // 4294967296 % 65536 - start
    at = w // 65536 % 65536
    return ((s * 65536 + stream(mark(x // 16384) + (at + 4294967296 - mark(x // 16384)) % 65536)) * 65536 + (at + 1) % 65536 if s < 65536 else s * 65536 + at) * 65536
def presence(w: Nat, x: Nat, p: Nat, context: Nat) -> Nat:
    return advance(w, x, 0, p) + context + 1 if w // 4294967296 % 65536 < p else advance(w, x, p, 65536 - p)
def leading(w: Nat, x: Nat) -> Nat:
    context = w % 65536 - 1
    shift = (context // 32 - 20) // 4
    k = context // 2 - 64 * shift
    s = findsym(k, w // 4294967296 % 65536, 0, 399)
    return advance(w, x, cumul(k, s), freq(k, s)) + (0 if s // 2 + shift == 0 else (s + context) % 2) + 2 * ((s // 2 * 2 + 2 if s < 4 else s // 2 + 4) + 2 * shift) + 512 * shift
# The loops are written out, because a long one inside the sequential table would start threads.
def join(a: Nat, b: Nat, c: Nat, d: Nat, e: Nat, f: Nat, g: Nat, h: Nat, i: Nat) -> Nat:
    return a * 1 + b * 128 + c * 16384 + d * 2097152 + e * 268435456 + f * 34359738368 + g * 4398046511104 + h * 562949953421312 + i * 72057594037927936
def gather(n: Nat, f: Nat) -> Nat:
    return embs(n + 0 + f // 1 % 128 * 8) + embs(n + 1024 + f // 128 % 128 * 8) + embs(n + 2048 + f // 16384 % 128 * 8) + embs(n + 3072 + f // 2097152 % 128 * 8) + embs(n + 4096 + f // 268435456 % 128 * 8) + embs(n + 5120 + f // 34359738368 % 128 * 8) + embs(n + 6144 + f // 4398046511104 % 128 * 8) + embs(n + 7168 + f // 562949953421312 % 128 * 8) + embs(n + 8192 + f // 72057594037927936 % 128 * 8)
def active(h: Nat) -> Nat:
    return (h // 1 % 65536 - 3456) + (h // 65536 % 65536 - 3456) + (h // 4294967296 % 65536 - 3456) + (h // 281474976710656 % 65536 - 3456)
def weigh(n: Nat, h: Nat) -> Nat:
    return (h // 1 % 65536 - 3456) * outs(n + 0) + (h // 65536 % 65536 - 3456) * outs(n + 1) + (h // 4294967296 % 65536 - 3456) * outs(n + 2) + (h // 281474976710656 % 65536 - 3456) * outs(n + 3)
def network(w: Nat, x: Nat, ref: Nat, a: Nat, b: Nat, c: Nat) -> Nat:
    h0 = gather(0, a) + gather(9216, b) + gather(18432, c)
    h1 = gather(1, a) + gather(9217, b) + gather(18433, c)
    h2 = gather(2, a) + gather(9218, b) + gather(18434, c)
    h3 = gather(3, a) + gather(9219, b) + gather(18435, c)
    h4 = gather(4, a) + gather(9220, b) + gather(18436, c)
    h5 = gather(5, a) + gather(9221, b) + gather(18437, c)
    h6 = gather(6, a) + gather(9222, b) + gather(18438, c)
    h7 = gather(7, a) + gather(9223, b) + gather(18439, c)
    total = 128 * (active(h0) + active(h1) + active(h2) + active(h3) + active(h4) + active(h5) + active(h6) + active(h7))
    o = weigh(0, h0) + weigh(4, h1) + weigh(8, h2) + weigh(12, h3) + weigh(16, h4) + weigh(20, h5) + weigh(24, h6) + weigh(28, h7)
    o0 = (o // 1 % 2097152 + bias(0) - total) // 1024
    o1 = (o // 2097152 % 2097152 + bias(1) - total) // 1024
    o2 = (o // 4398046511104 % 2097152 + bias(2) - total) // 1024
    return presence(w, x, chance(min(79, o0 - 160)), 32 * min(400, ref // 2 * 2 + o1 - 196) + 2 * min(15, (o2 - 200) + (199 - o2)) + (ref + (1 if o2 < 200 else 0)) % 2)
@table(2 * nX)
def word(y: Nat) -> Nat:
    def old(z: Nat) -> Nat:
        return word(z) if z < y else 0
    w = (stream(0) * 65536 + stream(1)) * 4294967296 + 131072 if y == 0 else old(y - 1)
    S = spot(y // 2) // 65536
    i = spot(y // 2) // 256 % 256
    j = spot(y // 2) % 256
    def look(r: Nat, k: Nat, l: Nat) -> Nat:
        return old(locate(role(5 * S + r), k, l)) % 512
    def predicted(ri: Nat, rj: Nat) -> Nat:
        u0 = look(0, ri, rj)
        u1 = look(1, i, j)
        u2 = look(2, i, j)
        u3 = look(3, i, j)
        u4 = look(4, i, j)
        u5 = look(1, ri, rj)
        u6 = look(2, ri, rj)
        u7 = look(3, ri, rj)
        u8 = look(4, ri, rj)
        u9 = 0 if j < 4 else look(0, i, j - 4)
        u10 = 0 if i < 1 else look(0, i - 1, j + 1)
        u11 = 0 if i < 1 or j < 1 else look(0, i - 1, j - 1)
        u12 = 0 if i < 2 else look(0, i - 2, j)
        u13 = 0 if i < 2 else look(0, i - 2, j + 2)
        u14 = 0 if j < 3 else look(0, i + 1, j - 3)
        u15 = 0 if j < 2 else look(1, i, j - 2)
        u16 = look(1, i, j + 2)
        u17 = 0 if i < 1 else look(1, i - 1, j + 1)
        u18 = 0 if j < 4 else look(1, i, j - 4)
        ref = 2 * min(200, u1 // 2 + u2 // 2 - u3 // 2) + (u1 + u2 + u3) % 2 if i == 0 and j < 2 else u0
        return network(w, y // 2, ref, join(ratio(u9, ref), ratio(u10, ref), ratio(u11, ref), ratio(u12, ref), ratio(u13, ref), ratio(u14, ref), ratio(u10, u11), ratio(u1, u5), ratio(u2, u6)), join(ratio(u3, u7), ratio(u4, u8), ratio(u16, u1), ratio(u17, u1), ratio(u15, u18), ratio(u1, ref), ratio(u5, ref), ratio(u17, ref), ratio(u4, ref)), join(min(ref // 2, 127), min(i, 7) * 16 + min(j, 15), min((dg(S) - i - j) // 2, 15) * 8 + min(i, 3) * 2 + min(j // 2, 1), tag(S, 0), tag(S, 1), tag(S, 2), tag(S, 3), tag(S, 4), tag(S, 5)))
    return (w if w % 65536 == 0 else leading(w, y // 2)) if y % 2 == 1 else presence(w, y // 2, chance(80), 448) if (0 < i and look(0, i, j - 2) == 0 if 1 < j else 1 < i and look(0, i - 2, j) == 0) and look(0, i - 1, j + 1) == 0 else predicted(i - 1, j + 1) if j < 2 else predicted(i, j - 2)
def symbol(x: Nat) -> Nat:
    return word(2 * x + 1) % 65536
def level(x: Nat) -> Nat:
    n = symbol(x) % 512 // 2 - symbol(x) // 512 * 2
    return n // 2 - 1 if n < 6 else n - 4
@table(nX + 1)
def tally(x: Nat) -> Nat:
    return 0 if x == 0 else tally(x - 1) + min(1, symbol(x - 1)) + 4294967296 * (symbol(x - 1) // 512 + (level(x - 1) // 2 - 1))
def count(x: Nat) -> Nat:
    return tally(x) % 4294967296
nC = count(nX) + 1
def findentryIn(v: Nat, at: Nat, n: Nat) -> Nat:
    return at if n < 2 else findentryIn(v, at + n // 2 if count(at + n // 2) <= v else at, n - n // 2)
def findentry(v: Nat) -> Nat:
    return findentryIn(v, 0, nX)
@table(nX)
def slot(x: Nat) -> Nat:
    return 0 if symbol(x) == 0 else count(x + 1)
def cq(S: Nat, i: Nat, j: Nat) -> Nat:
    return 0 if (i + j + dg(S)) % 2 == 0 else slot(cbase(S) + ix(i, j))
@table(nC)
def place(q: Nat) -> Nat:
    return spot(findentry(q - 1))
def cS(q: Nat) -> Nat:
    return place(q) // 65536
def cI(q: Nat) -> Nat:
    return place(q) // 256 % 256
def cJ(q: Nat) -> Nat:
    return place(q) % 256
@table(nS)
def energy(S: Nat) -> Nat:
    return energy(par(S)) + orbenergy(last(S)) if par(S) < S else 0
@table(nS)
def logfc(S: Nat) -> Nat:
    return logfc(par(S)) + logfact(rep(S)) - logfact(rep(S) - 1) if par(S) < S else 0
def rawbits(x: Nat, n: Nat) -> Nat:
    return (raw(x // 32) + raw(x // 32 + 1) * 4294967296) // two(x % 32) % two(n)
@table(nC)
def cT(q: Nat) -> Real:
    x = findentry(q - 1)
    at = tally(x) // 4294967296
    n = tally(x + 1) // 4294967296 - at
    v = (level(x) if level(x) < 4 else 2 + level(x) % 2) * real(2) ** n + sum(rawbits(at + 32 * w, min(32, n - 32 * w)) * real(4294967296) ** w for w in range((n + 31) // 32))
    s = stepsize(200 + logfc(cS(q)) + logfact(cI(q)) + logfact(cJ(q)) - logenergy(min(65535, energy(cS(q)) + cI(q) * orbenergy(0) + cJ(q) * orbenergy(1))))
    return 0 if q == 0 else v * s if symbol(x) % 2 == 0 else -(v * s)

# ---- The configurations form a graph, in which edge e of R puts one more atom into the orbital oe(R, e) ----
def occ(S: Nat, a: Nat) -> Nat:
    return sum(ce(dn(S, j), de(S, j)) if oe(dn(S, j), de(S, j)) == a else 0 for j in range(nd(S)))
def excess(R: Nat, e: Nat, a: Nat) -> Nat:
    return occ(up(R, e), a) - (occ(R, a) + (1 if a == oe(R, e) else 0))
assert 0 < nS and nd(0) == 0 and fc(0) == 1 and cT(0) == 0
assert all((S == 0 or 0 < nd(S)) and sum(ce(dn(S, j), de(S, j)) for j in range(nd(S))) == sz(S) and dg(S) <= rd(S) and rd(S) <= D0 for S in range(nS))
assert all(dn(S, j) < nS and de(S, j) < deg(dn(S, j)) and up(dn(S, j), de(S, j)) == S and uj(dn(S, j), de(S, j)) == j for S in range(nS) for j in range(nd(S)))
assert all(up(R, e) < nS and uj(R, e) < nd(up(R, e)) and dn(up(R, e), uj(R, e)) == R and de(up(R, e), uj(R, e)) == e and 2 <= oe(R, e) and oe(R, e) < M and sz(up(R, e)) == sz(R) + 1 and ce(R, e) == occ(R, oe(R, e)) + 1 and dg(up(R, e)) <= rd(R) for R in range(nS) for e in range(deg(R)))
assert all(all(oe(R, x) != oe(R, e) for x in range(e)) and fc(up(R, e)) == ce(R, e) * fc(R) and all(excess(R, e, oe(dn(up(R, e), j), de(up(R, e), j))) == 0 for j in range(nd(up(R, e)))) for R in range(nS) for e in range(deg(R)))

# ---- The amplitude of configuration S with i and j quasi-particles is cT(cp(S, i, j)), and the field turns it into yT(hp(S, i, j)) ----
def cp(S: Nat, i: Nat, j: Nat) -> Nat:
    return cq(S, i, j) if i + j < dg(S) else 0
def hp(S: Nat, i: Nat, j: Nat) -> Nat:
    return hq(S, i, j) if i + j < dg(S) + 1 else 0
def near(S: Nat, i: Nat, j: Nat) -> Nat:
    return cp(S, i + 1, j) + i * cp(S, i - 1, j) + cp(S, i, j + 1) + j * cp(S, i, j - 1)
def ladc(t: Nat, S: Nat, i: Nat, j: Nat) -> Real:
    return lad(t, i, j, cT(cp(S, i + 1, j)), cT(cp(S, i - 1, j)), cT(cp(S, i, j + 1)), cT(cp(S, i, j - 1)))
def fieldc(S: Nat, i: Nat, j: Nat) -> Real:
    return Lad(2, 0, 0) * (cT(cp(S, i + 1, j)) - i * cT(cp(S, i - 1, j))) + Lad(2, 0, 2) * (cT(cp(S, i, j + 1)) - j * cT(cp(S, i, j - 1)))
@table(nH)
def yT(q: Nat) -> Real:
    S = hS(q)
    return 0 if q == 0 else fieldc(S, hI(q, S), hJ(q, S))
def lady(S: Nat, i: Nat, j: Nat) -> Real:
    return lad(0, i, j, yT(hp(S, i + 1, j)), yT(hp(S, i - 1, j)), yT(hp(S, i, j + 1)), yT(hp(S, i, j - 1)))
# Only the first cut(R, i, j) edges of R matter at (i, j).
@table(nS + 1)
def kbase(R: Nat) -> Nat:
    return 0 if R == 0 else kbase(R - 1) + (0 if deg(R - 1) == 0 else fu(0, rd(R - 1) + 1))
def findrowIn(v: Nat, at: Nat, n: Nat) -> Nat:
    return at if n < 2 else findrowIn(v, at + n // 2 if kbase(at + n // 2) <= v else at, n - n // 2)
def findrow(v: Nat) -> Nat:
    return findrowIn(v, 0, nS)
@table((D0 + 1) * (D0 + 2) // 2)
def kd(u: Nat) -> Nat:
    return sum(1 if fu(0, s + 1) <= u else 0 for s in range(D0 + 1))
def scan(R: Nat, i: Nat, j: Nat, e: Nat) -> Nat:
    return 0 if e == 0 else scan(R, i, j, e - 1) if cp(up(R, e - 1), i, j) + near(up(R, e - 1), i, j) == 0 else e
@table(kbase(nS))
def cutT(x: Nat) -> Nat:
    R = findrow(x)
    s = kd(x - kbase(R))
    i = x - kbase(R) - fu(0, s)
    return scan(R, i, s - i, deg(R))
def cut(R: Nat, i: Nat, j: Nat) -> Nat:
    return min(deg(R), cutT(kbase(R) + fu(i, j))) if kbase(R) + fu(i, j) < kbase(R + 1) else 0
assert all((near(S, i, j) == 0 if hp(S, i, j) == 0 else hS(hp(S, i, j)) == S and hI(hp(S, i, j), S) == i and hJ(hp(S, i, j), S) == j) and (cp(S, i, j) == 0 or cS(cp(S, i, j)) == S and cI(cp(S, i, j)) == i and cJ(cp(S, i, j)) == j) for S in range(nS) for i in range(dg(S) + 1) for j in range(dg(S) + 1 - i))
assert all(e < cut(R, i, j) or cp(up(R, e), i, j) == 0 and near(up(R, e), i, j) == 0 for R in range(nS) for e in range(deg(R)) for i in range(dg(up(R, e)) + 1) for j in range(dg(up(R, e)) + 1 - i))

# ---- The Hamiltonian applied to the trial state.  W is the part that puts an atom into orbital a while the others are in R. ----
@table(M)
def Dr(a: Nat) -> Real:
    return Hm(a, 0, 1) * rN
def hop(a: Nat, b: Nat, S: Nat, i: Nat, j: Nat) -> Real:
    p = cp(S, i, j)
    q = hp(S, i, j)
    return Hm(a, b, 1) * yT(q) if p == 0 else Hm(a, b, 0) * cT(p) if q == 0 else Hm(a, b, 0) * cT(p) + Hm(a, b, 1) * yT(q)
def W(R: Nat, a: Nat, i: Nat, j: Nat) -> Real:
    return Dr(a) * yT(hp(R, i, j)) + (Hm(a, 1, 1) * lady(R, i, j) if Hm(a, 1, 0) == 0 else Hm(a, 1, 0) * ladc(0, R, i, j) if Hm(a, 1, 1) == 0 else Hm(a, 1, 0) * ladc(0, R, i, j) + Hm(a, 1, 1) * lady(R, i, j)) + sum(hop(a, oe(R, e), up(R, e), i, j) for e in range(cut(R, i, j))) if i + j < rd(R) + 2 else 0
def free(S: Nat, i: Nat, j: Nat) -> Real:
    return sum(Kb(i, j, p) * cT(cp(S, ni(i, p), nj(j, p))) for p in range(9)) if i + j < dg(S) + 2 else 0
def applied(S: Nat, i: Nat, j: Nat) -> Real:
    return free(S, i, j) + sum(0 if Ka(sz(S), i, j, p) == 0 else Ka(sz(S), i, j, p) * W(S, 0, ni(i, p), nj(j, p)) for p in range(9)) + lad(1, i, j, W(S, 1, i + 1, j), W(S, 1, i - 1, j), W(S, 1, i, j + 1), W(S, 1, i, j - 1)) + sum(ce(dn(S, x), de(S, x)) * W(dn(S, x), oe(dn(S, x), de(S, x)), i, j) for x in range(nd(S)))
@table(nC)
def rT(q: Nat) -> Real:
    return applied(cS(q), cI(q), cJ(q))
# tT approximates the amplitudes times the weight wN, and may be anything.
@table(nC)
def tT(q: Nat) -> Real:
    S = cS(q)
    u = fu(cI(q), cJ(q))
    first = count(cbase(S)) + 1
    return 0 if q == 0 else sum(Gam1(sz(S), u, fu(cI(first + x), cJ(first + x))) * cT(first + x) for x in range(count(cbase(S + 1)) + 1 - first)) / (Zup * iff(cI(q), cJ(q)))
Eden = sum(sum(tT(cp(S, i, j)) * cT(cp(S, i, j)) * iff(i, j) for i in range(dg(S)) for j in range(dg(S) - i)) / fc(S) for S in range(nS))
Enum = sum(sum(tT(cp(S, i, j)) * rT(cp(S, i, j)) * iff(i, j) for i in range(dg(S)) for j in range(dg(S) - i)) / fc(S) for S in range(nS))
E = Enum / Eden
assert tT(0) == 0 and 0 < Eden
# The residual at each stored amplitude is shared between its atoms.  This may be anything, too.
def share(a: Nat) -> Nat: ...
@table(nS)
def shares(S: Nat) -> Nat:
    return sum(ce(dn(S, x), de(S, x)) * share(oe(dn(S, x), de(S, x))) for x in range(nd(S)))
@table(nC)
def kT(q: Nat) -> Real:
    return (rT(q) - E * cT(q)) / max(1, shares(cS(q)))

# ---- The residual, in the norm of the inverse of h ----
def cell(R: Nat, i: Nat, j: Nat) -> Real:
    n = cut(R, i, j) + 2
    @table(n)
    def o(b: Nat) -> Nat:
        return b if b < 2 else oe(R, b - 2)
    @table(n)
    def f(b: Nat) -> Nat:
        return 0 if b == 0 else 2 if b == 1 else 0 if cp(up(R, b - 2), i, j) == 0 else 1 if hp(up(R, b - 2), i, j) == 0 else 2
    @table(n)
    def x(b: Nat) -> Real:
        return 0 if b == 0 else ladc(0, R, i, j) if b == 1 else cT(cp(up(R, b - 2), i, j))
    @table(n)
    def y(b: Nat) -> Real:
        return rN * yT(hp(R, i, j)) if b == 0 else lady(R, i, j) if b == 1 else yT(hp(up(R, b - 2), i, j))
    @table(n)
    def z(b: Nat) -> Real:
        a = o(b)
        return 0 if f(b) == 0 else sum(Hm(a, o(d), 1) * y(d) if f(d) == 0 else Hm(a, o(d), 0) * x(d) if f(d) == 1 else Hm(a, o(d), 0) * x(d) + Hm(a, o(d), 1) * y(d) for d in range(n)) - (0 if b == 1 else share(a) * kT(cp(up(R, b - 2), i, j)))
    def line(t: Nat, b: Nat, v: Real) -> Real:
        a = o(b)
        return v * (sum(Gs(t, a, o(d), 1) * y(d) if f(d) == 0 else Gs(t, a, o(d), 0) * x(d) + Gs(t, a, o(d), 2) * z(d) if f(d) == 1 else Gs(t, a, o(d), 0) * x(d) + Gs(t, a, o(d), 1) * y(d) + Gs(t, a, o(d), 2) * z(d) for d in range(b)) + (GG(t, a, 0, a) * x(b) + GG(t, a, 2, a) * z(b) + GG(t, a, 1, a) * y(b)))
    return sum((0 if f(b) == 0 else (0 if x(b) == 0 else line(0, b, x(b))) + line(2, b, z(b))) + (0 if y(b) == 0 else line(1, b, y(b))) for b in range(n))
@table(nS)
def V1row(R: Nat) -> Real:
    return 0 if N <= sz(R) and deg(R) == 0 else sum(cell(R, i, j) * iff(i, j) for i in range(rd(R) + 2) for j in range(rd(R) + 2 - i)) / fc(R)
V1 = sum(V1row(R) for R in range(nS))
def V0(S: Nat) -> Real:
    @table(rd(S) + 6, rd(S) + 6, 2)
    def w(i: Nat, j: Nat, a: Nat) -> Real:
        return W(S, a, i, j)
    def r(i: Nat, j: Nat) -> Real:
        q = cp(S, i, j)
        return free(S, i, j) + sum(Ka(sz(S), i, j, p) * w(ni(i, p), nj(j, p), 0) for p in range(9)) + lad(1, i, j, w(i + 1, j, 1), w(i - 1, j, 1), w(i, j + 1, 1), w(i, j - 1, 1)) if q == 0 else rT(q) - E * cT(q) - shares(S) * kT(q)
    return sum(r(i, j) ** 2 * iff(i, j) for i in range(rd(S) + 4) for j in range(rd(S) + 4 - i)) / fc(S)
V2 = sum(V0(S) / max(sz(S), 1) for S in range(nS))
# ---- The error of tT ----
def pair(k: Nat, u: Nat, p: Nat, v: Nat, q: Nat) -> Real:
    return 0 if q == 0 else (cT(p) * Gam0(k, u, v) - 2 * tT(p) * Gam1(k, u, v)) * cT(q) - tT(p) * Gam2(u, v) * tT(q)
def leak(S: Nat, i: Nat, j: Nat) -> Real:
    p = cp(S, i, j)
    return 0 if p == 0 else sum(pair(sz(S), fu(i, j), p, fu(k, l), cp(S, k, l)) for k in range(dg(S)) for l in range(dg(S) - k)) + 2 * Zup * (cT(p) * cT(p) + tT(p) * tT(p)) * iff(i, j)
Lk = sum(sum(leak(S, i, j) for i in range(dg(S)) for j in range(dg(S) - i)) / fc(S) * (max(sz(S), 1) + sum(ce(dn(S, x), de(S, x)) * eta(oe(dn(S, x), de(S, x))) for x in range(nd(S)))) for S in range(nS))
m0 = sum(cT(cp(0, i, j)) * Gam1(sz(0), fu(i, j), fu(k, l)) * cT(cp(0, k, l)) for i in range(dg(0)) for j in range(dg(0) - i) for k in range(dg(0)) for l in range(dg(0) - k))

# ---- Temple's inequality, and the variational principle ----
def mix(i: Nat) -> Real: ...
theta = (mix(1) + mix(2)) / (1 - sp)
err = (mix(3) ** 2 * Lk + Zup * (V1 + V2)) / (2 * mix(3))
var = Zup * (V1 / mix(1) + 8 / 3 * V2 / mix(2) + V0(0) / mix(0))
assert 0 < mix(0) and 0 < mix(1) and 0 < mix(2) and 0 < mix(3) and sp < 1 and 0 <= theta and theta <= 1
assert lower <= E and E <= upper and err < (upper - E) * m0 and var + err <= (E - lower) * (1 - 1 / 10000) * m0 and lower + 10000 * (upper - lower) + mix(0) <= theta * Esos + (1 - theta) * beta
```

The certificate's arrays, by value or by size: pa: 496; pz: 496; orbunit: 496; primunit: 496; kfactor: 496 × 496; eta: 496; orbword: 13 × 496 × 496; orbsign: 496 × 496; width: 2223251; flag: 3423671; orbenergy: 496; logfact: 130; logenergy: 65536; stepsize: 559; share: 496; bog = [0.8712897316710474, -0.24600854363118158, -0.7198840732319706, -0.6204218187912226, 0.6846303284448066]; sizes = [496, 496, 13, 27, 139, 277, 19, 2223251]; stream: 3808150; mark: 2094; raw: 2551045; emb: 27 × 128 × 32; outw: 3 × 32; bias = [202830, 204890, 205245]; chance: 81; freq: 384 × 400; halfdg: 2223251; isodd: 496; sosdata: 6; gapdata = [0.6288461410043328, 0.15833187493960924]; mix = [6.11429854664714e-05, 0.111083487186634, 0.007851744193758333, 2.0418399066053174].

## Proof

Comments that start with `-->` or `/->` are Lean's own output: what is new in the first goal and its hypotheses before the next tactic, apart from very long entries. In them, … is a subterm that hasn't changed since that goal or hypothesis was last shown.

```lean
/-! # Test functions, Schrödinger operators and the closures of their graphs -/
noncomputable section
namespace Cav
open Filter Topology Finset
open scoped RealInnerProductSpace

section L2
variable {α β : Type*} [MeasureSpace α] [MeasureSpace β] {f g : α → ℝ}
abbrev HS (α : Type*) [MeasureSpace α] := Lp ℝ 2 (volume : Measure α)
abbrev Sq (f : α → ℝ) : Prop := MemLp f 2 volume
open Classical in
def L (f : α → ℝ) : HS α := if h : Sq f then h.toLp f else 0
lemma L_eq (h : Sq f) : L f = h.toLp f := dif_pos h
lemma L_ae (h : Sq f) : L f =ᵐ[volume] f := by rw [L_eq h]; /-> ⊢ ↑↑(MemLp.toLp f h) =ᵐ[volume] f -/ exact h.coeFn_toLp
lemma L_coe (u : HS α) : L u = u := by rw [L_eq (Lp.memLp u)]; /-> ⊢ MemLp.toLp ↑↑u ⋯ = u -/ simp
lemma L_congr (hf : Sq f) (h : f =ᵐ[volume] g) : L f = L g :=
  Lp.ext ((L_ae hf).trans (h.trans (L_ae (hf.ae_eq h)).symm))
lemma sq_mul (hf : Sq f) (hg : Sq g) : Integrable fun x => f x * g x := hf.integrable_mul hg
lemma sq_add (hf : Sq f) (hg : Sq g) : Sq fun x => f x + g x := hf.add hg
lemma sq_sum {ι} (s : Finset ι) {f : ι → α → ℝ} (h : ∀ i, Sq (f i)) : Sq fun x => ∑ i ∈ s, f i x :=
  memLp_finsetSum s fun i _ => h i
lemma inner_L (hf : Sq f) (hg : Sq g) : ⟪L f, L g⟫ = ∫ x, f x * g x := by
  rw [L2.inner_def]; apply integral_congr_ae
  --> ⊢ (fun a => ⟪↑↑(L f) a, ↑↑(L g) a⟫) =ᵐ[volume] fun a => f a * g a
  filter_upwards [L_ae hf, L_ae hg] with x a b; /-> x : α;  a : ↑↑(L f) x = f x;  b : ↑↑(L g) x = g x  ⊢ ⟪↑↑(L f) x, ↑↑(L g) x⟫ = f x * g x -/ simp [a, b, mul_comm]
lemma inner_coe (u v : HS α) : ⟪u, v⟫ = ∫ x, u x * v x := by
  rw [← inner_L (Lp.memLp u) (Lp.memLp v), L_coe, L_coe]
lemma L_add (hf : Sq f) (hg : Sq g) : L (fun x => f x + g x) = L f + L g := by
  rw [L_eq hf, L_eq hg, L_eq (sq_add hf hg)]; /-> ⊢ MemLp.toLp (fun x => f x + g x) ⋯ = MemLp.toLp f hf + MemLp.toLp g hg -/ rfl
lemma L_smul (hf : Sq f) (a : ℝ) : L (fun x => a * f x) = a • L f := by
  rw [L_eq hf, L_eq (hf.const_mul a)]; /-> ⊢ MemLp.toLp (fun x => a * f x) ⋯ = a • MemLp.toLp f hf -/ rfl
lemma L_zero : L (fun _ : α => 0) = 0 := by rw [L_eq MemLp.zero']; /-> ⊢ MemLp.toLp (fun x => 0) ⋯ = 0 -/ rfl
lemma L_lin (hf : Sq f) (hg : Sq g) (a b : ℝ) : L (fun x => a * f x + b * g x) = a • L f + b • L g := by
  rw [L_add (hf.const_mul a) (hg.const_mul b), L_smul hf, L_smul hg]
lemma L_sum {ι} (s : Finset ι) {f : ι → α → ℝ} (h : ∀ i, Sq (f i)) :
    L (fun x => ∑ i ∈ s, f i x) = ∑ i ∈ s, L (f i) := by
  classical
  induction s using Finset.induction with
  --> ⊢ (L fun x => ∑ i ∈ ∅, f i x) = ∑ i ∈ ∅, L (f i)
  | empty => simp [L_zero]
  --> a : ι;  ha : a ∉ s;  ih : (L fun x => ∑ i ∈ s, f i x) = ∑ i ∈ s, L (f i)
  --> ⊢ (L fun x => ∑ i ∈ insert a s, f i x) = ∑ i ∈ insert a s, L (f i)
  | insert a s ha ih => simp only [sum_insert ha]; /-> ⊢ (L fun x => f a x + ∑ i ∈ s, f i x) = L (f a) + ∑ i ∈ s, L (f i) -/ rw [L_add (h a) (sq_sum s h), ih]

def Lim (F : ℕ → α → ℝ) (f : α → ℝ) : Prop := (∀ n, AEStronglyMeasurable (F n)) ∧
  ∃ g, Sq g ∧ ∀ᵐ x, (∀ n, |F n x| ≤ g x) ∧ Tendsto (F · x) atTop (𝓝 (f x))
def Bd (F : ℕ → α → ℝ) (f : α → ℝ) : Prop := (∀ n, AEStronglyMeasurable (F n)) ∧
  ∃ C, ∀ᵐ x, (∀ n, |F n x| ≤ C) ∧ Tendsto (F · x) atTop (𝓝 (f x))
variable {F G : ℕ → α → ℝ}
lemma lim_const (h : Sq f) : Lim (fun _ => f) f :=
  ⟨fun _ => h.aestronglyMeasurable, _, h.abs, .of_forall fun _ => ⟨fun _ => le_rfl, tendsto_const_nhds⟩⟩
lemma bd_const (c : ℝ) : Bd (fun _ (_ : α) => c) fun _ => c :=
  ⟨fun _ => aestronglyMeasurable_const, _, .of_forall fun _ => ⟨fun _ => le_rfl, tendsto_const_nhds⟩⟩
lemma Lim.add (a : Lim F f) (b : Lim G g) : Lim (fun n x => F n x + G n x) fun x => f x + g x := by
  obtain ⟨a1, p, a2, a3⟩ := a; obtain ⟨b1, q, b2, b3⟩ := b
  --> a1 : ∀ (n : ℕ), AEStronglyMeasurable (F n) volume;  p : α → ℝ;  a2 : Sq p
  --> a3 : ∀ᵐ (x : α), (∀ (n : ℕ), |F n x| ≤ p x) ∧ Tendsto (fun x_1 => F x_1 x) atTop (𝓝 (f x))
  --> b1 : ∀ (n : ℕ), AEStronglyMeasurable (G n) volume;  q : α → ℝ;  b2 : Sq q
  --> b3 : ∀ᵐ (x : α), (∀ (n : ℕ), |G n x| ≤ q x) ∧ Tendsto (fun x_1 => G x_1 x) atTop (𝓝 (g x))
  refine ⟨fun n => (a1 n).add (b1 n), _, sq_add a2 b2, ?_⟩
  --> ⊢ ∀ᵐ (x : α), (∀ (n : ℕ), |(fun n x => F n x + G n x) n x| ≤ p x + q x) ∧ Tendsto (fun x_1 => (fun n x => F n x + G n x) x_1 x) atTop (𝓝 ((fun x => f x + g x) x))
  filter_upwards [a3, b3] with x a b
  --> x : α;  a : (∀ (n : ℕ), |F n x| ≤ p x) ∧ Tendsto (fun x_1 => F x_1 x) atTop (𝓝 (f x))
  --> b : (∀ (n : ℕ), |G n x| ≤ q x) ∧ Tendsto (fun x_1 => G x_1 x) atTop (𝓝 (g x))
  --> ⊢ (∀ (n : ℕ), |F n x + G n x| ≤ p x + q x) ∧ Tendsto (fun x_1 => F x_1 x + G x_1 x) atTop (𝓝 (f x + g x))
  exact ⟨fun n => (abs_add_le _ _).trans (add_le_add (a.1 n) (b.1 n)), a.2.add b.2⟩
lemma Bd.mul (a : Bd F f) (b : Lim G g) : Lim (fun n x => F n x * G n x) fun x => f x * g x := by
  obtain ⟨a1, p, a3⟩ := a; obtain ⟨b1, q, b2, b3⟩ := b
  --> a1 : ∀ (n : ℕ), AEStronglyMeasurable (F n) volume;  p : ℝ
  --> a3 : ∀ᵐ (x : α), (∀ (n : ℕ), |F n x| ≤ p) ∧ Tendsto (fun x_1 => F x_1 x) atTop (𝓝 (f x))
  --> b1 : ∀ (n : ℕ), AEStronglyMeasurable (G n) volume;  q : α → ℝ;  b2 : Sq q
  --> b3 : ∀ᵐ (x : α), (∀ (n : ℕ), |G n x| ≤ q x) ∧ Tendsto (fun x_1 => G x_1 x) atTop (𝓝 (g x))
  refine ⟨fun n => (a1 n).mul (b1 n), _, b2.const_mul p, ?_⟩
  --> ⊢ ∀ᵐ (x : α), (∀ (n : ℕ), |(fun n x => F n x * G n x) n x| ≤ p * q x) ∧ Tendsto (fun x_1 => (fun n x => F n x * G n x) x_1 x) atTop (𝓝 ((fun x => f x * g x) x))
  filter_upwards [a3, b3] with x a b
  --> x : α;  a : (∀ (n : ℕ), |F n x| ≤ p) ∧ Tendsto (fun x_1 => F x_1 x) atTop (𝓝 (f x))
  --> b : (∀ (n : ℕ), |G n x| ≤ q x) ∧ Tendsto (fun x_1 => G x_1 x) atTop (𝓝 (g x))
  --> ⊢ (∀ (n : ℕ), |F n x * G n x| ≤ p * q x) ∧ Tendsto (fun x_1 => F x_1 x * G x_1 x) atTop (𝓝 (f x * g x))
  exact ⟨fun n => (abs_mul _ _).le.trans (mul_le_mul (a.1 n) (b.1 n) (abs_nonneg _) ((abs_nonneg _).trans (a.1 0))), a.2.mul b.2⟩
lemma Lim.smul (b : Lim G g) (c : ℝ) : Lim (fun n x => c * G n x) fun x => c * g x := (bd_const c).mul b
lemma Lim.congr (a : Lim F f) (h : ∀ n x, G n x = F n x) (h' : ∀ x, g x = f x) : Lim G g := by
  rwa [funext₂ h, funext h']
lemma Lim.sum {ι} (s : Finset ι) {F : ι → ℕ → α → ℝ} {f : ι → α → ℝ} (h : ∀ i, Lim (F i) (f i)) :
    Lim (fun n x => ∑ i ∈ s, F i n x) fun x => ∑ i ∈ s, f i x := by
  classical
  induction s using Finset.induction with
  --> ⊢ Lim (fun n x => ∑ i ∈ ∅, F i n x) fun x => ∑ i ∈ ∅, f i x
  | empty => exact lim_const MemLp.zero'
  --> a : ι;  ha : a ∉ s;  ih : Lim (fun n x => ∑ i ∈ s, F i n x) fun x => ∑ i ∈ s, f i x
  --> ⊢ Lim (fun n x => ∑ i ∈ insert a s, F i n x) fun x => ∑ i ∈ insert a s, f i x
  | insert a s ha ih => simp only [sum_insert ha]; /-> ⊢ Lim (fun n x => F a n x + ∑ i ∈ s, F i n x) fun x => f a x + ∑ i ∈ s, f i x -/ exact (h a).add ih
lemma Lim.sq (a : Lim F f) : Sq f := by
  obtain ⟨a1, p, a2, a3⟩ := a
  --> a1 : ∀ (n : ℕ), AEStronglyMeasurable (F n) volume;  p : α → ℝ;  a2 : Sq p
  --> a3 : ∀ᵐ (x : α), (∀ (n : ℕ), |F n x| ≤ p x) ∧ Tendsto (fun x_1 => F x_1 x) atTop (𝓝 (f x))
  refine a2.mono' (aestronglyMeasurable_of_tendsto_ae atTop a1 (a3.mono fun _ h => h.2)) ?_
  --> ⊢ ∀ᵐ (a : α), ‖f a‖ ≤ p a
  filter_upwards [a3] with x h using le_of_tendsto' h.2.norm h.1
lemma Lim.tendsto (a : Lim F f) : Tendsto (fun n => L (F n)) atTop (𝓝 (L f)) := by
  have hf := a.sq
  --> hf : Sq f
  obtain ⟨a1, p, a2, a3⟩ := a
  --> a1 : ∀ (n : ℕ), AEStronglyMeasurable (F n) volume;  p : α → ℝ;  a2 : Sq p
  --> a3 : ∀ᵐ (x : α), (∀ (n : ℕ), |F n x| ≤ p x) ∧ Tendsto (fun x_1 => F x_1 x) atTop (𝓝 (f x))
  have hF (n) : Sq (F n) := a2.mono' (a1 n) (a3.mono fun _ h => h.1 n)
  have e (n) : ‖L (F n) - L f‖ = √(∫ x, (F n x - f x) ^ 2) := by
    have s := sq_add ((hF n).const_mul 1) (hf.const_mul (-1))
    --> s : Sq fun x => 1 * F n x + -1 * f x
    have := inner_L s s
    --> this : ⟪L fun x => 1 * F n x + -1 * f x, L fun x => 1 * F n x + -1 * f x⟫ = ∫ (x : α), (1 * F n x + -1 * f x) * (1 * F n x + -1 * f x)
    rw [L_lin (hF n) hf] at this
    --> this : ⟪1 • L (F n) + -1 • L f, 1 • L (F n) + -1 • L f⟫ = ∫ (x : α), (1 * F n x + -1 * f x) * (1 * F n x + -1 * f x)
    rw [norm_eq_sqrt_real_inner]; congr 1
    --> ⊢ ⟪L (F n) - L f, L (F n) - L f⟫ = ∫ (x : α), (F n x - f x) ^ 2
    simpa only [one_smul, neg_smul, one_mul, neg_mul, ← sub_eq_add_neg, pow_two] using this
  rw [tendsto_iff_norm_sub_tendsto_zero]; simp only [e]
  --> ⊢ Tendsto (fun e => √(∫ (x : α), (F e x - f x) ^ 2)) atTop (𝓝 0)
  have := tendsto_integral_of_dominated_convergence (μ := volume) (F := fun n x => (F n x - f x) ^ 2) (f := fun _ => 0)
    (fun x => (p x + |f x|) ^ 2) (fun n => ((a1 n).sub hf.aestronglyMeasurable).pow 2) (sq_add a2 hf.abs).integrable_sq
    (fun n => a3.mono fun x h => by
      --> n : ℕ;  x : α;  h : (∀ (n : ℕ), |F n x| ≤ p x) ∧ Tendsto (fun x_1 => F x_1 x) atTop (𝓝 (f x))
      --> ⊢ ‖(F n x - f x) ^ 2‖ ≤ (p x + |f x|) ^ 2
      rw [norm_pow]; gcongr; /-> ⊢ ‖F n x - f x‖ ≤ p x + |f x| -/ exact (abs_sub _ _).trans (by linarith [h.1 n]))
    (a3.mono fun x h => by simpa using (h.2.sub_const (f x)).pow 2)
  --> this : Tendsto (fun n => ∫ (a : α), (F n a - f a) ^ 2) atTop (𝓝 (∫ (a : α), 0))
  simpa using this.sqrt

variable [SigmaFinite (volume : Measure α)] [SigmaFinite (volume : Measure β)]
lemma sq_tens {g : β → ℝ} (hf : Sq f) (hg : Sq g) : Sq fun z : α × β => f z.1 * g z.2 := by
  refine (memLp_two_iff_integrable_sq (hf.aestronglyMeasurable.comp_fst.mul hg.aestronglyMeasurable.comp_snd)).2 ?_
  --> ⊢ Integrable (fun x => ((fun z => f z.1) * fun z => g z.2) x ^ 2) (volume.prod volume)
  simp only [Pi.mul_apply, mul_pow]; /-> ⊢ Integrable (fun x => f x.1 ^ 2 * g x.2 ^ 2) (volume.prod volume) -/ exact hf.integrable_sq.mul_prod hg.integrable_sq
lemma int_tens (f f' : α → ℝ) (g g' : β → ℝ) :
    ∫ z : α × β, f z.1 * g z.2 * (f' z.1 * g' z.2) = (∫ x, f x * f' x) * ∫ x, g x * g' x := by
  rw [← integral_prod_mul]; congr 1; ext z; /-> z : α × β  ⊢ f z.1 * g z.2 * (f' z.1 * g' z.2) = f z.1 * f' z.1 * (g z.2 * g' z.2) -/ ring
lemma int_cs (hf : Sq f) (hg : Sq g) : (∫ x, f x * g x) ^ 2 ≤ (∫ x, f x * f x) * ∫ x, g x * g x := by
  rw [← inner_L hf hg, ← inner_L hf hf, ← inner_L hg hg, sq]; /-> ⊢ ⟪L f, L g⟫ * ⟪L f, L g⟫ ≤ ⟪L f, L f⟫ * ⟪L g, L g⟫ -/ exact real_inner_mul_inner_self_le _ _
lemma partial_ip {ψ : α × β → ℝ} {φ : β → ℝ} (hψ : Sq ψ) (hφ : Sq φ) :
    Sq (fun x => ∫ t, φ t * ψ (x, t)) ∧
    ∀ g, Sq g → ∫ z : α × β, g z.1 * φ z.2 * ψ z = ∫ x, g x * ∫ t, φ t * ψ (x, t) := by
  have m : AEStronglyMeasurable (fun x => ∫ t, φ t * ψ (x, t)) :=
    (hφ.aestronglyMeasurable.comp_snd.mul hψ.aestronglyMeasurable).integral_prod_right'
  have i : Integrable (fun z => ψ z ^ 2) (volume.prod volume) := hψ.integrable_sq
  constructor
  --> ⊢ Sq fun x => ∫ (t : β), φ t * ψ (x, t)
  · refine (memLp_two_iff_integrable_sq m).2 ((i.integral_prod_left.const_mul (∫ t, φ t * φ t)).mono' (m.pow 2) ?_)
    --> ⊢ ∀ᵐ (a : α), ‖(∫ (t : β), φ t * ψ (a, t)) ^ 2‖ ≤ (∫ (t : β), φ t * φ t) * ∫ (y : β), ψ (a, y) ^ 2
    filter_upwards [i.prod_right_ae, AEStronglyMeasurable.prodMk_left hψ.aestronglyMeasurable] with x a b
    --> x : α;  a : Integrable (fun y => ψ (x, y) ^ 2) volume
    --> b : AEStronglyMeasurable (fun y => ψ (x, y)) volume
    --> ⊢ ‖(∫ (t : β), φ t * ψ (x, t)) ^ 2‖ ≤ (∫ (t : β), φ t * φ t) * ∫ (y : β), ψ (x, y) ^ 2
    simpa [sq] using int_cs hφ ((memLp_two_iff_integrable_sq b).2 a)
  --> ⊢ ∀ (g : α → ℝ), Sq g → ∫ (z : α × β), g z.1 * φ z.2 * ψ z = ∫ (x : α), g x * ∫ (t : β), φ t * ψ (x, t)
  · intro g hg
    --> g : α → ℝ;  hg : Sq g
    refine (integral_prod _ (sq_mul (sq_tens hg hφ) hψ)).trans ?_
    --> ⊢ ∫ (x : α) (y : β), g (x, y).1 * φ (x, y).2 * ψ (x, y) = ∫ (x : α), g x * ∫ (t : β), φ t * ψ (x, t)
    simp only [mul_assoc, integral_const_mul]
end L2

section Smooth
variable {E F : Type*} [NormedAddCommGroup E] [NormedSpace ℝ E] [NormedAddCommGroup F] [NormedSpace ℝ F]
  {f g : E → ℝ} {ι : Type*} [Fintype ι]
abbrev Sm (f : E → ℝ) : Prop := ContDiff ℝ (⊤ : ℕ∞) f
def Test (f : E → ℝ) : Prop := Sm f ∧ HasCompactSupport f
def dv (v : E) (f : E → ℝ) (x : E) : ℝ := fderiv ℝ f x v
lemma sm_diff (h : Sm f) : Differentiable ℝ f := h.differentiable (by simp)
lemma sm_dv (h : Sm f) (v : E) : Sm (dv v f) := (h.fderiv_right (by simp)).clm_apply contDiff_const
lemma Test.dv (h : Test f) (v : E) : Test (dv v f) := ⟨sm_dv h.1 v, h.2.fderiv_apply ℝ v⟩
lemma Test.lin (h : Test f) (k : Test g) (a b : ℝ) : Test fun x => a * f x + b * g x :=
  ⟨(contDiff_const.mul h.1).add (contDiff_const.mul k.1), h.2.mul_left.add k.2.mul_left⟩
lemma test_zero : Test fun _ : E => 0 := ⟨contDiff_const, .zero⟩
lemma dv_has (h : Sm f) (v x : E) : HasDerivAt (fun t : ℝ => f (x + t • v)) (dv v f x) 0 :=
  (sm_diff h x).hasFDerivAt.hasLineDerivAt v
lemma dv_eq (h : Sm f) {v x : E} {d : ℝ} (k : HasDerivAt (fun t : ℝ => f (x + t • v)) d 0) : dv v f x = d :=
  (dv_has h v x).unique k
lemma dv_add (h : Sm f) (k : Sm g) (v : E) : dv v (fun x => f x + g x) = fun x => dv v f x + dv v g x :=
  funext fun x => dv_eq (h.add k) ((dv_has h v x).add (dv_has k v x))
lemma dv_mul (h : Sm f) (k : Sm g) (v : E) : dv v (fun x => f x * g x) = fun x => dv v f x * g x + f x * dv v g x :=
  funext fun x => (dv_eq (h.mul k) ((dv_has h v x).mul (dv_has k v x))).trans (by simp)
lemma dv_smul (h : Sm f) (a : ℝ) (v : E) : dv v (fun x => a * f x) = fun x => a * dv v f x :=
  funext fun x => dv_eq (contDiff_const.mul h) ((dv_has h v x).const_mul a)
lemma dv_lin (h : Sm f) (k : Sm g) (a b : ℝ) (v : E) :
    dv v (fun x => a * f x + b * g x) = fun x => a * dv v f x + b * dv v g x := by
  rw [dv_add (contDiff_const.mul h) (contDiff_const.mul k), dv_smul h, dv_smul k]
lemma dv_comp (h : Sm f) (A : F →L[ℝ] E) (b : E) (v : F) :
    dv v (fun t => f (b + A t)) = fun t => dv (A v) f (b + A t) :=
  funext fun x => dv_eq (h.comp (contDiff_const.add A.contDiff)) (by simpa [add_assoc] using dv_has h (A v) (b + A x))
def sch (v : ι → E) (V f : E → ℝ) (x : E) : ℝ := ∑ k, -(1 / 2) * dv (v k) (dv (v k) f) x + V x * f x
def dens (v : ι → E) (V f : E → ℝ) (x : E) : ℝ := ∑ k, dv (v k) f x ^ 2 / 2 + V x * f x ^ 2
lemma sch_lin (h : Sm f) (k : Sm g) (a b : ℝ) (v : ι → E) (V) :
    sch v V (fun x => a * f x + b * g x) = fun x => a * sch v V f x + b * sch v V g x := by
  ext x; simp only [sch, dv_lin h k, dv_lin (sm_dv h _) (sm_dv k _), ← mul_sum, sum_add_distrib]; /-> x : E  ⊢ -(1 / 2) * (a * ∑ i, dv (v i) (dv (v i) f) x + b * ∑ i, dv (v i) (dv (v i) g) x) + V x * (a * f x + b * g x) = a * (-(1 / 2) * ∑ i, dv (v i) (dv (v i) f) x + V x * f x) + b * (-(1 / 2) * ∑ i, dv (v i) (dv (v i) g) x + V x * g x) -/ ring
end Smooth

section Haar
variable {E : Type*} [NormedAddCommGroup E] [NormedSpace ℝ E] [FiniteDimensional ℝ E] [MeasureSpace E] [BorelSpace E]
  [(volume : Measure E).IsAddHaarMeasure] {f g V : E → ℝ} {ι : Type*} [Fintype ι] {v : ι → E} {d : E}
def form (v : ι → E) (V f : E → ℝ) : ℝ := ∫ x, dens v V f x
/-- Locally square integrable potentials. -/
def Pot (V : E → ℝ) : Prop := Measurable V ∧ ∀ K, IsCompact K → ∃ g, Sq g ∧ ∀ x ∈ K, |V x| ≤ |g x|
lemma Test.sq (h : Test f) : Sq f := h.1.continuous.memLp_of_hasCompactSupport h.2
lemma Pot.sq (p : Pot V) (h : Test f) : Sq fun x => V x * f x := by
  obtain ⟨g, hg, b⟩ := p.2 _ h.2
  --> g : E → ℝ;  hg : Sq g;  b : ∀ x ∈ tsupport f, |V x| ≤ |g x|
  obtain ⟨C, hC⟩ := h.2.exists_bound_of_continuous h.1.continuous
  --> C : ℝ;  hC : ∀ (x : E), ‖f x‖ ≤ C
  refine hg.of_le_mul (c := C) (p.1.mul h.1.continuous.measurable).aestronglyMeasurable (.of_forall fun x => ?_)
  --> x : E  ⊢ ‖V x * f x‖ ≤ C * ‖g x‖
  have := (norm_nonneg _).trans (hC x)
  --> this : 0 ≤ C
  by_cases hx : x ∈ tsupport f
  --> hx : x ∈ tsupport f
  · rw [norm_mul, mul_comm]; gcongr; /-> ⊢ ‖f x‖ ≤ C -/ exacts [hC x, b x hx]
  --> hx : x ∉ tsupport f
  · rw [image_eq_zero_of_notMem_tsupport hx, mul_zero, norm_zero]; /-> ⊢ 0 ≤ C * ‖g x‖ -/ positivity
lemma pot_cont (h : Continuous V) : Pot V := by
  refine ⟨h.measurable, fun K hK => ?_⟩
  --> K : Set E;  hK : IsCompact K  ⊢ ∃ g, Sq g ∧ ∀ x ∈ K, |V x| ≤ |g x|
  obtain ⟨C, hC⟩ := hK.exists_bound_of_continuousOn h.continuousOn
  --> C : ℝ;  hC : ∀ x ∈ K, ‖V x‖ ≤ C
  exact ⟨_, memLp_indicator_const 2 hK.measurableSet C (.inr hK.measure_ne_top),
    fun x hx => by rw [Set.indicator_of_mem hx]; /-> x : E;  hx : x ∈ K  ⊢ |V x| ≤ |C| -/ exact (hC x hx).trans (le_abs_self _)⟩
lemma Pot.add (p : Pot f) (q : Pot g) : Pot fun x => f x + g x := by
  refine ⟨p.1.add q.1, fun K hK => ?_⟩
  --> K : Set E;  hK : IsCompact K  ⊢ ∃ g_1, Sq g_1 ∧ ∀ x ∈ K, |(fun x => f x + g x) x| ≤ |g_1 x|
  obtain ⟨a, a1, a2⟩ := p.2 K hK; obtain ⟨b, b1, b2⟩ := q.2 K hK
  --> a : E → ℝ;  a1 : Sq a;  a2 : ∀ x ∈ K, |f x| ≤ |a x|;  b : E → ℝ;  b1 : Sq b
  --> b2 : ∀ x ∈ K, |g x| ≤ |b x|
  exact ⟨_, sq_add a1.abs b1.abs, fun x hx => (abs_add_le _ _).trans ((add_le_add (a2 x hx) (b2 x hx)).trans (le_abs_self _))⟩
lemma Pot.mul (p : Pot f) (hg : Measurable g) (b : E → ℝ) (hb : Continuous b) (h : ∀ x, |g x| ≤ b x) : Pot fun x => g x * f x := by
  refine ⟨hg.mul p.1, fun K hK => ?_⟩
  --> K : Set E;  hK : IsCompact K  ⊢ ∃ g_1, Sq g_1 ∧ ∀ x ∈ K, |(fun x => g x * f x) x| ≤ |g_1 x|
  obtain ⟨a, a1, a2⟩ := p.2 K hK
  --> a : E → ℝ;  a1 : Sq a;  a2 : ∀ x ∈ K, |f x| ≤ |a x|
  obtain ⟨C, hC⟩ := hK.exists_bound_of_continuousOn hb.continuousOn
  --> C : ℝ;  hC : ∀ x ∈ K, ‖b x‖ ≤ C
  refine ⟨_, a1.const_mul C, fun x hx => ?_⟩
  --> x : E;  hx : x ∈ K  ⊢ |(fun x => g x * f x) x| ≤ |C * a x|
  rw [abs_mul, abs_mul]
  --> ⊢ |g x| * |f x| ≤ |C| * |a x|
  exact mul_le_mul ((h x).trans ((le_abs_self _).trans ((hC x hx).trans (le_abs_self _)))) (a2 x hx) (abs_nonneg _) (abs_nonneg _)
lemma Pot.smul (p : Pot f) (c : ℝ) : Pot fun x => c * f x := p.mul measurable_const _ continuous_const fun _ => le_rfl
lemma Pot.sum {κ} (s : Finset κ) {f : κ → E → ℝ} (h : ∀ i, Pot (f i)) : Pot fun x => ∑ i ∈ s, f i x := by
  classical
  induction s using Finset.induction with
  --> ⊢ Pot fun x => ∑ i ∈ ∅, f i x
  | empty => exact pot_cont continuous_const
  --> a : κ;  ha : a ∉ s;  ih : Pot fun x => ∑ i ∈ s, f i x  ⊢ Pot fun x => ∑ i ∈ insert a s, f i x
  | insert a s ha ih => simp only [sum_insert ha]; /-> ⊢ Pot fun x => f a x + ∑ i ∈ s, f i x -/ exact (h a).add ih
lemma Pot.sch (p : Pot V) (h : Test f) (v : ι → E) : Sq (sch v V f) :=
  sq_add (sq_sum _ fun _ => ((h.dv _).dv _).sq.const_mul _) (p.sq h)
lemma Pot.int (p : Pot V) (h : Test f) : Integrable fun x => V x * f x ^ 2 := by
  simpa only [pow_two, mul_assoc] using sq_mul (p.sq h) h.sq
lemma Pot.dens (p : Pot V) (h : Test f) (v : ι → E) : Integrable (dens v V f) :=
  (integrable_finsetSum _ fun _ _ => (h.dv _).sq.integrable_sq.div_const _).add (p.int h)
lemma ibp (h : Test f) (k : Test g) (d : E) : ⟪L f, L (dv d g)⟫ = -⟪L (dv d f), L g⟫ := by
  rw [inner_L h.sq (k.dv d).sq, inner_L (h.dv d).sq k.sq]
  --> ⊢ ∫ (x : E), f x * dv d g x = -∫ (x : E), dv d f x * g x
  exact integral_mul_fderiv_eq_neg_fderiv_mul_of_integrable (sq_mul (h.dv d).sq k.sq) (sq_mul h.sq (k.dv d).sq)
    (sq_mul h.sq k.sq) (fun x _ => sm_diff h.1 x) (fun x _ => sm_diff k.1 x)
lemma inner_sch (p : Pot V) (h : Test f) (k : Test g) :
    ⟪L f, L (sch v V g)⟫ = ∑ i, ⟪L (dv (v i) f), L (dv (v i) g)⟫ / 2 + ∫ x, V x * (f x * g x) := by
  have a (i) := ((k.dv (v i)).dv (v i)).sq
  --> a : ∀ (i : ι), Sq (dv (v i) (dv (v i) g))
  unfold sch
  --> ⊢ ⟪L f, L fun x => ∑ k, -(1 / 2) * dv (v k) (dv (v k) g) x + V x * g x⟫ = …
  rw [L_add (sq_sum _ fun i => (a i).const_mul _) (p.sq k), L_sum _ fun i => (a i).const_mul _, inner_add_right, inner_sum, inner_L h.sq (p.sq k)]
  --> ⊢ ∑ i, ⟪L f, L fun x => -(1 / 2) * dv (v i) (dv (v i) g) x⟫ + ∫ (x : E), f x * (V x * g x) = …
  congr 1
  --> ⊢ ∑ i, ⟪L f, L fun x => -(1 / 2) * dv (v i) (dv (v i) g) x⟫ = ∑ i, ⟪L (dv (v i) f), L (dv (v i) g)⟫ / 2
  · congr 1; ext i; rw [L_smul (a i), real_inner_smul_right, ibp h (k.dv _)]; /-> i : ι  ⊢ -(1 / 2) * -⟪L (dv (v i) f), L (dv (v i) g)⟫ = ⟪L (dv (v i) f), L (dv (v i) g)⟫ / 2 -/ ring
  --> ⊢ ∫ (x : E), f x * (V x * g x) = ∫ (x : E), V x * (f x * g x)
  · congr 1; ext x; /-> x : E  ⊢ f x * (V x * g x) = V x * (f x * g x) -/ ring
lemma form_eq (p : Pot V) (h : Test f) : ⟪L f, L (sch v V f)⟫ = form v V f := by
  have a (i) (_ : i ∈ univ) := (h.dv (v i)).sq.integrable_sq.div_const 2
  --> a : ∀ i ∈ univ, Integrable (fun x => dv (v i) f x ^ 2 / 2) volume
  rw [inner_sch p h h]; unfold form dens
  --> ⊢ ∑ i, ⟪L (dv (v i) f), L (dv (v i) f)⟫ / 2 + ∫ (x : E), V x * (f x * f x) = ∫ (x : E), ∑ k, dv (v k) f x ^ 2 / 2 + V x * f x ^ 2
  rw [integral_add (integrable_finsetSum _ a) (p.int h), integral_finsetSum _ a]
  --> ⊢ … = (∑ i, ∫ (a : E), dv (v i) f a ^ 2 / 2) + ∫ (a : E), V a * f a ^ 2
  simp only [inner_L (h.dv _).sq (h.dv _).sq, integral_div, pow_two]

def pt (v : ι → E) (V : E → ℝ) (d : E) (f : E → ℝ) : HS E × HS E × HS E := (L f, L (dv d f), L (sch v V f))
/-- The closure of the triples (f, ∂f, Hf). -/
def gr (v : ι → E) (V : E → ℝ) (d : E) : Submodule ℝ (HS E × HS E × HS E) :=
  (Submodule.span ℝ (pt v V d '' {f | Test f})).topologicalClosure
lemma gr_closed : IsClosed (gr v V d : Set (HS E × HS E × HS E)) := Submodule.isClosed_topologicalClosure _
lemma pt_mem (h : Test f) : pt v V d f ∈ gr v V d := subset_closure (Submodule.subset_span ⟨f, h, rfl⟩)
lemma pt_lin (p : Pot V) (h : Test f) (k : Test g) (a b : ℝ) :
    pt v V d (fun x => a * f x + b * g x) = a • pt v V d f + b • pt v V d g := by
  unfold pt
  --> ⊢ (L fun x => a * f x + b * g x, L (dv d fun x => a * f x + b * g x), L (sch v V fun x => a * f x + b * g x)) = a • (L f, L (dv d f), L (sch v V f)) + b • (L g, L (dv d g), L (sch v V g))
  rw [dv_lin h.1 k.1, sch_lin h.1 k.1, L_lin h.sq k.sq, L_lin (h.dv _).sq (k.dv _).sq, L_lin (p.sch h v) (p.sch k v)]; /-> ⊢ (a • L f + b • L g, a • L (dv d f) + b • L (dv d g), a • L (sch v V f) + b • L (sch v V g)) = … -/ rfl
lemma gr_sub (p : Pot V) {q} (hq : q ∈ gr v V d) : q ∈ closure (pt v V d '' {f | Test f}) := by
  refine closure_mono (fun x hx => ?_) hq
  --> x : ↥(HS E) × ↥(HS E) × ↥(HS E)
  --> hx : x ∈ ↑(Submodule.span ℝ (pt v V d '' {f | Test f})).toAddSubmonoid
  --> ⊢ x ∈ pt v V d '' {f | Test f}
  induction hx using Submodule.span_induction with
  --> h : x ∈ pt v V d '' {f | Test f}
  | mem x h => exact h
  --> ⊢ 0 ∈ pt v V d '' {f | Test f}
  | zero => exact ⟨_, test_zero.lin test_zero 0 0, by rw [pt_lin p test_zero test_zero]; /-> ⊢ ((0 • pt v V d fun x => 0) + 0 • pt v V d fun x => 0) = 0 -/ simp⟩
  | add x y _ _ a b =>
    --> y : ↥(HS E) × ↥(HS E) × ↥(HS E);  hx✝ : x ∈ Submodule.span ℝ (pt v V d '' {f | Test f})
    --> hy✝ : y ∈ Submodule.span ℝ (pt v V d '' {f | Test f});  a : x ∈ pt v V d '' {f | Test f}
    --> b : y ∈ pt v V d '' {f | Test f}  ⊢ x + y ∈ pt v V d '' {f | Test f}
    obtain ⟨f, h, rfl⟩ := a; obtain ⟨g, k, rfl⟩ := b
    --> f : E → ℝ;  h : f ∈ {f | Test f};  hx✝ : pt v V d f ∈ Submodule.span ℝ (pt v V d '' {f | Test f})
    --> g : E → ℝ;  k : g ∈ {f | Test f};  hy✝ : pt v V d g ∈ Submodule.span ℝ (pt v V d '' {f | Test f})
    --> ⊢ pt v V d f + pt v V d g ∈ pt v V d '' {f | Test f}
    exact ⟨_, Test.lin h k 1 1, by rw [pt_lin p h k]; /-> ⊢ 1 • pt v V d f + 1 • pt v V d g = pt v V d f + pt v V d g -/ simp⟩
  --> c : ℝ;  hx✝ : x ∈ Submodule.span ℝ (pt v V d '' {f | Test f});  a : x ∈ pt v V d '' {f | Test f}
  --> ⊢ c • x ∈ pt v V d '' {f | Test f}
  | smul c x _ a => obtain ⟨f, h, rfl⟩ := a; /-> f : E → ℝ;  h : f ∈ {f | Test f};  hx✝ : pt v V d f ∈ Submodule.span ℝ (pt v V d '' {f | Test f})  ⊢ c • pt v V d f ∈ pt v V d '' {f | Test f} -/ exact ⟨_, Test.lin h h c 0, by rw [pt_lin p h h]; /-> ⊢ c • pt v V d f + 0 • pt v V d f = c • pt v V d f -/ simp⟩
lemma gr_ind (p : Pot V) {P : HS E × HS E × HS E → Prop} (c : IsClosed {q | P q}) (h : ∀ f, Test f → P (pt v V d f)) :
    ∀ q ∈ gr v V d, P q := fun q hq =>
  closure_minimal (t := {q | P q}) (by rintro _ ⟨f, hf, rfl⟩; exact h f hf) c (gr_sub p hq)
lemma gr_symm (p : Pot V) : ∀ a ∈ gr v V d, ∀ b ∈ gr v V d, ⟪a.1, b.2.2⟫ = ⟪b.1, a.2.2⟫ ∧ ⟪a.1, b.2.1⟫ = -⟪a.2.1, b.1⟫ := by
  intro a ha
  --> a : ↥(HS E) × ↥(HS E) × ↥(HS E);  ha : a ∈ gr v V d
  refine gr_ind p (.and (isClosed_eq (by fun_prop) (by fun_prop)) (isClosed_eq (by fun_prop) (by fun_prop))) fun g k => ?_
  --> g : E → ℝ;  k : Test g
  --> ⊢ ⟪a.1, (pt v V d g).2.2⟫ = ⟪(pt v V d g).1, a.2.2⟫ ∧ ⟪a.1, (pt v V d g).2.1⟫ = -⟪a.2.1, (pt v V d g).1⟫
  revert a
  --> ⊢ ∀ a ∈ gr v V d, …
  refine gr_ind p (.and (isClosed_eq (by fun_prop) (by fun_prop)) (isClosed_eq (by fun_prop) (by fun_prop))) fun f h => ⟨?_, ibp h k d⟩
  --> f : E → ℝ;  h : Test f  ⊢ ⟪(pt v V d f).1, (pt v V d g).2.2⟫ = ⟪(pt v V d g).1, (pt v V d f).2.2⟫
  simp only [pt]; rw [inner_sch p h k, inner_sch p k h]; /-> ⊢ ∑ i, ⟪L (dv (v i) f), L (dv (v i) g)⟫ / 2 + ∫ (x : E), V x * (f x * g x) = ∑ i, ⟪L (dv (v i) g), L (dv (v i) f)⟫ / 2 + ∫ (x : E), V x * (g x * f x) -/ simp only [real_inner_comm, mul_comm]

/-- If the form is at least γ on the kernel of one functional, then it is so on the complement of a zero mode. -/
lemma minmax (p : Pot V) (K : HS E →L[ℝ] HS E) {γ : ℝ} (hγ : 0 < γ) (l : (E → ℝ) → ℝ)
    (hl : ∀ f g, Test f → Test g → ∀ a b, l (fun x => a * f x + b * g x) = a * l f + b * l g)
    (H : ∀ f, Test f → l f = 0 → γ * ∫ x, f x * f x ≤ form v V f + ⟪K (L f), K (L f)⟫) {φ D} (hφ : (φ, D, 0) ∈ gr v V d) (n : ⟪φ, φ⟫ = 1) (hK : K φ = 0) :
    ∀ q ∈ gr v V d, γ * (⟪q.1, q.1⟫ - ⟪φ, q.1⟫ ^ 2) ≤ ⟪q.1, q.2.2⟫ + ⟪K q.1, K q.1⟫ := by
  refine gr_ind p (isClosed_le (by fun_prop) (by fun_prop)) fun g k => ?_
  --> g : E → ℝ;  k : Test g
  --> ⊢ γ * (⟪(pt v V d g).1, (pt v V d g).1⟫ - ⟪φ, (pt v V d g).1⟫ ^ 2) ≤ ⟪(pt v V d g).1, (pt v V d g).2.2⟫ + ⟪K (pt v V d g).1, K (pt v V d g).1⟫
  let Q (a b : HS E × HS E × HS E) := ⟪a.1, b.2.2⟫ + ⟪K a.1, K b.1⟫ - γ * ⟪a.1, b.1⟫
  have key : ∀ a ∈ gr v V d, 0 ≤ Q a a ∨ Q a a * Q (pt v V d g) (pt v V d g) ≤ Q (pt v V d g) a ^ 2 := by
    refine gr_ind p (by rw [Set.ofPred_or]; exact .union (isClosed_le (by fun_prop) (by fun_prop)) (isClosed_le (by fun_prop) (by fun_prop))) fun f h => ?_
    --> f : E → ℝ;  h : Test f
    --> ⊢ 0 ≤ Q (pt v V d f) (pt v V d f) ∨ Q (pt v V d f) (pt v V d f) * Q (pt v V d g) (pt v V d g) ≤ Q (pt v V d g) (pt v V d f) ^ 2
    have A (a b : ℝ) (z : a * l f + b * l g = 0) : 0 ≤ a ^ 2 * Q (pt v V d f) (pt v V d f) + 2 * a * b * Q (pt v V d g) (pt v V d f) + b ^ 2 * Q (pt v V d g) (pt v V d g) := by
      have t := h.lin k a b
      --> t : Test fun x => a * f x + b * g x
      have h1 := H _ t (by rw [hl f g h k, z])
      --> h1 : γ * ∫ (x : E), (a * f x + b * g x) * (a * f x + b * g x) ≤ (form v V fun x => a * f x + b * g x) + ⟪K (L fun x => a * f x + b * g x), K (L fun x => a * f x + b * g x)⟫
      rw [← form_eq p t, ← inner_L t.sq t.sq, sch_lin h.1 k.1, L_lin h.sq k.sq, L_lin (p.sch h v) (p.sch k v)] at h1
      --> h1 : γ * ⟪a • L f + b • L g, a • L f + b • L g⟫ ≤ ⟪a • L f + b • L g, a • L (sch v V f) + b • L (sch v V g)⟫ + ⟪K (a • L f + b • L g), K (a • L f + b • L g)⟫
      have h2 := (gr_symm (v := v) (d := d) p _ (pt_mem h) _ (pt_mem k)).1
      --> h2 : ⟪(pt v V d f).1, (pt v V d g).2.2⟫ = ⟪(pt v V d g).1, (pt v V d f).2.2⟫
      simp only [Q, pt, map_add, map_smul, inner_add_left, inner_add_right, real_inner_smul_left, real_inner_smul_right] at h1 h2 ⊢
      --> h2 : ⟪L f, L (sch v V g)⟫ = ⟪L g, L (sch v V f)⟫
      --> h1 : γ * (a * (a * ⟪L f, L f⟫) + a * (b * ⟪L g, L f⟫) + (b * (a * ⟪L f, L g⟫) + b * (b * ⟪L g, L g⟫))) ≤ a * (a * ⟪L f, L (sch v V f)⟫) + a * (b * ⟪L g, L (sch v V f)⟫) + (b * (a * ⟪L f, L (sch v V g)⟫) + b * (b * ⟪L g, L (sch v V g)⟫)) + (a * (a * ⟪K (L f), K (L f)⟫) + a * (b * ⟪K (L g), K (L f)⟫) + (b * (a * ⟪K (L f), K (L g)⟫) + b * (b * ⟪K (L g), K (L g)⟫)))
      --> ⊢ 0 ≤ a ^ 2 * (⟪L f, L (sch v V f)⟫ + ⟪K (L f), K (L f)⟫ - γ * ⟪L f, L f⟫) + 2 * a * b * (⟪L g, L (sch v V f)⟫ + ⟪K (L g), K (L f)⟫ - γ * ⟪L g, L f⟫) + b ^ 2 * (⟪L g, L (sch v V g)⟫ + ⟪K (L g), K (L g)⟫ - γ * ⟪L g, L g⟫)
      rw [h2, real_inner_comm (L g) (L f), real_inner_comm (K (L g)) (K (L f))] at h1; /-> h1 : γ * (… + (b * (a * ⟪L g, L f⟫) + b * (b * ⟪L g, L g⟫))) ≤ … + (b * (a * ⟪L g, L (sch v V f)⟫) + b * (b * ⟪L g, L (sch v V g)⟫)) + (… + (b * (a * ⟪K (L g), K (L f)⟫) + b * (b * ⟪K (L g), K (L g)⟫))) -/ linarith
    generalize Q (pt v V d f) (pt v V d f) = x at *
    --> x : ℝ
    --> A : ∀ (a b : ℝ), a * l f + b * l g = 0 → 0 ≤ a ^ 2 * x + … + b ^ 2 * Q (pt v V d g) (pt v V d g)
    --> ⊢ 0 ≤ x ∨ x * Q (pt v V d g) (pt v V d g) ≤ Q (pt v V d g) (pt v V d f) ^ 2
    generalize Q (pt v V d g) (pt v V d f) = y at *
    --> y : ℝ
    --> A : ∀ (a b : ℝ), a * l f + b * l g = 0 → 0 ≤ a ^ 2 * x + 2 * a * b * y + b ^ 2 * Q (pt v V d g) (pt v V d g)
    --> ⊢ 0 ≤ x ∨ x * Q (pt v V d g) (pt v V d g) ≤ y ^ 2
    generalize Q (pt v V d g) (pt v V d g) = z at *
    --> z : ℝ;  A : ∀ (a b : ℝ), a * l f + b * l g = 0 → 0 ≤ a ^ 2 * x + 2 * a * b * y + b ^ 2 * z
    --> ⊢ 0 ≤ x ∨ x * z ≤ y ^ 2
    refine (le_or_gt 0 x).imp_right fun hx => ?_
    --> hx : x < 0  ⊢ x * z ≤ y ^ 2
    by_cases h0 : l f = 0
    --> h0 : l f = 0
    · linarith [A 1 0 (by simp [h0])]
    --> h0 : ¬l f = 0
    · have := A (-l g / l f) 1 (by field_simp; /-> ⊢ l g * (-1 + 1) = 0 -/ ring)
      --> this : 0 ≤ (-l g / l f) ^ 2 * x + 2 * (-l g / l f) * 1 * y + 1 ^ 2 * z
      generalize -l g / l f = a at this
      --> a : ℝ;  this : 0 ≤ a ^ 2 * x + 2 * a * 1 * y + 1 ^ 2 * z
      nlinarith [sq_nonneg (a * x + y), mul_nonneg this (neg_nonneg.2 hx.le)]
  have := key _ hφ
  --> this : 0 ≤ Q (φ, D, 0) (φ, D, 0) ∨ Q (φ, D, 0) (φ, D, 0) * Q (pt v V d g) (pt v V d g) ≤ Q (pt v V d g) (φ, D, 0) ^ 2
  simp only [Q, n, hK, inner_zero_right, real_inner_comm φ] at this
  --> this : 0 ≤ 0 + 0 - γ * 1 ∨ (0 + 0 - γ * 1) * (⟪(pt v V d g).1, (pt v V d g).2.2⟫ + ⟪K (pt v V d g).1, K (pt v V d g).1⟫ - γ * ⟪(pt v V d g).1, (pt v V d g).1⟫) ≤ (0 + 0 - γ * ⟪φ, (pt v V d g).1⟫) ^ 2
  rcases this with h | h
  --> h : 0 ≤ 0 + 0 - γ * 1
  · linarith
  --> h : (0 + 0 - γ * 1) * (⟪(pt v V d g).1, (pt v V d g).2.2⟫ + ⟪K (pt v V d g).1, K (pt v V d g).1⟫ - γ * ⟪(pt v V d g).1, (pt v V d g).1⟫) ≤ (0 + 0 - γ * ⟪φ, (pt v V d g).1⟫) ^ 2
  · apply le_of_mul_le_mul_left _ hγ; /-> ⊢ γ * (γ * …) ≤ γ * (⟪(pt v V d g).1, (pt v V d g).2.2⟫ + …) -/ linarith

def eps (n : ℕ) : ℝ := 1 / (n + 1)
lemma eps_pos (n) : 0 < eps n := by unfold eps; positivity
lemma eps_lim : Tendsto eps atTop (𝓝 0) := tendsto_one_div_add_atTop_nhds_zero_nat
lemma mem_gr {F : ℕ → E → ℝ} {f f1 f2} (s : ∀ n, Sm (F n)) (h0 : Lim F f) (h1 : Lim (fun n => dv d (F n)) f1)
    (h2 : Lim (fun n => sch v V (F n)) f2) (h3 : ∀ k, ∃ g, Lim (fun n => dv (v k) (F n)) g) : (L f, L f1, L f2) ∈ gr v V d := by
  choose G h3 using h3
  --> G : ι → E → ℝ;  h3 : ∀ (k : ι), Lim (fun n => dv (v k) (F n)) (G k)
  obtain ⟨c, hc, c0⟩ : ∃ c : E → ℝ, Test c ∧ c 0 = 1 :=
    let b : ContDiffBump (0 : E) := ⟨1, 2, one_pos, one_lt_two⟩
    ⟨b, ⟨b.contDiff, b.hasCompactSupport⟩, b.one_of_mem_closedBall (by simp [b])⟩
  have B {g : E → ℝ} (k : Test g) : Bd (fun n x => g (eps n • x)) fun _ => g 0 := by
    obtain ⟨C, hC⟩ := k.2.exists_bound_of_continuous k.1.continuous
    --> C : ℝ;  hC : ∀ (x : E), ‖g x‖ ≤ C
    have := k.1.continuous
    --> this : Continuous[PseudoMetricSpace.toUniformSpace.toTopologicalSpace, _] g
    exact ⟨fun n => Continuous.aestronglyMeasurable (by fun_prop), C, .of_forall fun x => ⟨fun n => hC _,
      (this.tendsto 0).comp (by simpa using eps_lim.smul_const x)⟩⟩
  --> B : ∀ {g : E → ℝ}, Test g → Bd (fun n x => g (eps n • x)) fun x => g 0
  have Be : Bd (fun n (_ : E) => eps n) fun _ => 0 := ⟨fun _ => aestronglyMeasurable_const, 1, .of_forall fun x =>
    ⟨fun n => by rw [abs_of_pos (eps_pos n), eps, div_le_one (by positivity)]; simp, eps_lim⟩⟩
  --> Be : Bd (fun n x => eps n) fun x => 0
  have S {g : E → ℝ} (k : Test g) (n) : Sm fun x => g (eps n • x) := k.1.comp (contDiff_const_smul _)
  have D {g : E → ℝ} (k : Test g) (n w) : dv w (fun x => g (eps n • x)) = fun x => eps n * dv w g (eps n • x) := by
    simpa [dv] using dv_comp k.1 (eps n • ContinuousLinearMap.id ℝ E) 0 w
  have T (n) : Test fun x => c (eps n • x) * F n x := ⟨(S hc n).mul (s n), (hc.2.comp_smul (eps_pos n).ne').mul_right⟩
  refine gr_closed.mem_of_tendsto (b := atTop) (.prodMk_nhds (Lim.tendsto ?_) (.prodMk_nhds (Lim.tendsto ?_) (Lim.tendsto ?_)))
    (.of_forall fun n => pt_mem (T n))
  --> ⊢ Lim (fun n x => c (eps n • x) * F n x) f
  · exact ((B hc).mul h0).congr (fun _ _ => rfl) (by simp [c0])
  --> ⊢ Lim (fun n => dv d fun x => c (eps n • x) * F n x) f1
  · refine ((Be.mul ((B (hc.dv d)).mul h0)).add ((B hc).mul h1)).congr (fun n x => ?_) (by simp [c0])
    --> n : ℕ;  x : E
    --> ⊢ dv d (fun x => c (eps n • x) * F n x) x = eps n * (dv d c (eps n • x) * F n x) + c (eps n • x) * dv d (F n) x
    rw [dv_mul (S hc n) (s n), D hc]; /-> ⊢ (fun x => (fun x => eps n * dv d c (eps n • x)) x * F n x + c (eps n • x) * dv d (F n) x) x = … -/ ring
  --> ⊢ Lim (fun n => sch v V fun x => c (eps n • x) * F n x) f2
  · refine ((Lim.sum univ fun k => (Be.mul ((Be.mul ((B ((hc.dv (v k)).dv (v k))).mul h0)).add
      (((B (hc.dv (v k))).mul (h3 k)).smul 2))).smul (-(1 / 2))).add ((B hc).mul h2)).congr (fun n x => ?_) (by simp [c0])
    --> n : ℕ;  x : E
    --> ⊢ sch v V (fun x => c (eps n • x) * F n x) x = ∑ i, -(1 / 2) * (eps n * (eps n * (dv (v i) (dv (v i) c) (eps n • x) * F n x) + 2 * (dv (v i) c (eps n • x) * dv (v i) (F n) x))) + c (eps n • x) * sch v V (F n) x
    simp only [sch]; rw [mul_add, mul_sum, ← add_assoc, ← sum_add_distrib]
    --> ⊢ ∑ k, -(1 / 2) * dv (v k) (dv (v k) fun x => c (eps n • x) * F n x) x + V x * (c (eps n • x) * F n x) = ∑ x_1, (-(1 / 2) * (eps n * (eps n * (dv (v x_1) (dv (v x_1) c) (eps n • x) * F n x) + 2 * (dv (v x_1) c (eps n • x) * dv (v x_1) (F n) x))) + c (eps n • x) * (-(1 / 2) * dv (v x_1) (dv (v x_1) (F n)) x)) + c (eps n • x) * (V x * F n x)
    congr 1
    --> ⊢ ∑ k, -(1 / 2) * dv (v k) (dv (v k) fun x => c (eps n • x) * F n x) x = ∑ x_1, (-(1 / 2) * (eps n * (eps n * (dv (v x_1) (dv (v x_1) c) (eps n • x) * F n x) + 2 * (dv (v x_1) c (eps n • x) * dv (v x_1) (F n) x))) + c (eps n • x) * (-(1 / 2) * dv (v x_1) (dv (v x_1) (F n)) x))
    · congr 1; ext k
      --> k : ι
      --> ⊢ … = -(1 / 2) * (eps n * (eps n * (dv (v k) (dv (v k) c) (eps n • x) * F n x) + 2 * (dv (v k) c (eps n • x) * dv (v k) (F n) x))) + c (eps n • x) * (-(1 / 2) * dv (v k) (dv (v k) (F n)) x)
      rw [dv_mul (S hc n) (s n), dv_add ((sm_dv (S hc n) _).mul (s n)) ((S hc n).mul (sm_dv (s n) _)),
        dv_mul (sm_dv (S hc n) _) (s n), dv_mul (S hc n) (sm_dv (s n) _), D hc, dv_smul (S (hc.dv _) n), D (hc.dv _)]; /-> ⊢ -(1 / 2) * (fun x => (fun x => (fun x => eps n * (fun x => eps n * dv (v k) (dv (v k) c) (eps n • x)) x) x * F n x + (fun x => eps n * dv (v k) c (eps n • x)) x * dv (v k) (F n) x) x + (fun x => (fun x => eps n * dv (v k) c (eps n • x)) x * dv (v k) (F n) x + c (eps n • x) * dv (v k) (dv (v k) (F n)) x) x) x = … -/ ring
    --> ⊢ V x * (c (eps n • x) * F n x) = c (eps n • x) * (V x * F n x)
    · ring

/-- Temple's inequality, with the residual `p.2.2 - e • p.1` measured in the dual norm. -/
lemma temple (P : Pot V) {p} (hp : p ∈ gr v V d) (Ω : HS E) {e lo hi W : ℝ} (hlo : lo ≤ e) (hhi : e ≤ hi)
    (H : ∀ f, Test f → ⟪Ω, L f⟫ = 0 → 2 * ⟪L f, p.2.2 - e • p.1⟫ ≤ form v V f - hi * ⟪L f, L f⟫ + W)
    (up : ⟪p.1, p.2.2⟫ < hi * ⟪p.1, p.1⟫) (s : ℝ) (hs : 0 < s) (h1 : (e - lo) / s ≤ hi - lo)
    (h2 : W ≤ ⟪p.1, p.2.2 - e • p.1⟫ + (e - lo) * (1 - s) * ⟪p.1, p.1⟫) (hf : Test f) : lo * ⟪L f, L f⟫ ≤ form v V f := by
  have K : ∀ q ∈ gr v V d, ⟪Ω, q.1⟫ = 0 → 2 * ⟪q.1, p.2.2 - e • p.1⟫ ≤ ⟪q.1, q.2.2⟫ - hi * ⟪q.1, q.1⟫ + W := by
    let R (q : HS E × HS E × HS E) := 2 * ⟪q.1, p.2.2 - e • p.1⟫ ≤ ⟪q.1, q.2.2⟫ - hi * ⟪q.1, q.1⟫ + W
    have c : IsClosed {q | R q} := isClosed_le (by fun_prop) (by fun_prop)
    have H' (f) (h : Test f) (z : ⟪Ω, L f⟫ = 0) : R (pt v V d f) := by simpa only [R, pt, form_eq P h] using H f h z
    by_cases z : ∀ g, Test g → ⟪Ω, L g⟫ = 0
    --> z : ∀ (g : E → ℝ), Test g → ⟪Ω, L g⟫ = 0
    · exact fun q hq _ => gr_ind P c (fun f h => H' f h (z f h)) q hq
    --> z : ¬∀ (g : E → ℝ), Test g → ⟪Ω, L g⟫ = 0
    push Not at z; obtain ⟨g, k, z⟩ := z
    --> g : E → ℝ;  k : Test g;  z : ⟪Ω, L g⟫ ≠ 0
    have : ∀ q ∈ gr v V d, R ((1 : ℝ) • q + (-⟪Ω, q.1⟫ / ⟪Ω, L g⟫) • pt v V d g) := by
      refine gr_ind P (c.preimage (f := fun q : HS E × HS E × HS E => (1 : ℝ) • q + (-⟪Ω, q.1⟫ / ⟪Ω, L g⟫) • pt v V d g) (by fun_prop)) fun f h => ?_
      --> hf : Test f✝;  h : Test f  ⊢ R (1 • pt v V d f + (-⟪Ω, (pt v V d f).1⟫ / ⟪Ω, L g⟫) • pt v V d g)
      rw [← pt_lin P h k]; apply H' _ (h.lin k _ _)
      --> ⊢ ⟪Ω, L fun x => 1 * f x + -⟪Ω, (pt v V d f).1⟫ / ⟪Ω, L g⟫ * g x⟫ = 0
      rw [L_lin h.sq k.sq]; simp only [inner_add_right, real_inner_smul_right, pt]; field_simp; /-> ⊢ ⟪Ω, L f⟫ * (1 + -1) = 0 -/ ring
    intro q hq z; /-> q : ↥(HS E) × ↥(HS E) × ↥(HS E);  hq : q ∈ gr v V d;  z : ⟪Ω, q.1⟫ = 0 -/ simpa only [z, neg_zero, zero_div, zero_smul, add_zero, one_smul] using this q hq
  have z : ⟪Ω, p.1⟫ ≠ 0 := by
    intro z
    --> z : ⟪Ω, p.1⟫ = 0  ⊢ False
    have a (t : ℝ) := K (t • p) (Submodule.smul_mem _ t hp) (by simp [real_inner_smul_right, z])
    --> a : ∀ (t : ℝ), 2 * ⟪(t • p).1, p.2.2 - e • p.1⟫ ≤ ⟪(t • p).1, (t • p).2.2⟫ - hi * ⟪(t • p).1, (t • p).1⟫ + W
    simp only [Prod.smul_fst, Prod.smul_snd, real_inner_smul_left, real_inner_smul_right] at a
    --> a : ∀ (t : ℝ), 2 * (t * ⟪p.1, p.2.2 - e • p.1⟫) ≤ t * (t * ⟪p.1, p.2.2⟫) - hi * (t * (t * ⟪p.1, p.1⟫)) + W
    have g := sub_pos.2 up
    --> g : 0 < hi * ⟪p.1, p.1⟫ - ⟪p.1, p.2.2⟫
    obtain ⟨t, ht⟩ : ∃ t : ℝ, t ^ 2 * (hi * ⟪p.1, p.1⟫ - ⟪p.1, p.2.2⟫) = |W| + 1 :=
      ⟨√((|W| + 1) / _), by rw [Real.sq_sqrt (div_nonneg (by positivity) g.le), div_mul_cancel₀ _ g.ne']⟩
    linarith [a t, a (-t), le_abs_self W]
  obtain ⟨t, q, hq, z, E⟩ : ∃ (t : ℝ) (q : _), q ∈ gr v V d ∧ ⟪Ω, q.1⟫ = 0 ∧ pt v V d f = t • p + q :=
    ⟨⟪Ω, L f⟫ / ⟪Ω, p.1⟫, _, sub_mem (pt_mem hf) (Submodule.smul_mem _ (⟪Ω, L f⟫ / ⟪Ω, p.1⟫) hp),
      by simp [pt, inner_sub_right, real_inner_smul_right, z], by abel⟩
  --> f V : E✝ → ℝ;  v : ι → E✝;  d : E✝;  p : ↥(HS E✝) × ↥(HS E✝) × ↥(HS E✝);  Ω : ↥(HS E✝)
  --> H : ∀ (f : E✝ → ℝ), Test f → ⟪Ω, L f⟫ = 0 → 2 * ⟪L f, p.2.2 - e • p.1⟫ ≤ form v V f - hi * ⟪L f, L f⟫ + W
  --> t : ℝ;  q : ↥(HS E✝) × ↥(HS E✝) × ↥(HS E✝);  hq : q ∈ gr v V d;  z : ⟪Ω, q.1⟫ = 0
  --> E : pt v V d f = t • p + q
  have main : ∀ t : ℝ, lo * ⟪(t • p + q).1, (t • p + q).1⟫ ≤ ⟪(t • p + q).1, (t • p + q).2.2⟫ := by
    refine (dense_compl_singleton 0).induction (fun t (ht : t ≠ 0) => ?_) (isClosed_le (by fun_prop) (by fun_prop))
    --> E : pt v V d f = t✝ • p + q;  ht : t ≠ 0
    obtain ⟨r, hr, z', rfl⟩ : ∃ r ∈ gr v V d, ⟪Ω, r.1⟫ = 0 ∧ q = (-t) • r :=
      ⟨(-t)⁻¹ • q, Submodule.smul_mem _ _ hq, by simp [real_inner_smul_right, z], (smul_inv_smul₀ (by simpa) _).symm⟩
    --> ⊢ lo * ⟪(t • p + -t • r).1, (t • p + -t • r).1⟫ ≤ ⟪(t • p + -t • r).1, (t • p + -t • r).2.2⟫
    have a := K r hr z'
    --> a : 2 * ⟪r.1, p.2.2 - e • p.1⟫ ≤ ⟪r.1, r.2.2⟫ - hi * ⟪r.1, r.1⟫ + W
    have b := (gr_symm P p hp r hr).1
    --> b : ⟪p.1, r.2.2⟫ = ⟪r.1, p.2.2⟫
    obtain ⟨u, hu, rfl⟩ : ∃ u, 0 ≤ u ∧ e = lo + u * s := ⟨(e - lo) / s, div_nonneg (by linarith) hs.le, by field_simp; /-> ⊢ e = lo + (e - lo) -/ ring⟩
    rw [add_sub_cancel_left, mul_div_cancel_right₀ _ hs.ne'] at h1
    --> h1 : u ≤ hi - lo
    have c := mul_nonneg hu (real_inner_self_nonneg (x := s • p.1 - r.1))
    --> c : 0 ≤ u * ⟪s • p.1 - r.1, s • p.1 - r.1⟫
    have c' := mul_le_mul_of_nonneg_right h1 (real_inner_self_nonneg (x := r.1))
    --> c' : u * ⟪r.1, r.1⟫ ≤ (hi - lo) * ⟪r.1, r.1⟫
    simp only [Prod.smul_fst, Prod.smul_snd, Prod.fst_add, Prod.snd_add, real_inner_smul_left, real_inner_smul_right,
      inner_add_left, inner_add_right, inner_sub_left, inner_sub_right, b, real_inner_comm r.1 p.1] at a c h2 ⊢
    --> a : 2 * (⟪r.1, p.2.2⟫ - (lo + u * s) * ⟪r.1, p.1⟫) ≤ ⟪r.1, r.2.2⟫ - hi * ⟪r.1, r.1⟫ + W
    --> c : 0 ≤ u * (s * (s * ⟪p.1, p.1⟫) - s * ⟪r.1, p.1⟫ - (s * ⟪r.1, p.1⟫ - ⟪r.1, r.1⟫))
    --> h2 : W ≤ ⟪p.1, p.2.2⟫ - (lo + u * s) * ⟪p.1, p.1⟫ + (lo + u * s - lo) * (1 - s) * ⟪p.1, p.1⟫
    --> ⊢ lo * (t * (t * ⟪p.1, p.1⟫) + t * (-t * ⟪r.1, p.1⟫) + (-t * (t * ⟪r.1, p.1⟫) + -t * (-t * ⟪r.1, r.1⟫))) ≤ t * (t * ⟪p.1, p.2.2⟫) + t * (-t * ⟪r.1, p.2.2⟫) + (-t * (t * ⟪r.1, p.2.2⟫) + -t * (-t * ⟪r.1, r.2.2⟫))
    have : 0 ≤ ⟪p.1, p.2.2⟫ - 2 * ⟪r.1, p.2.2⟫ + ⟪r.1, r.2.2⟫ - lo * (⟪p.1, p.1⟫ - 2 * ⟪r.1, p.1⟫ + ⟪r.1, r.1⟫) := by linarith
    linarith [mul_nonneg (sq_nonneg t) this]
  simpa only [← E, pt, form_eq P hf] using main t
end Haar
end Cav
end

/-! # Spectral gaps on product spaces -/
noncomputable section
namespace Cav
open Filter Topology Finset
open scoped RealInnerProductSpace
variable {E F : Type*} [NormedAddCommGroup E] [NormedSpace ℝ E] [FiniteDimensional ℝ E] [MeasureSpace E] [BorelSpace E]
  [(volume : Measure E).IsAddHaarMeasure] [NormedAddCommGroup F] [NormedSpace ℝ F] [FiniteDimensional ℝ F] [MeasureSpace F] [BorelSpace F]
  [(volume : Measure F).IsAddHaarMeasure] {f g V φ : E → ℝ} {ι κ : Type*} [Fintype ι] [Fintype κ] {v : ι → E} {γ : ℝ}
instance prodHaar : (volume : Measure (E × F)).IsAddHaarMeasure := Measure.prod.instIsAddHaarMeasure _ _
def MP (e : F ≃L[ℝ] E) : Prop := MeasurePreserving e
lemma MP.int {e : F ≃L[ℝ] E} (m : MP e) (g : E → ℝ) : ∫ x, g (e x) = ∫ x, g x :=
  MeasurePreserving.integral_comp m e.toHomeomorph.measurableEmbedding g
lemma MP.sq {e : F ≃L[ℝ] E} (m : MP e) (h : Sq g) : Sq fun x => g (e x) := h.comp_measurePreserving m
lemma MP.symm {e : F ≃L[ℝ] E} (m : MP e) : MP e.symm := MeasurePreserving.symm e.toHomeomorph.toMeasurableEquiv m
lemma mp_swap : MP (ContinuousLinearEquiv.prodComm ℝ E F) := Measure.measurePreserving_swap
lemma Test.comp (h : Test f) (e : F ≃L[ℝ] E) : Test fun x => f (e x) := ⟨h.1.comp e.contDiff, h.2.comp_homeomorph e.toHomeomorph⟩
lemma dv_equiv (h : Sm f) (e : F ≃L[ℝ] E) (w : F) : dv w (fun x => f (e x)) = fun x => dv (e w) f (e x) := by
  simpa using dv_comp h (e : F →L[ℝ] E) 0 w
lemma MP.form {e : F ≃L[ℝ] E} (m : MP e) (h : Test f) (w : ι → F) (W : F → ℝ) (hv : ∀ k, e (w k) = v k) (hV : ∀ x, W x = V (e x)) :
    form w W (fun x => f (e x)) = form v V f := by
  unfold Cav.form; rw [← m.int]; /-> ⊢ ∫ (x : F), dens w W (fun x => f (e x)) x = ∫ (x : F), dens v V f (e x) -/ simp only [dens, dv_equiv h.1, hv, hV]
lemma MP.pot {e : F ≃L[ℝ] E} (m : MP e) (p : Pot V) : Pot fun x => V (e x) := by
  refine ⟨p.1.comp e.continuous.measurable, fun K hK => ?_⟩
  --> K : Set F;  hK : IsCompact K  ⊢ ∃ g, Sq g ∧ ∀ x ∈ K, |(fun x => V (e x)) x| ≤ |g x|
  obtain ⟨g, a, b⟩ := p.2 _ (hK.image e.continuous)
  --> g : E → ℝ;  a : Sq g;  b : ∀ x ∈ ⇑e '' K, |V x| ≤ |g x|
  exact ⟨_, m.sq a, fun x hx => b _ ⟨x, hx, rfl⟩⟩
lemma Pot.fst (p : Pot V) : Pot fun z : E × F => V z.1 := by
  refine ⟨p.1.comp measurable_fst, fun K hK => ?_⟩
  --> K : Set (E × F);  hK : IsCompact K  ⊢ ∃ g, Sq g ∧ ∀ x ∈ K, |(fun z => V z.1) x| ≤ |g x|
  obtain ⟨g, a, b⟩ := p.2 _ (hK.image continuous_fst)
  --> g : E → ℝ;  a : Sq g;  b : ∀ x ∈ Prod.fst '' K, |V x| ≤ |g x|
  obtain ⟨g', a', b'⟩ := (pot_cont (E := F) (continuous_const (y := 1))).2 _ (hK.image continuous_snd)
  --> g' : F → ℝ;  a' : Sq g';  b' : ∀ x ∈ Prod.snd '' K, |(fun x => 1) x| ≤ |g' x|
  refine ⟨_, sq_tens a a', fun x hx => (b _ ⟨x, hx, rfl⟩).trans ?_⟩
  --> x : E × F;  hx : x ∈ K  ⊢ |g x.1| ≤ |g x.1 * g' x.2|
  rw [abs_mul]; /-> ⊢ |g x.1| ≤ |g x.1| * |g' x.2| -/ exact le_mul_of_one_le_right (abs_nonneg _) (by simpa using b' _ ⟨x, hx, rfl⟩)
lemma Pot.snd (p : Pot V) : Pot fun z : F × E => V z.2 := (mp_swap (E := F) (F := E)).pot p.fst
lemma Test.right {ψ : F × E → ℝ} (h : Test ψ) (x : F) : Test fun t => ψ (x, t) :=
  ⟨h.1.comp (by fun_prop), .intro (IsCompact.image h.2 continuous_snd) fun t ht =>
    image_eq_zero_of_notMem_tsupport fun k => ht ⟨_, k, rfl⟩⟩
lemma form_right {ψ : F × E → ℝ} (p : Pot V) (h : Test ψ) {b : F → ℝ} (hb : Integrable b) (H : ∀ x, b x ≤ form v V fun t => ψ (x, t)) :
    ∫ x, b x ≤ form (fun k => (0, v k)) (fun z => V z.2) ψ := by
  have i := (p.snd (F := F)).dens h fun k => (0, v k)
  --> i : Integrable (dens (fun k => (0, v k)) (fun z => V z.2) ψ) volume
  refine (integral_mono hb (Integrable.integral_prod_left i) fun x => (H x).trans_eq ?_).trans (integral_prod _ i).ge
  --> x : F  ⊢ (form v V fun t => ψ (x, t)) = ∫ (y : E), dens (fun k => (0, v k)) (fun z => V z.2) ψ (x, y)
  have this (w) : dv w (fun t => ψ (x, t)) = fun t => dv (0, w) ψ (x, t) := by simpa using dv_comp h.1 (.inr ℝ F E) (x, 0) w
  simp only [form, dens, this]
structure Gap (v : ι → E) (V φ : E → ℝ) (γ : ℝ) : Prop where
  pot : Pot V
  sq : Sq φ
  one : ∫ x, φ x * φ x = 1
  pos : 0 < γ
  le : ∀ u, Test u → γ * ((∫ x, u x * u x) - (∫ x, φ x * u x) ^ 2) ≤ form v V u
lemma gap_of {d} (p : Pot V) (s : Sq φ) (n : ⟪L φ, L φ⟫ = 1) (g : 0 < γ)
    (H : ∀ q ∈ gr v V d, γ * (⟪q.1, q.1⟫ - ⟪L φ, q.1⟫ ^ 2) ≤ ⟪q.1, q.2.2⟫) : Gap v V φ γ :=
  ⟨p, s, inner_L s s ▸ n, g, fun u h => by simpa only [pt, form_eq p h, inner_L h.sq h.sq, inner_L s h.sq] using H _ (pt_mem h)⟩
lemma Gap.right (G : Gap v V φ γ) {ψ : F × E → ℝ} (h : Test ψ) : ∃ p, Sq p ∧
    (∀ g, Sq g → ∫ z : F × E, g z.1 * φ z.2 * ψ z = ∫ x, g x * p x) ∧
    γ * ((∫ z, ψ z * ψ z) - ∫ x, p x * p x) ≤ form (fun k => (0, v k)) (fun z => V z.2) ψ := by
  obtain ⟨a, b⟩ := partial_ip h.sq G.sq
  --> a : Sq fun x => ∫ (t : E), φ t * ψ (x, t)
  --> b : ∀ (g : F → ℝ), Sq g → ∫ (z : F × E), g z.1 * φ z.2 * ψ z = ∫ (x : F), g x * ∫ (t : E), φ t * ψ (x, t)
  have i := Integrable.integral_prod_left (sq_mul h.sq h.sq)
  --> i : Integrable (fun x => ∫ (y : E), ψ (x, y) * ψ (x, y)) volume
  refine ⟨_, a, b, le_of_eq_of_le ?_ (form_right G.pot h ((i.sub (sq_mul a a)).const_mul γ) fun x => ?_)⟩
  --> ⊢ γ * ((∫ (z : F × E), ψ z * ψ z) - ∫ (x : F), (∫ (t : E), φ t * ψ (x, t)) * ∫ (t : E), φ t * ψ (x, t)) = ∫ (x : F), γ * ((fun x => ∫ (y : E), ψ (x, y) * ψ (x, y)) - fun x => (∫ (t : E), φ t * ψ (x, t)) * ∫ (t : E), φ t * ψ (x, t)) x
  · rw [integral_const_mul, integral_sub' i (sq_mul a a), ← integral_prod _ (sq_mul h.sq h.sq)]; /-> ⊢ … = γ * (∫ (z : F × E), ψ z * ψ z ∂volume.prod volume - ∫ (a : F), (∫ (t : E), φ t * ψ (a, t)) * ∫ (t : E), φ t * ψ (a, t)) -/ rfl
  --> x : F
  --> ⊢ γ * ((fun x => ∫ (y : E), ψ (x, y) * ψ (x, y)) - fun x => (∫ (t : E), φ t * ψ (x, t)) * ∫ (t : E), φ t * ψ (x, t)) x ≤ form v V fun t => ψ (x, t)
  · simpa only [pow_two, Pi.sub_apply] using G.le _ (h.right x)
lemma Gap.left (G : Gap v V φ γ) {ψ : E × F → ℝ} (h : Test ψ) : ∃ p, Sq p ∧
    (∀ g, Sq g → ∫ z : E × F, φ z.1 * g z.2 * ψ z = ∫ x, g x * p x) ∧
    γ * ((∫ z, ψ z * ψ z) - ∫ x, p x * p x) ≤ form (fun k => (v k, 0)) (fun z => V z.1) ψ := by
  have m := mp_swap (E := F) (F := E)
  --> m : MP (ContinuousLinearEquiv.prodComm ℝ F E)
  obtain ⟨p, a, b, c⟩ := G.right (h.comp (.prodComm ℝ F E))
  --> p : F → ℝ;  a : Sq p
  --> b : ∀ (g : F → ℝ), Sq g → ∫ (z : F × E), g z.1 * φ z.2 * ψ ((ContinuousLinearEquiv.prodComm ℝ F E) z) = ∫ (x : F), g x * p x
  --> c : γ * ((∫ (z : F × E), ψ ((ContinuousLinearEquiv.prodComm ℝ F E) z) * ψ ((ContinuousLinearEquiv.prodComm ℝ F E) z)) - ∫ (x : F), p x * p x) ≤ form (fun k => (0, v k)) (fun z => V z.2) fun x => ψ ((ContinuousLinearEquiv.prodComm ℝ F E) x)
  refine ⟨p, a, fun g hg => ?_, ?_⟩
  --> g : F → ℝ;  hg : Sq g  ⊢ ∫ (z : E × F), φ z.1 * g z.2 * ψ z = ∫ (x : F), g x * p x
  · rw [← b g hg, ← m.int]; /-> ⊢ ∫ (x : F × E), φ ((ContinuousLinearEquiv.prodComm ℝ F E) x).1 * g ((ContinuousLinearEquiv.prodComm ℝ F E) x).2 * ψ ((ContinuousLinearEquiv.prodComm ℝ F E) x) = ∫ (z : F × E), g z.1 * φ z.2 * ψ ((ContinuousLinearEquiv.prodComm ℝ F E) z) -/ simp [mul_comm]
  --> ⊢ γ * ((∫ (z : E × F), ψ z * ψ z) - ∫ (x : F), p x * p x) ≤ form (fun k => (v k, 0)) (fun z => V z.1) ψ
  · rwa [← m.int, ← m.form (v := fun k => (v k, 0)) (V := fun z => V z.1) h (fun k => (0, v k)) (fun z => V z.2) (fun _ => rfl) fun _ => rfl]
lemma form_add {w : κ → E} {W : E → ℝ} (p : Pot V) (q : Pot W) (h : Test f) :
    form v V f + form w W f = ∫ x, dens v V f x + dens w W f x := (integral_add (p.dens h v) (q.dens h w)).symm
lemma Gap.prod {w : κ → F} {W χ} (G : Gap v V φ γ) (K : Gap w W χ γ) :
    Gap (Sum.elim (fun k => (v k, 0)) fun k => (0, w k)) (fun z : E × F => V z.1 + W z.2) (fun z => φ z.1 * χ z.2) γ := by
  refine ⟨G.pot.fst.add K.pot.snd, sq_tens G.sq K.sq, by rw [int_tens, G.one, K.one, mul_one], G.pos, fun ψ h => ?_⟩
  --> ψ : E × F → ℝ;  h : Test ψ
  --> ⊢ γ * ((∫ (x : E × F), ψ x * ψ x) - (∫ (x : E × F), φ x.1 * χ x.2 * ψ x) ^ 2) ≤ form … (fun z => V z.1 + W z.2) ψ
  obtain ⟨p, a, b, c⟩ := G.left h
  --> p : F → ℝ;  a : Sq p
  --> b : ∀ (g : F → ℝ), Sq g → ∫ (z : E × F), φ z.1 * g z.2 * ψ z = ∫ (x : F), g x * p x
  --> c : γ * ((∫ (z : E × F), ψ z * ψ z) - ∫ (x : F), p x * p x) ≤ form (fun k => (v k, 0)) (fun z => V z.1) ψ
  obtain ⟨q, a', b', c'⟩ := K.right h
  --> q : E → ℝ;  a' : Sq q
  --> b' : ∀ (g : E → ℝ), Sq g → ∫ (z : E × F), g z.1 * χ z.2 * ψ z = ∫ (x : E), g x * q x
  --> c' : γ * ((∫ (z : E × F), ψ z * ψ z) - ∫ (x : E), q x * q x) ≤ form (fun k => (0, w k)) (fun z => W z.2) ψ
  refine le_trans (le_trans ?_ (add_le_add c c')) (le_of_eq ?_)
  --> ⊢ … ≤ γ * ((∫ (z : E × F), ψ z * ψ z) - ∫ (x : F), p x * p x) + γ * ((∫ (z : E × F), ψ z * ψ z) - ∫ (x : E), q x * q x)
  · rw [← mul_add]; refine mul_le_mul_of_nonneg_left ?_ G.pos.le
    --> ⊢ (∫ (x : E × F), ψ x * ψ x) - … ≤ … + …
    have s1 := sq_tens G.sq a; have s2 := sq_tens a' K.sq; have s3 := sq_tens G.sq K.sq
    --> s1 : Sq fun z => φ z.1 * p z.2;  s2 : Sq fun z => q z.1 * χ z.2;  s3 : Sq fun z => φ z.1 * χ z.2
    have e1 := b _ K.sq; have e2 := b' _ G.sq
    --> e1 : ∫ (z : E × F), φ z.1 * χ z.2 * ψ z = ∫ (x : F), χ x * p x
    --> e2 : ∫ (z : E × F), φ z.1 * χ z.2 * ψ z = ∫ (x : E), φ x * q x
    generalize ht : ∫ z : E × F, φ z.1 * χ z.2 * ψ z = t at *
    --> t : ℝ;  ht : ∫ (z : E × F), φ z.1 * χ z.2 * ψ z = t;  e1 : t = ∫ (x : F), χ x * p x
    --> e2 : t = ∫ (x : E), φ x * q x  ⊢ (∫ (x : E × F), ψ x * ψ x) - t ^ 2 ≤ …
    have := real_inner_self_nonneg (x := t • L (fun z : E × F => φ z.1 * χ z.2) - L (fun z : E × F => φ z.1 * p z.2) - L (fun z : E × F => q z.1 * χ z.2) + L ψ)
    --> this : 0 ≤ ⟪(((t • L fun z => φ z.1 * χ z.2) - L fun z => φ z.1 * p z.2) - L fun z => q z.1 * χ z.2) + L ψ, (((t • L fun z => φ z.1 * χ z.2) - L fun z => φ z.1 * p z.2) - L fun z => q z.1 * χ z.2) + L ψ⟫
    rw [real_inner_add_add_self, real_inner_sub_sub_self, real_inner_sub_sub_self] at this
    --> this : 0 ≤ ⟪t • L fun z => φ z.1 * χ z.2, t • L fun z => φ z.1 * χ z.2⟫ - 2 * ⟪t • L fun z => φ z.1 * χ z.2, L fun z => φ z.1 * p z.2⟫ + ⟪L fun z => φ z.1 * p z.2, L fun z => φ z.1 * p z.2⟫ - 2 * ⟪(t • L fun z => φ z.1 * χ z.2) - L fun z => φ z.1 * p z.2, L fun z => q z.1 * χ z.2⟫ + ⟪L fun z => q z.1 * χ z.2, L fun z => q z.1 * χ z.2⟫ + 2 * ⟪… - L fun z => q z.1 * χ z.2, L ψ⟫ + ⟪L ψ, L ψ⟫
    simp only [inner_sub_left, real_inner_smul_left, real_inner_smul_right, inner_L, s1, s2, s3, h.sq, int_tens, G.one, K.one, ht, b _ a, b' _ a',
      mul_comm (p _) (χ _), ← e1, ← e2] at this
    --> this : 0 ≤ (t * (t * (1 * 1)) - 2 * (t * (1 * t)) + 1 * ∫ (x : F), p x * p x) - 2 * (t * (t * 1) - t * t) + (∫ (x : E), q x * q x) * 1 + 2 * ((t * t - ∫ (x : F), p x * p x) - ∫ (x : E), q x * q x) + ∫ (x : E × F), ψ x * ψ x
    linarith
  --> ⊢ form (fun k => (v k, 0)) (fun z => V z.1) ψ + form (fun k => (0, w k)) (fun z => W z.2) ψ = …
  · rw [form_add G.pot.fst K.pot.snd h]; unfold form; congr 1; ext z
    --> z : E × F
    --> ⊢ dens (fun k => (v k, 0)) (fun z => V z.1) ψ z + dens (fun k => (0, w k)) (fun z => W z.2) ψ z = dens … (fun z => V z.1 + W z.2) ψ z
    simp only [dens, Fintype.sum_sum_type, Sum.elim_inl, Sum.elim_inr]; /-> ⊢ ∑ x, dv (v x, 0) ψ z ^ 2 / 2 + V z.1 * ψ z ^ 2 + (∑ x, dv (0, w x) ψ z ^ 2 / 2 + W z.2 * ψ z ^ 2) = ∑ x, dv (v x, 0) ψ z ^ 2 / 2 + ∑ x, dv (0, w x) ψ z ^ 2 / 2 + (V z.1 + W z.2) * ψ z ^ 2 -/ ring

def ins {n} (i : Fin (n + 1)) : ((Fin n → E) × E) ≃L[ℝ] (Fin (n + 1) → E) :=
  (LinearEquiv.toContinuousLinearEquiv
    { toFun := fun x => (fun j => x (i.succAbove j), x i), invFun := fun z => Fin.insertNth (α := fun _ => E) i z.2 z.1,
      map_add' := fun _ _ => rfl, map_smul' := fun _ _ => rfl, left_inv := fun x => Fin.insertNth_self_removeNth i x,
      right_inv := fun z => by simp }).symm
lemma ins_apply {n} (i : Fin (n + 1)) (z : (Fin n → E) × E) : ins i z = Fin.insertNth (α := fun _ => E) i z.2 z.1 := rfl
lemma ins_single {n} (i : Fin (n + 1)) (w : E) : ins i (0, w) = Pi.single i w := by rw [ins_apply]; /-> ⊢ i.insertNth (0, w).2 (0, w).1 = Pi.single i w -/ exact Fin.insertNth_zero_right _ _
lemma mp_ins {n} (i : Fin (n + 1)) : MP (ins (E := E) i) :=
  (volume_preserving_piFinSuccAbove (fun _ => E) i).symm.comp Measure.measurePreserving_swap
lemma Pot.eval (p : Pot V) {n} (i : Fin n) : Pot fun x : Fin n → E => V (x i) := by
  cases n with
  --> i : Fin 0
  | zero => exact i.elim0
  --> i : Fin (n + 1)
  | succ n => exact (mp_ins (E := E) i).symm.pot p.snd
lemma sq_pi {n} {f : Fin n → E → ℝ} (h : ∀ i, Sq (f i)) : Sq fun x : Fin n → E => ∏ i, f i (x i) := by
  induction n with
  --> f : Fin 0 → E → ℝ;  h : ∀ (i : Fin 0), Sq (f i)
  | zero => simpa using continuous_const.memLp_of_hasCompactSupport (.of_compactSpace _)
  | succ n ih =>
    --> ih : ∀ {f : Fin n → E → ℝ}, (∀ (i : Fin n), Sq (f i)) → Sq fun x => ∏ i, f i (x i)
    --> f : Fin (n + 1) → E → ℝ;  h : ∀ (i : Fin (n + 1)), Sq (f i)
    simp only [Fin.prod_univ_succAbove _ 0, mul_comm (f 0 _)]
    --> ⊢ Sq fun x => (∏ i, f (Fin.succAbove 0 i) (x (Fin.succAbove 0 i))) * f 0 (x 0)
    exact (mp_ins (E := E) 0).symm.sq (sq_tens (ih fun i => h (Fin.succAbove 0 i)) (h 0))
lemma int_pi {n} (f g : Fin n → E → ℝ) : ∫ x : Fin n → E, (∏ i, f i (x i)) * ∏ i, g i (x i) = ∏ i, ∫ x, f i x * g i x := by
  simp only [← prod_mul_distrib]; /-> ⊢ ∫ (x : Fin n → E), ∏ x_1, f x_1 (x x_1) * g x_1 (x x_1) = ∏ i, ∫ (x : E), f i x * g i x -/ exact integral_fintype_prod_volume_eq_prod fun i x => f i x * g i x
lemma Gap.pi (G : Gap v V φ γ) (n : ℕ) :
    Gap (fun p : Fin n × ι => (Pi.single p.1 (v p.2) : Fin n → E)) (fun x => ∑ i, V (x i)) (fun x => ∏ i, φ (x i)) γ := by
  induction n with (refine ⟨Pot.sum _ G.pot.eval, sq_pi fun _ => G.sq, by rw [int_pi (fun _ => φ) fun _ => φ, G.one, prod_const_one], G.pos, fun ψ h => ?_⟩)
  --> ψ : (Fin 0 → E) → ℝ;  h : Test ψ
  --> ⊢ γ * ((∫ (x : Fin 0 → E), ψ x * ψ x) - (∫ (x : Fin 0 → E), (∏ i, φ (x i)) * ψ x) ^ 2) ≤ form (fun p => Pi.single p.1 (v p.2)) (fun x => ∑ i, V (x i)) ψ
  | zero => simp [form, dens, pow_two, Measure.volume_pi_eq_dirac (0 : Fin 0 → E)]
  | succ n ih =>
    --> ih : Gap (fun p => Pi.single p.1 (v p.2)) (fun x => ∑ i, V (x i)) (fun x => ∏ i, φ (x i)) γ
    --> ψ : (Fin (n + 1) → E) → ℝ;  h : Test ψ
    --> ⊢ γ * ((∫ (x : Fin (n + 1) → E), ψ x * ψ x) - (∫ (x : Fin (n + 1) → E), (∏ i, φ (x i)) * ψ x) ^ 2) ≤ form (fun p => Pi.single p.1 (v p.2)) (fun x => ∑ i, V (x i)) ψ
    have m := mp_ins (E := E) (0 : Fin (n + 1))
    --> m : MP (ins 0)
    have e (j : Fin n) (w : E) : ins 0 (Pi.single j w, 0) = Pi.single j.succ w := by
      ext i; /-> i : Fin (n + 1)  ⊢ (ins 0) (Pi.single j w, 0) i = Pi.single j.succ w i -/ cases i using Fin.cases <;> simp [ins_apply, Pi.single_apply]
    have := (ih.prod G).le _ (h.comp (ins 0))
    --> this : γ * ((∫ (x : (Fin n → E) × E), ψ ((ins 0) x) * ψ ((ins 0) x)) - (∫ (x : (Fin n → E) × E), (∏ i, φ (x.1 i)) * φ x.2 * ψ ((ins 0) x)) ^ 2) ≤ form (Sum.elim (fun k => (Pi.single k.1 (v k.2), 0)) fun k => (0, v k)) (fun z => ∑ i, V (z.1 i) + V z.2) fun x => ψ ((ins 0) x)
    unfold form at *; rw [← m.int, ← m.int, ← m.int]
    --> this : … ≤ ∫ (x : (Fin n → E) × E), dens … (fun z => ∑ i, V (z.1 i) + V z.2) (fun x => ψ ((ins 0) x)) x
    --> ⊢ γ * ((∫ (x : (Fin n → E) × E), ψ ((ins 0) x) * ψ ((ins 0) x)) - (∫ (x : (Fin n → E) × E), (∏ i, φ ((ins 0) x i)) * ψ ((ins 0) x)) ^ 2) ≤ ∫ (x : (Fin n → E) × E), dens (fun p => Pi.single p.1 (v p.2)) (fun x => ∑ i, V (x i)) ψ ((ins 0) x)
    simp only [dens, dv_equiv h.1, Fintype.sum_sum_type, Sum.elim_inl, Sum.elim_inr, e, ins_single, Fintype.sum_prod_type] at this ⊢
    --> this : … ≤ ∫ (x : (Fin n → E) × E), ∑ x_1, ∑ x_2, dv (Pi.single x_1.succ (v x_2)) ψ ((ins 0) x) ^ 2 / 2 + ∑ x_1, dv (Pi.single 0 (v x_1)) ψ ((ins 0) x) ^ 2 / 2 + (∑ i, V (x.1 i) + V x.2) * ψ ((ins 0) x) ^ 2
    --> ⊢ … ≤ ∫ (x : (Fin n → E) × E), ∑ x_1, ∑ x_2, dv (Pi.single x_1 (v x_2)) ψ ((ins 0) x) ^ 2 / 2 + (∑ i, V ((ins 0) x i)) * ψ ((ins 0) x) ^ 2
    convert this using 3
    --> ⊢ … = (∫ (x : (Fin n → E) × E), (∏ i, φ (x.1 i)) * φ x.2 * ψ ((ins 0) x)) ^ 2
    · congr 2; ext z; simp only [Fin.prod_univ_succ, ins_apply, Fin.insertNth_zero', Fin.cons_zero, Fin.cons_succ]; /-> z : (Fin n → E) × E  ⊢ (φ z.2 * ∏ x, φ (z.1 x)) * ψ (Fin.cons z.2 z.1) = (∏ x, φ (z.1 x)) * φ z.2 * ψ (Fin.cons z.2 z.1) -/ ring
    --> x✝ : (Fin n → E) × E
    --> ⊢ ∑ x, ∑ x_1, dv (Pi.single x (v x_1)) ψ ((ins 0) x✝) ^ 2 / 2 + (∑ i, V ((ins 0) x✝ i)) * ψ ((ins 0) x✝) ^ 2 = ∑ x, ∑ x_1, dv (Pi.single x.succ (v x_1)) ψ ((ins 0) x✝) ^ 2 / 2 + ∑ x, dv (Pi.single 0 (v x)) ψ ((ins 0) x✝) ^ 2 / 2 + (∑ i, V (x✝.1 i) + V x✝.2) * ψ ((ins 0) x✝) ^ 2
    · simp only [Fin.sum_univ_succ, ins_apply, Fin.insertNth_zero', Fin.cons_zero, Fin.cons_succ]; /-> ⊢ ∑ x, dv (Pi.single 0 (v x)) ψ (Fin.cons x✝.2 x✝.1) ^ 2 / 2 + ∑ i, ∑ x, dv (Pi.single i.succ (v x)) ψ (Fin.cons x✝.2 x✝.1) ^ 2 / 2 + (V x✝.2 + ∑ x, V (x✝.1 x)) * ψ (Fin.cons x✝.2 x✝.1) ^ 2 = ∑ i, ∑ x, dv (Pi.single i.succ (v x)) ψ (Fin.cons x✝.2 x✝.1) ^ 2 / 2 + ∑ x, dv (Pi.single 0 (v x)) ψ (Fin.cons x✝.2 x✝.1) ^ 2 / 2 + (∑ x, V (x✝.1 x) + V x✝.2) * ψ (Fin.cons x✝.2 x✝.1) ^ 2 -/ ring
end Cav
end

/-! # The harmonic oscillator -/
noncomputable section
namespace Cav
open Filter Topology Finset
open scoped RealInnerProductSpace
variable {s m : ℝ}
def chi (s : ℝ) : ℕ → ℝ → ℝ
  | 0 => fun y => √(s / √(2 * Real.pi)) * Real.exp (-(s ^ 2 / 4) * y ^ 2)
  | n + 1 => fun y => s * y * chi s n y - n * chi s (n - 1) y
def oscV (s m y : ℝ) : ℝ := m ^ 2 * (s ^ 4 * y ^ 2 / 8 - s ^ 2 / 4)
lemma oscV_pot : Pot (oscV s m) := pot_cont (by unfold oscV; /-> ⊢ Continuous fun y => m ^ 2 * (s ^ 4 * y ^ 2 / 8 - s ^ 2 / 4) -/ fun_prop)
lemma chi_sm (n) : Sm (chi s n) := by
  induction n using Nat.strong_induction_on with | _ n ih =>
  --> ih : ∀ m < n, Sm (chi s m)
  cases n with
  --> ih : ∀ m < 0, Sm (chi s m)  ⊢ Sm (chi s 0)
  | zero => rw [chi]; unfold Sm; /-> ⊢ ContDiff ℝ ↑⊤ fun y => √(s / √(2 * Real.pi)) * Real.exp (-(s ^ 2 / 4) * y ^ 2) -/ fun_prop
  --> ih : ∀ m < n + 1, Sm (chi s m)  ⊢ Sm (chi s (n + 1))
  | succ n => rw [chi]; /-> ⊢ Sm fun y => s * y * chi s n y - ↑n * chi s (n - 1) y -/ exact ((contDiff_const.mul contDiff_id).mul (ih n (by omega))).sub (contDiff_const.mul (ih _ (by omega)))
lemma chi_deriv (n y) : HasDerivAt (chi s n) (s * n * chi s (n - 1) y - s ^ 2 / 2 * y * chi s n y) y := by
  induction n using Nat.strong_induction_on with | _ n ih =>
  --> ih : ∀ m < n, HasDerivAt (chi s m) (s * ↑m * chi s (m - 1) y - s ^ 2 / 2 * y * chi s m y) y
  cases n with
  --> ih : ∀ m < 0, HasDerivAt (chi s m) (s * ↑m * chi s (m - 1) y - s ^ 2 / 2 * y * chi s m y) y
  --> ⊢ HasDerivAt (chi s 0) (s * ↑0 * chi s (0 - 1) y - s ^ 2 / 2 * y * chi s 0 y) y
  | zero => rw [chi]; /-> ⊢ HasDerivAt (fun y => √(s / √(2 * Real.pi)) * Real.exp (-(s ^ 2 / 4) * y ^ 2)) (s * ↑0 * (fun y => √(s / √(2 * Real.pi)) * Real.exp (-(s ^ 2 / 4) * y ^ 2)) y - s ^ 2 / 2 * y * (fun y => √(s / √(2 * Real.pi)) * Real.exp (-(s ^ 2 / 4) * y ^ 2)) y) y -/ exact (((hasDerivAt_pow 2 y).const_mul _).exp.const_mul _).congr_deriv (by simp; /-> ⊢ √s / (√√2 * √√Real.pi) * (Real.exp (-(s ^ 2 / 4 * y ^ 2)) * (s ^ 2 / 4 * (2 * y))) = s ^ 2 / 2 * y * (√s / (√√2 * √√Real.pi) * Real.exp (-(s ^ 2 / 4 * y ^ 2))) -/ ring)
  | succ n =>
    --> ih : ∀ m < n + 1, HasDerivAt (chi s m) (s * ↑m * chi s (m - 1) y - s ^ 2 / 2 * y * chi s m y) y
    --> ⊢ HasDerivAt (chi s (n + 1)) (s * ↑(n + 1) * chi s (n + 1 - 1) y - s ^ 2 / 2 * y * chi s (n + 1) y) y
    rw [chi]
    --> ⊢ HasDerivAt (fun y => s * y * chi s n y - ↑n * chi s (n - 1) y) (s * ↑(n + 1) * chi s (n + 1 - 1) y - s ^ 2 / 2 * y * (fun y => s * y * chi s n y - ↑n * chi s (n - 1) y) y) y
    refine ((((hasDerivAt_id y).const_mul s).mul (ih n (by omega))).sub ((ih (n - 1) (by omega)).const_mul _)).congr_deriv ?_
    --> ⊢ s * 1 * chi s n y + s * id y * (s * ↑n * chi s (n - 1) y - s ^ 2 / 2 * y * chi s n y) - ↑n * (s * ↑(n - 1) * chi s (n - 1 - 1) y - s ^ 2 / 2 * y * chi s (n - 1) y) = s * ↑(n + 1) * chi s (n + 1 - 1) y - …
    cases n with
    --> ih : ∀ m < 0 + 1, HasDerivAt (chi s m) (s * ↑m * chi s (m - 1) y - s ^ 2 / 2 * y * chi s m y) y
    --> ⊢ s * 1 * chi s 0 y + s * id y * (s * ↑0 * chi s (0 - 1) y - s ^ 2 / 2 * y * chi s 0 y) - ↑0 * (s * ↑(0 - 1) * chi s (0 - 1 - 1) y - s ^ 2 / 2 * y * chi s (0 - 1) y) = s * ↑(0 + 1) * chi s (0 + 1 - 1) y - s ^ 2 / 2 * y * (fun y => s * y * chi s 0 y - ↑0 * chi s (0 - 1) y) y
    | zero => simp; /-> ⊢ s * chi s 0 y + -(s * y * (s ^ 2 / 2 * y * chi s 0 y)) = s * chi s 0 y - s ^ 2 / 2 * y * (s * y * chi s 0 y) -/ ring
    --> ih : ∀ m < n + 1 + 1, HasDerivAt (chi s m) (s * ↑m * chi s (m - 1) y - s ^ 2 / 2 * y * chi s m y) y
    --> ⊢ s * 1 * chi s (n + 1) y + s * id y * (s * ↑(n + 1) * chi s (n + 1 - 1) y - s ^ 2 / 2 * y * chi s (n + 1) y) - ↑(n + 1) * (s * ↑(n + 1 - 1) * chi s (n + 1 - 1 - 1) y - s ^ 2 / 2 * y * chi s (n + 1 - 1) y) = s * ↑(n + 1 + 1) * chi s (n + 1 + 1 - 1) y - s ^ 2 / 2 * y * (fun y => s * y * chi s (n + 1) y - ↑(n + 1) * chi s (n + 1 - 1) y) y
    | succ n => simp only [Nat.add_sub_cancel, id, chi]; push_cast; /-> ⊢ s * 1 * (s * y * chi s n y - ↑n * chi s (n - 1) y) + s * y * (s * (↑n + 1) * chi s n y - s ^ 2 / 2 * y * (s * y * chi s n y - ↑n * chi s (n - 1) y)) - (↑n + 1) * (s * ↑n * chi s (n - 1) y - s ^ 2 / 2 * y * chi s n y) = s * (↑n + 1 + 1) * (s * y * chi s n y - ↑n * chi s (n - 1) y) - s ^ 2 / 2 * y * (s * y * (s * y * chi s n y - ↑n * chi s (n - 1) y) - (↑n + 1) * chi s n y) -/ ring
lemma chi_sq' (hs : 0 < s) (n) : ∀ k : ℕ, Sq fun y => y ^ k * chi s n y := by
  induction n using Nat.strong_induction_on with | _ n ih =>
  --> ih : ∀ m < n, ∀ (k : ℕ), Sq fun y => y ^ k * chi s m y
  intro k
  --> k : ℕ
  cases n with
  | zero =>
    --> ih : ∀ m < 0, ∀ (k : ℕ), Sq fun y => y ^ k * chi s m y  ⊢ Sq fun y => y ^ k * chi s 0 y
    rw [chi]; refine (memLp_two_iff_integrable_sq (by fun_prop)).2 ?_
    --> ⊢ Integrable (fun x => (x ^ k * (fun y => √(s / √(2 * Real.pi)) * Real.exp (-(s ^ 2 / 4) * y ^ 2)) x) ^ 2) volume
    have := (integrable_rpow_mul_exp_neg_mul_sq (b := s ^ 2 / 2) (by positivity) (s := (2 * k : ℕ)) (lt_of_lt_of_le (by norm_num) (Nat.cast_nonneg _))).const_mul (√(s / √(2 * Real.pi)) ^ 2)
    --> this : Integrable (fun x => √(s / √(2 * Real.pi)) ^ 2 * (x ^ ↑(2 * k) * Real.exp (-(s ^ 2 / 2) * x ^ 2))) volume
    refine this.congr (.of_forall fun y => ?_)
    --> y : ℝ
    --> ⊢ (fun x => √(s / √(2 * Real.pi)) ^ 2 * (x ^ ↑(2 * k) * Real.exp (-(s ^ 2 / 2) * x ^ 2))) y = … y
    simp only [Real.rpow_natCast, mul_pow, ← Real.exp_nat_mul]; /-> ⊢ √(s / √(2 * Real.pi)) ^ 2 * (y ^ (2 * k) * Real.exp (-(s ^ 2 / 2) * y ^ 2)) = (y ^ k) ^ 2 * (√(s / √(2 * Real.pi)) ^ 2 * Real.exp (↑2 * (-(s ^ 2 / 4) * y ^ 2))) -/ ring_nf
  | succ n =>
    --> ih : ∀ m < n + 1, ∀ (k : ℕ), Sq fun y => y ^ k * chi s m y  ⊢ Sq fun y => y ^ k * chi s (n + 1) y
    rw [chi]; convert sq_add ((ih n (by omega) (k + 1)).const_mul s) ((ih (n - 1) (by omega) k).const_mul (-n)) using 2; /-> ⊢ x✝ ^ k * (fun y => s * y * chi s n y - ↑n * chi s (n - 1) y) x✝ = s * (x✝ ^ (k + 1) * chi s n x✝) + -↑n * (x✝ ^ k * chi s (n - 1) x✝) -/ ring
lemma chi_sq (hs : 0 < s) (n) : Sq (chi s n) := by simpa using chi_sq' hs n 0
lemma dv_real {f : ℝ → ℝ} {y d} (h : HasDerivAt f d y) (m : ℝ) : dv m f y = m * d := by simp [dv, h.deriv]
lemma chi_dv (n) : dv m (chi s n) = fun y => m * s / 2 * n * chi s (n - 1) y + -(m * s / 2) * chi s (n + 1) y := by
  ext y; rw [dv_real (chi_deriv n y), chi]; /-> y : ℝ  ⊢ m * (s * ↑n * chi s (n - 1) y - s ^ 2 / 2 * y * chi s n y) = m * s / 2 * ↑n * chi s (n - 1) y + -(m * s / 2) * (fun y => s * y * chi s n y - ↑n * chi s (n - 1) y) y -/ ring
lemma chi_mem (hs : 0 < s) (m : ℝ) (n : ℕ) : (L (chi s n), (s / 2) • ((n : ℝ) • L (chi s (n - 1)) - L (chi s (n + 1))), (m ^ 2 * s ^ 2 / 2 * n) • L (chi s n))
    ∈ gr (fun _ : Unit => m) (oscV s m) 1 := by
  have q := chi_sq hs
  --> q : ∀ (n : ℕ), Sq (chi s n)
  have d (m) : Sq (dv m (chi s n)) := by rw [chi_dv]; /-> ⊢ Sq fun y => m * s / 2 * ↑n * chi s (n - 1) y + -(m * s / 2) * chi s (n + 1) y -/ exact sq_add ((q _).const_mul _) ((q _).const_mul _)
  have e : sch (fun _ : Unit => m) (oscV s m) (chi s n) = fun y => m ^ 2 * s ^ 2 / 2 * n * chi s n y := by
    ext y; simp only [sch, chi_dv, dv_lin (chi_sm _) (chi_sm _), oscV, univ_unique, sum_singleton]
    --> y : ℝ
    --> ⊢ -(1 / 2) * (m * s / 2 * ↑n * (m * s / 2 * ↑(n - 1) * chi s (n - 1 - 1) y + -(m * s / 2) * chi s (n - 1 + 1) y) + -(m * s / 2) * (m * s / 2 * ↑(n + 1) * chi s (n + 1 - 1) y + -(m * s / 2) * chi s (n + 1 + 1) y)) + m ^ 2 * (s ^ 4 * y ^ 2 / 8 - s ^ 2 / 4) * chi s n y = m ^ 2 * s ^ 2 / 2 * ↑n * chi s n y
    rcases n with _ | n
    --> d : ∀ (m : ℝ), Sq (dv m (chi s 0))
    --> ⊢ -(1 / 2) * (m * s / 2 * ↑0 * (m * s / 2 * ↑(0 - 1) * chi s (0 - 1 - 1) y + -(m * s / 2) * chi s (0 - 1 + 1) y) + -(m * s / 2) * (m * s / 2 * ↑(0 + 1) * chi s (0 + 1 - 1) y + -(m * s / 2) * chi s (0 + 1 + 1) y)) + … * chi s 0 y = m ^ 2 * s ^ 2 / 2 * ↑0 * chi s 0 y
    · simp only [chi.eq_2, Nat.add_sub_cancel]; push_cast; /-> ⊢ -(1 / 2) * (m * s / 2 * 0 * (m * s / 2 * 0 * chi s 0 y + -(m * s / 2) * (s * y * chi s 0 y - 0 * chi s 0 y)) + -(m * s / 2) * (m * s / 2 * 1 * chi s 0 y + -(m * s / 2) * (s * y * (s * y * chi s 0 y - 0 * chi s 0 y) - 1 * chi s 0 y))) + … = m ^ 2 * s ^ 2 / 2 * 0 * chi s 0 y -/ ring
    --> d : ∀ (m : ℝ), Sq (dv m (chi s (n + 1)))
    --> ⊢ -(1 / 2) * (m * s / 2 * ↑(n + 1) * (m * s / 2 * ↑(n + 1 - 1) * chi s (n + 1 - 1 - 1) y + -(m * s / 2) * chi s (n + 1 - 1 + 1) y) + -(m * s / 2) * (m * s / 2 * ↑(n + 1 + 1) * chi s (n + 1 + 1 - 1) y + -(m * s / 2) * chi s (n + 1 + 1 + 1) y)) + … * chi s (n + 1) y = m ^ 2 * s ^ 2 / 2 * ↑(n + 1) * chi s (n + 1) y
    · simp only [Nat.add_sub_cancel]; simp only [chi.eq_2 s (n + 2), Nat.add_one_sub_one, chi.eq_2 s (n + 1)]; simp only [chi.eq_2]; push_cast; ring
  --> e : sch (fun x => m) (oscV s m) (chi s n) = fun y => m ^ 2 * s ^ 2 / 2 * ↑n * chi s n y
  have := mem_gr (v := fun _ : Unit => m) (V := oscV s m) (d := 1) (fun _ => chi_sm (s := s) n) (lim_const (q n)) (lim_const (d 1))
    (lim_const (by rw [e]; exact (q n).const_mul _)) fun _ => ⟨_, lim_const (d m)⟩
  --> this : (L (chi s n), L (dv 1 (chi s n)), L (sch (fun x => m) (oscV s m) (chi s n))) ∈ gr (fun x => m) (oscV s m) 1
  rw [e, chi_dv, L_lin (q _) (q _), L_smul (q _)] at this
  --> this : (L (chi s n), (1 * s / 2 * ↑n) • L (chi s (n - 1)) + -(1 * s / 2) • L (chi s (n + 1)), (m ^ 2 * s ^ 2 / 2 * ↑n) • L (chi s n)) ∈ gr (fun x => m) (oscV s m) 1
  convert this using 3; /-> ⊢ … = (1 * s / 2 * ↑n) • L (chi s (n - 1)) + -(1 * s / 2) • L (chi s (n + 1)) -/ module
lemma chi_overlap {t : ℝ} (hs : 0 < s) (ht : 0 < t) (d : ℝ) :
    ∫ y, chi s 0 y * chi t 0 (y + d) = √(2 * s * t / (s ^ 2 + t ^ 2)) * Real.exp (-(s ^ 2 * t ^ 2 / (4 * (s ^ 2 + t ^ 2))) * d ^ 2) := by
  have this (y) : chi s 0 y * chi t 0 (y + d) = √(s / √(2 * Real.pi)) * √(t / √(2 * Real.pi)) * Real.exp (-(s ^ 2 * t ^ 2 / (4 * (s ^ 2 + t ^ 2))) * d ^ 2) *
      Real.exp (-((s ^ 2 + t ^ 2) / 4) * (y + t ^ 2 * d / (s ^ 2 + t ^ 2)) ^ 2) := by
    simp only [chi]; rw [mul_mul_mul_comm, mul_assoc _ (Real.exp _), ← Real.exp_add, ← Real.exp_add]; congr 2; field_simp; /-> ⊢ (-(s ^ 2 * y ^ 2) + -(t ^ 2 * (y + d) ^ 2)) * (s ^ 2 + t ^ 2) = -(s ^ 2 * t ^ 2 * d ^ 2) + -(y * (s ^ 2 + t ^ 2) + t ^ 2 * d) ^ 2 -/ ring
  simp only [this]
  --> ⊢ ∫ (y : ℝ), √(s / √(2 * Real.pi)) * √(t / √(2 * Real.pi)) * … * Real.exp (-((s ^ 2 + t ^ 2) / 4) * (y + t ^ 2 * d / (s ^ 2 + t ^ 2)) ^ 2) = √(2 * s * t / (s ^ 2 + t ^ 2)) * Real.exp (-(s ^ 2 * t ^ 2 / (4 * (s ^ 2 + t ^ 2))) * d ^ 2)
  rw [integral_const_mul, integral_add_right_eq_self fun y => Real.exp (-((s ^ 2 + t ^ 2) / 4) * y ^ 2), integral_gaussian, mul_right_comm,
    ← Real.sqrt_mul (by positivity), ← Real.sqrt_mul (by positivity), div_mul_div_comm s, Real.mul_self_sqrt (by positivity)]
  --> ⊢ √(s * t / (2 * Real.pi) * (Real.pi / ((s ^ 2 + t ^ 2) / 4))) * … = …
  congr 2; field_simp; /-> ⊢ 4 = 2 ^ 2 -/ ring
lemma chi_inner (hs : 0 < s) (n k) : ⟪L (chi s n), L (chi s k)⟫ = if n = k then (n.factorial : ℝ) else 0 := by
  have S (n k) := gr_symm oscV_pot _ (chi_mem hs 1 n) _ (chi_mem hs 1 k)
  simp only [real_inner_smul_left, real_inner_smul_right, inner_sub_left, inner_sub_right] at S
  --> S : ∀ (n k : ℕ), 1 ^ 2 * s ^ 2 / 2 * ↑k * ⟪L (chi s n), L (chi s k)⟫ = 1 ^ 2 * s ^ 2 / 2 * ↑n * ⟪L (chi s k), L (chi s n)⟫ ∧ s / 2 * (↑k * ⟪L (chi s n), L (chi s (k - 1))⟫ - ⟪L (chi s n), L (chi s (k + 1))⟫) = -(s / 2 * (↑n * ⟪L (chi s (n - 1)), L (chi s k)⟫ - ⟪L (chi s (n + 1)), L (chi s k)⟫))
  have o (n k : ℕ) (h : n ≠ k) : ⟪L (chi s n), L (chi s k)⟫ = 0 := by
    have := (S n k).1; rw [real_inner_comm (L (chi s n)) (L (chi s k))] at this
    --> this : 1 ^ 2 * s ^ 2 / 2 * ↑k * ⟪L (chi s n), L (chi s k)⟫ = 1 ^ 2 * s ^ 2 / 2 * ↑n * ⟪L (chi s n), L (chi s k)⟫
    simpa [hs.ne', h.symm] using this
  split_ifs with h
  swap; /-> h : ¬n = k  ⊢ ⟪L (chi s n), L (chi s k)⟫ = 0 -/ exact o _ _ h
  --> h : n = k  ⊢ ⟪L (chi s n), L (chi s k)⟫ = ↑n.factorial
  subst h
  --> ⊢ ⟪L (chi s n), L (chi s n)⟫ = ↑n.factorial
  induction n with
  | zero =>
    --> ⊢ ⟪L (chi s 0), L (chi s 0)⟫ = ↑(Nat.factorial 0)
    have := chi_overlap hs hs 0
    --> this : ∫ (y : ℝ), chi s 0 y * chi s 0 (y + 0) = √(2 * s * s / (s ^ 2 + s ^ 2)) * Real.exp (-(s ^ 2 * s ^ 2 / (4 * (s ^ 2 + s ^ 2))) * 0 ^ 2)
    rw [show 2 * s * s / (s ^ 2 + s ^ 2) = 1 by field_simp; ring] at this
    --> this : ∫ (y : ℝ), chi s 0 y * chi s 0 (y + 0) = √1 * Real.exp (-(s ^ 2 * s ^ 2 / (4 * (s ^ 2 + s ^ 2))) * 0 ^ 2)
    rw [inner_L (chi_sq hs 0) (chi_sq hs 0)]; /-> ⊢ ∫ (x : ℝ), chi s 0 x * chi s 0 x = ↑(Nat.factorial 0) -/ simpa using this
  | succ n ih =>
    --> ih : ⟪L (chi s n), L (chi s n)⟫ = ↑n.factorial
    --> ⊢ ⟪L (chi s (n + 1)), L (chi s (n + 1))⟫ = ↑(n + 1).factorial
    have := (S (n + 1) n).2
    --> this : s / 2 * (↑n * ⟪L (chi s (n + 1)), L (chi s (n - 1))⟫ - ⟪L (chi s (n + 1)), L (chi s (n + 1))⟫) = -(s / 2 * (↑(n + 1) * ⟪L (chi s (n + 1 - 1)), L (chi s n)⟫ - ⟪L (chi s (n + 1 + 1)), L (chi s n)⟫))
    rw [o (n + 1) (n - 1) (by omega), o (n + 1 + 1) n (by omega), Nat.add_sub_cancel, ih] at this
    --> this : s / 2 * (↑n * 0 - ⟪L (chi s (n + 1)), L (chi s (n + 1))⟫) = -(s / 2 * (↑(n + 1) * ↑n.factorial - 0))
    apply mul_left_cancel₀ hs.ne'; rw [Nat.factorial_succ, Nat.cast_mul]; /-> ⊢ s * ⟪L (chi s (n + 1)), L (chi s (n + 1))⟫ = s * (↑(n + 1) * ↑n.factorial) -/ linarith
lemma osc_gap (hs : 0 < s) : Gap (fun _ : Unit => 1) (oscV s 1) (chi s 0) (s ^ 2 / 2) := by
  have n : ⟪L (chi s 0), L (chi s 0)⟫ = 1 := by rw [chi_inner hs]; /-> ⊢ (if 0 = 0 then ↑(Nat.factorial 0) else 0) = 1 -/ simp
  have z := chi_mem hs 1 0
  --> z : (L (chi s 0), (s / 2) • (↑0 • L (chi s (0 - 1)) - L (chi s (0 + 1))), (1 ^ 2 * s ^ 2 / 2 * ↑0) • L (chi s 0)) ∈ gr (fun x => 1) (oscV s 1) 1
  simp only [Nat.cast_zero, mul_zero, zero_smul] at z
  --> z : (L (chi s 0), (s / 2) • (0 - L (chi s (0 + 1))), 0) ∈ gr (fun x => 1) (oscV s 1) 1
  refine gap_of oscV_pot (chi_sq hs 0) n (by positivity) fun q hq => (minmax oscV_pot 0 (by positivity) (fun f => f 0) (fun _ _ _ _ _ _ => rfl)
    (fun f h f0 => le_add_of_le_of_nonneg ?_ real_inner_self_nonneg) z n rfl q hq).trans (by simp)
  --> q : ↥(HS ℝ) × ↥(HS ℝ) × ↥(HS ℝ);  hq : q ∈ gr (fun x => 1) (oscV s 1) 1;  f : ℝ → ℝ;  h : Test f
  --> f0 : f 0 = 0  ⊢ s ^ 2 / 2 * ∫ (x : ℝ), f x * f x ≤ form (fun x => 1) (oscV s 1) f
  have D (y) : HasDerivAt f (dv 1 f y) y := (sm_diff h.1 y).hasDerivAt
  have c := h.1.continuous; have c' := (h.dv 1).1.continuous
  --> c : Continuous f;  c' : Continuous (dv 1 f)
  obtain ⟨g, cg, hg⟩ : ∃ g : ℝ → ℝ, Continuous g ∧ ∀ y, f y = y * g y :=
    ⟨dslope f 0, continuousOn_univ.1 ((continuousOn_dslope univ_mem).2 ⟨c.continuousOn, sm_diff h.1 0⟩),
      fun y => by simpa [f0] using (sub_smul_dslope f 0 y).symm⟩
  have sg : HasCompactSupport g := .intro (IsCompact.insert h.2 0) fun y hy => by
    --> y : ℝ;  hy : y ∉ insert 0 (tsupport f)  ⊢ g y = 0
    rw [Set.mem_insert_iff, not_or] at hy
    --> hy : ¬y = 0 ∧ y ∉ tsupport f
    simpa [image_eq_zero_of_notMem_tsupport hy.2, hy.1] using hg y
  let R (y) := (dv 1 f y + s ^ 2 / 2 * y * f y - g y) ^ 2
  have iR : Integrable R := ((sq_add (h.dv 1).sq ((pot_cont (V := fun y => s ^ 2 / 2 * y) (by fun_prop)).sq h)).sub (cg.memLp_of_hasCompactSupport sg)).integrable_sq
  have i1 := ((oscV_pot (s := s) (m := 1)).dens h fun _ : Unit => 1).const_mul 2
  --> i1 : Integrable (fun x => 2 * dens (fun x => 1) (oscV s 1) f x) volume
  have i2 := (sq_mul h.sq h.sq).const_mul (s ^ 2)
  --> i2 : Integrable (fun x => s ^ 2 * (f x * f x)) volume
  refine (fun k : ∀ y, HasDerivAt (fun y => (s ^ 2 / 2 * y * f y - g y) * f y) (R y + s ^ 2 * (f y * f y) - 2 * dens (fun _ : Unit => 1) (oscV s 1) f y) y => ?_)
    (hasDerivAt_of_hasDerivAt_of_ne' (x := 0) (fun y hy => ?_) (by fun_prop) ?_)
  --> k : ∀ (y : ℝ), HasDerivAt (fun y => (s ^ 2 / 2 * y * f y - g y) * f y) (R y + s ^ 2 * (f y * f y) - 2 * dens (fun x => 1) (oscV s 1) f y) y
  · have := integral_eq_zero_of_hasDerivAt_of_integrable k ((iR.add i2).sub i1) (Continuous.integrable_of_hasCompactSupport (by fun_prop) h.2.mul_left)
    --> this : ∫ (x : ℝ), R x + s ^ 2 * (f x * f x) - 2 * dens (fun x => 1) (oscV s 1) f x = 0
    rw [integral_sub (by exact iR.add i2) i1, integral_add iR i2, integral_const_mul, integral_const_mul] at this
    --> this : ((∫ (a : ℝ), R a) + s ^ 2 * ∫ (a : ℝ), f a * f a) - 2 * ∫ (a : ℝ), dens (fun x => 1) (oscV s 1) f a = 0
    have : 0 ≤ ∫ y, R y := integral_nonneg fun y => sq_nonneg _
    unfold form; /-> ⊢ s ^ 2 / 2 * ∫ (x : ℝ), f x * f x ≤ ∫ (x : ℝ), dens (fun x => 1) (oscV s 1) f x -/ linarith
  --> y : ℝ;  hy : y ≠ 0
  --> ⊢ HasDerivAt (fun y => (s ^ 2 / 2 * y * f y - g y) * f y) (R y + s ^ 2 * (f y * f y) - 2 * dens (fun x => 1) (oscV s 1) f y) y
  · have dg := ((D y).div (hasDerivAt_id y) hy).congr_of_eventuallyEq (f₁ := g) ((eventually_ne_nhds hy).mono fun x hx => by simp [hg x, hx])
    --> dg : HasDerivAt g ((dv 1 f y * id y - f y * 1) / id y ^ 2) y
    refine (((((hasDerivAt_id y).const_mul _).mul (D y)).sub dg).mul (D y)).congr_deriv ?_
    --> ⊢ (s ^ 2 / 2 * 1 * f y + s ^ 2 / 2 * id y * dv 1 f y - (dv 1 f y * id y - f y * 1) / id y ^ 2) * f y + ((fun y => s ^ 2 / 2 * id y) * f - g) y * dv 1 f y = R y + s ^ 2 * (f y * f y) - …
    simp [R, dens, oscV, hg y]; field_simp; /-> ⊢ 2 * g y * (s ^ 2 * y ^ 2 * (g y + dv 1 f y) - 2 * (dv 1 f y - g y) + dv 1 f y * (s ^ 2 * y ^ 2 - 2)) * 8 * 4 = ((2 * dv 1 f y + s ^ 2 * y ^ 2 * g y - 2 * g y) ^ 2 + s ^ 2 * 2 ^ 2 * y ^ 2 * g y ^ 2) * 8 * 4 - 2 ^ 2 * (dv 1 f y ^ 2 * 8 * 4 + s ^ 2 * 2 * y ^ 2 * g y ^ 2 * (s ^ 2 * y ^ 2 * 4 - 8)) -/ ring
  --> ⊢ ContinuousAt (fun y => R y + s ^ 2 * (f y * f y) - 2 * dens (fun x => 1) (oscV s 1) f y) 0
  · simp only [R, dens, oscV]; /-> ⊢ ContinuousAt (fun y => (dv 1 f y + s ^ 2 / 2 * y * f y - g y) ^ 2 + s ^ 2 * (f y * f y) - 2 * (∑ x, dv 1 f y ^ 2 / 2 + 1 ^ 2 * (s ^ 4 * y ^ 2 / 8 - s ^ 2 / 4) * f y ^ 2)) 0 -/ exact Continuous.continuousAt (by fun_prop)
end Cav
end

/-! # Even states of an oscillator have twice the gap -/
noncomputable section
namespace Cav
open Filter Topology Finset
open scoped RealInnerProductSpace
variable {E F : Type*} [NormedAddCommGroup E] [NormedSpace ℝ E] [FiniteDimensional ℝ E] [MeasureSpace E] [BorelSpace E]
  [(volume : Measure E).IsAddHaarMeasure] [NormedAddCommGroup F] [NormedSpace ℝ F] [FiniteDimensional ℝ F] [MeasureSpace F] [BorelSpace F]
  [(volume : Measure F).IsAddHaarMeasure] {V φ : E → ℝ} {ι κ : Type*} [Fintype ι] [Fintype κ] {v : ι → E} {γ s : ℝ}
structure Gap2 (v : ι → E) (V φ : E → ℝ) (γ : ℝ) : Prop extends Gap v V φ γ where
  even : ∀ x, φ (-x) = φ x
  two : ∀ u, Test u → γ * ((∫ x, (3 / 2 * u x + 1 / 2 * u (-x)) * u x) - 2 * (∫ x, φ x * u x) ^ 2) ≤ form v V u
lemma mp_neg : MP (ContinuousLinearEquiv.neg ℝ (M := E)) := Measure.measurePreserving_neg volume
lemma mp_neg2 : MP ((ContinuousLinearEquiv.refl ℝ E).prodCongr (.neg ℝ (M := F))) := (MeasurePreserving.id volume).prod (mp_neg (E := F))
lemma mp_neg1 : MP ((ContinuousLinearEquiv.neg ℝ (M := E)).prodCongr (.refl ℝ F)) := MeasurePreserving.prod (mp_neg (E := E)) (.id volume)
lemma Gap2.right (G : Gap2 v V φ γ) {ψ : F × E → ℝ} (h : Test ψ) : ∃ p, Sq p ∧
    (∀ g, Sq g → ∫ z : F × E, g z.1 * φ z.2 * ψ z = ∫ x, g x * p x) ∧
    γ * ((∫ z, (3 / 2 * ψ z + 1 / 2 * ψ (z.1, -z.2)) * ψ z) - 2 * ∫ x, p x * p x) ≤ form (fun k => (0, v k)) (fun z => V z.2) ψ := by
  obtain ⟨a, b⟩ := partial_ip h.sq G.sq
  --> a : Sq fun x => ∫ (t : E), φ t * ψ (x, t)
  --> b : ∀ (g : F → ℝ), Sq g → ∫ (z : F × E), g z.1 * φ z.2 * ψ z = ∫ (x : F), g x * ∫ (t : E), φ t * ψ (x, t)
  have j : Integrable fun z => (3 / 2 * ψ z + 1 / 2 * ψ (z.1, -z.2)) * ψ z := sq_mul (sq_add (h.sq.const_mul _) ((mp_neg2.sq h.sq).const_mul _)) h.sq
  have i := Integrable.integral_prod_left j; have k := (sq_mul a a).const_mul 2
  --> i : Integrable (fun x => ∫ (y : E), (3 / 2 * ψ (x, y) + 1 / 2 * ψ ((x, y).1, -(x, y).2)) * ψ (x, y)) volume
  --> k : Integrable (fun x => 2 * ((∫ (t : E), φ t * ψ (x, t)) * ∫ (t : E), φ t * ψ (x, t))) volume
  refine ⟨_, a, b, le_of_eq_of_le ?_ (form_right G.pot h ((i.sub k).const_mul γ) fun x => ?_)⟩
  --> ⊢ γ * (… - 2 * ∫ (x : F), (∫ (t : E), φ t * ψ (x, t)) * ∫ (t : E), φ t * ψ (x, t)) = ∫ (x : F), γ * ((fun x => ∫ (y : E), (3 / 2 * ψ (x, y) + 1 / 2 * ψ ((x, y).1, -(x, y).2)) * ψ (x, y)) - fun x => 2 * ((∫ (t : E), φ t * ψ (x, t)) * ∫ (t : E), φ t * ψ (x, t))) x
  · rw [integral_const_mul, integral_sub' i k, ← integral_prod _ j, integral_const_mul]; /-> ⊢ … = γ * (∫ (z : F × E), (3 / 2 * ψ z + 1 / 2 * ψ (z.1, -z.2)) * ψ z ∂volume.prod volume - 2 * ∫ (a : F), (∫ (t : E), φ t * ψ (a, t)) * ∫ (t : E), φ t * ψ (a, t)) -/ rfl
  --> x : F
  --> ⊢ γ * ((fun x => ∫ (y : E), (3 / 2 * ψ (x, y) + 1 / 2 * ψ ((x, y).1, -(x, y).2)) * ψ (x, y)) - fun x => 2 * ((∫ (t : E), φ t * ψ (x, t)) * ∫ (t : E), φ t * ψ (x, t))) x ≤ form v V fun t => ψ (x, t)
  · simpa only [pow_two, Pi.sub_apply] using G.two _ (h.right x)
lemma Gap2.left (G : Gap2 v V φ γ) {ψ : E × F → ℝ} (h : Test ψ) : ∃ p, Sq p ∧
    (∀ g, Sq g → ∫ z : E × F, φ z.1 * g z.2 * ψ z = ∫ x, g x * p x) ∧
    γ * ((∫ z, (3 / 2 * ψ z + 1 / 2 * ψ (-z.1, z.2)) * ψ z) - 2 * ∫ x, p x * p x) ≤ form (fun k => (v k, 0)) (fun z => V z.1) ψ := …  -- left out, as it's much like another proof
lemma MP.odd {e : E ≃L[ℝ] E} (m : MP e) {f : E → ℝ} (h : ∀ x, f (e x) = -f x) : ∫ x, f x = 0 := by
  have := m.int f; simp only [h, integral_neg] at this; /-> this : -∫ (a : E), f a = ∫ (a : E), f a -/ linarith
lemma Gap2.prod {w : κ → F} {W χ} (G : Gap2 v V φ γ) (K : Gap2 w W χ γ) :
    Gap2 (Sum.elim (fun k => (v k, 0)) fun k => (0, w k)) (fun z : E × F => V z.1 + W z.2) (fun z => φ z.1 * χ z.2) γ := by
  refine ⟨G.toGap.prod K.toGap, fun z => by simp [G.even, K.even], fun ψ h => ?_⟩
  --> ψ : E × F → ℝ;  h : Test ψ
  --> ⊢ γ * ((∫ (x : E × F), (3 / 2 * ψ x + 1 / 2 * ψ (-x)) * ψ x) - 2 * (∫ (x : E × F), φ x.1 * χ x.2 * ψ x) ^ 2) ≤ form … (fun z => V z.1 + W z.2) ψ
  obtain ⟨p, a, b, c⟩ := G.left h
  --> p : F → ℝ;  a : Sq p
  --> b : ∀ (g : F → ℝ), Sq g → ∫ (z : E × F), φ z.1 * g z.2 * ψ z = ∫ (x : F), g x * p x
  --> c : γ * ((∫ (z : E × F), (3 / 2 * ψ z + 1 / 2 * ψ (-z.1, z.2)) * ψ z) - 2 * ∫ (x : F), p x * p x) ≤ form (fun k => (v k, 0)) (fun z => V z.1) ψ
  obtain ⟨q, a', b', c'⟩ := K.right h
  --> q : E → ℝ;  a' : Sq q
  --> b' : ∀ (g : E → ℝ), Sq g → ∫ (z : E × F), g z.1 * χ z.2 * ψ z = ∫ (x : E), g x * q x
  --> c' : γ * ((∫ (z : E × F), (3 / 2 * ψ z + 1 / 2 * ψ (z.1, -z.2)) * ψ z) - 2 * ∫ (x : E), q x * q x) ≤ form (fun k => (0, w k)) (fun z => W z.2) ψ
  refine le_trans (le_trans ?_ (add_le_add c c')) (le_of_eq ?_)
  --> ⊢ … ≤ γ * ((∫ (z : E × F), (3 / 2 * ψ z + 1 / 2 * ψ (-z.1, z.2)) * ψ z) - 2 * ∫ (x : F), p x * p x) + γ * ((∫ (z : E × F), (3 / 2 * ψ z + 1 / 2 * ψ (z.1, -z.2)) * ψ z) - 2 * ∫ (x : E), q x * q x)
  · rw [← mul_add]; refine mul_le_mul_of_nonneg_left ?_ G.pos.le
    --> ⊢ (∫ (x : E × F), (3 / 2 * ψ x + 1 / 2 * ψ (-x)) * ψ x) - 2 * (∫ (x : E × F), φ x.1 * χ x.2 * ψ x) ^ 2 ≤ ((∫ (z : E × F), (3 / 2 * ψ z + 1 / 2 * ψ (-z.1, z.2)) * ψ z) - 2 * ∫ (x : F), p x * p x) + ((∫ (z : E × F), (3 / 2 * ψ z + 1 / 2 * ψ (z.1, -z.2)) * ψ z) - 2 * ∫ (x : E), q x * q x)
    have s1 := sq_tens G.sq a; have s2 := sq_tens a' K.sq; have s3 := sq_tens G.sq K.sq
    --> s1 : Sq fun z => φ z.1 * p z.2;  s2 : Sq fun z => q z.1 * χ z.2;  s3 : Sq fun z => φ z.1 * χ z.2
    have r1 : Sq fun z : E × F => ψ (-z.1, z.2) := mp_neg1.sq h.sq
    have r2 : Sq fun z : E × F => ψ (z.1, -z.2) := mp_neg2.sq h.sq
    have r3 : Sq fun z : E × F => ψ (-z) := mp_neg.sq h.sq
    obtain ⟨o, so, ho⟩ : ∃ o : E × F → ℝ, Sq o ∧ ∀ z, o z = ψ z - ψ (-z.1, z.2) - ψ (z.1, -z.2) + ψ (-z) := ⟨_, ((h.sq.sub r1).sub r2).add r3, fun _ => rfl⟩
    have o1 (g : F → ℝ) : ∫ z : E × F, φ z.1 * g z.2 * o z = 0 := mp_neg1.odd fun ⟨x, y⟩ => by simp [ho, G.even]; /-> g : F → ℝ;  x✝ : E × F;  x : E;  y : F  ⊢ φ x * g y * (ψ (-x, y) - ψ (x, y) - ψ (-x, -y) + ψ (x, -y)) = -(φ x * g y * (ψ (x, y) - ψ (-x, y) - ψ (x, -y) + ψ (-x, -y))) -/ ring
    have o2 (g : E → ℝ) : ∫ z : E × F, g z.1 * χ z.2 * o z = 0 := mp_neg2.odd fun ⟨x, y⟩ => by simp [ho, K.even]; /-> g : E → ℝ;  x✝ : E × F;  x : E;  y : F  ⊢ g x * χ y * (ψ (x, -y) - ψ (-x, -y) - ψ (x, y) + ψ (-x, y)) = -(g x * χ y * (ψ (x, y) - ψ (-x, y) - ψ (x, -y) + ψ (-x, -y))) -/ ring
    have X {f} (s : Sq f) : ∫ z, f z * o z = (∫ z, ψ z * f z) - (∫ z, ψ (-z.1, z.2) * f z) - (∫ z, ψ (z.1, -z.2) * f z) + ∫ z, ψ (-z) * f z := by
      rw [← integral_sub' (sq_mul h.sq s) (sq_mul r1 s), ← integral_sub' ((sq_mul h.sq s).sub (sq_mul r1 s)) (sq_mul r2 s),
        ← integral_add' (((sq_mul h.sq s).sub (sq_mul r1 s)).sub (sq_mul r2 s)) (sq_mul r3 s)]
      --> ⊢ ∫ (z : E × F), f z * o z = ∫ (a : E × F), ((((fun x => ψ x * f x) - fun x => ψ (-x.1, x.2) * f x) - fun x => ψ (x.1, -x.2) * f x) + fun x => ψ (-x) * f x) a
      congr 1; ext z; simp only [Pi.add_apply, Pi.sub_apply, ho]; /-> z : E × F  ⊢ f z * (ψ z - ψ (-z.1, z.2) - ψ (z.1, -z.2) + ψ (-z)) = ψ z * f z - ψ (-z.1, z.2) * f z - ψ (z.1, -z.2) * f z + ψ (-z) * f z -/ ring
    have Z {f} (s : Sq f) : ∫ z, (3 / 2 * ψ z + 1 / 2 * f z) * ψ z = 3 / 2 * (∫ z, ψ z * ψ z) + 1 / 2 * ∫ z, f z * ψ z := by
      simp only [add_mul, mul_assoc]; /-> ⊢ ∫ (z : E × F), 3 / 2 * (ψ z * ψ z) + 1 / 2 * (f z * ψ z) = … -/ rw [integral_add ((sq_mul h.sq h.sq).const_mul _) ((sq_mul s h.sq).const_mul _), integral_const_mul, integral_const_mul]
    have x1 : ∫ z, ψ (-z.1, z.2) * o z = -∫ z, ψ z * o z := by rw [← integral_neg, ← mp_neg1.int]; congr 1; ext ⟨x, y⟩; simp [ho]; /-> x : E;  y : F  ⊢ ψ (x, y) * (ψ (-x, y) - ψ (x, y) - ψ (-x, -y) + ψ (x, -y)) = -(ψ (x, y) * (ψ (x, y) - ψ (-x, y) - ψ (x, -y) + ψ (-x, -y))) -/ ring
    have x2 : ∫ z, ψ (z.1, -z.2) * o z = -∫ z, ψ z * o z := by rw [← integral_neg, ← mp_neg2.int]; congr 1; ext ⟨x, y⟩; simp [ho]; /-> x : E;  y : F  ⊢ ψ (x, y) * (ψ (x, -y) - ψ (-x, -y) - ψ (x, y) + ψ (-x, y)) = -(ψ (x, y) * (ψ (x, y) - ψ (-x, y) - ψ (x, -y) + ψ (-x, -y))) -/ ring
    have x3 : ∫ z, ψ (-z) * o z = ∫ z, ψ z * o z := by rw [← mp_neg.int]; congr 1; ext ⟨x, y⟩; simp [ho, -mul_eq_mul_left_iff]; /-> x : E;  y : F  ⊢ ψ (x, y) * (ψ (-x, -y) - ψ (x, -y) - ψ (-x, y) + ψ (x, y)) = ψ (x, y) * (ψ (x, y) - ψ (-x, y) - ψ (x, -y) + ψ (-x, -y)) -/ ring
    have e1 := b _ K.sq; have e2 := b' _ G.sq
    --> e1 : ∫ (z : E × F), φ z.1 * χ z.2 * ψ z = ∫ (x : F), χ x * p x
    --> e2 : ∫ (z : E × F), φ z.1 * χ z.2 * ψ z = ∫ (x : E), φ x * q x
    generalize ht : ∫ z : E × F, φ z.1 * χ z.2 * ψ z = t at e1 e2 ⊢
    --> t : ℝ;  ht : ∫ (z : E × F), φ z.1 * χ z.2 * ψ z = t;  e1 : t = ∫ (x : F), χ x * p x
    --> e2 : t = ∫ (x : E), φ x * q x  ⊢ … - 2 * t ^ 2 ≤ …
    have := real_inner_self_nonneg (x := t • L (fun z : E × F => φ z.1 * χ z.2) - L (fun z : E × F => φ z.1 * p z.2) - L (fun z : E × F => q z.1 * χ z.2) + L ψ - (1 / 4 : ℝ) • L o)
    --> this : 0 ≤ ⟪(((t • L fun z => φ z.1 * χ z.2) - L fun z => φ z.1 * p z.2) - L fun z => q z.1 * χ z.2) + L ψ - (1 / 4) • L o, (((t • L fun z => φ z.1 * χ z.2) - L fun z => φ z.1 * p z.2) - L fun z => q z.1 * χ z.2) + L ψ - (1 / 4) • L o⟫
    rw [real_inner_sub_sub_self, real_inner_add_add_self, real_inner_sub_sub_self, real_inner_sub_sub_self] at this
    simp only [inner_add_left, inner_sub_left, real_inner_smul_left, real_inner_smul_right, inner_L, s1, s2, s3, so, h.sq, int_tens, G.one, K.one, ht, b _ a, b' _ a',
      mul_comm (p _) (χ _), ← e1, ← e2, o1, o2] at this
    --> this : 0 ≤ ((t * (t * (1 * 1)) - 2 * (t * (1 * t)) + 1 * ∫ (x : F), p x * p x) - 2 * (t * (t * 1) - t * t) + (∫ (x : E), q x * q x) * 1 + 2 * ((t * t - ∫ (x : F), p x * p x) - ∫ (x : E), q x * q x) + ∫ (x : E × F), ψ x * ψ x) - 2 * (1 / 4 * (t * 0) - 1 / 4 * 0 - 1 / 4 * 0 + 1 / 4 * ∫ (x : E × F), ψ x * o x) + 1 / 4 * (1 / 4 * ∫ (x : E × F), o x * o x)
    linarith [Z r1, Z r2, Z r3, X so, X h.sq]
  --> ⊢ form (fun k => (v k, 0)) (fun z => V z.1) ψ + form (fun k => (0, w k)) (fun z => W z.2) ψ = …
  · rw [form_add G.pot.fst K.pot.snd h]; unfold form; congr 1; ext z
    --> z : E × F
    --> ⊢ dens (fun k => (v k, 0)) (fun z => V z.1) ψ z + dens (fun k => (0, w k)) (fun z => W z.2) ψ z = dens … (fun z => V z.1 + W z.2) ψ z
    simp only [dens, Fintype.sum_sum_type, Sum.elim_inl, Sum.elim_inr]; ring
lemma at_node {f : ℝ → ℝ} (h : Test f) {a} (f0 : f a = 0) : ∃ g : ℝ → ℝ, Sq g ∧ (∀ y, f y = (y - a) * g y) ∧
    ∀ y, HasDerivAt (fun y => g y * f y) (2 * g y * dv 1 f y - g y ^ 2) y := by
  have D (y) : HasDerivAt f (dv 1 f y) y := (sm_diff h.1 y).hasDerivAt
  have c := h.1.continuous; have c' := (h.dv 1).1.continuous
  --> c : Continuous f;  c' : Continuous (dv 1 f)
  obtain ⟨g, cg, hg⟩ : ∃ g : ℝ → ℝ, Continuous g ∧ ∀ y, f y = (y - a) * g y :=
    ⟨dslope f a, continuousOn_univ.1 ((continuousOn_dslope univ_mem).2 ⟨c.continuousOn, sm_diff h.1 a⟩),
      fun y => by simpa [f0] using (sub_smul_dslope f a y).symm⟩
  refine ⟨g, cg.memLp_of_hasCompactSupport (.intro (IsCompact.insert h.2 a) fun y hy => ?_), hg, hasDerivAt_of_hasDerivAt_of_ne' (x := a) (fun y hy => ?_) (by fun_prop) (by fun_prop)⟩
  --> y : ℝ;  hy : y ∉ insert a (tsupport f)  ⊢ g y = 0
  · rw [Set.mem_insert_iff, not_or] at hy
    --> hy : ¬y = a ∧ y ∉ tsupport f
    simpa [image_eq_zero_of_notMem_tsupport hy.2, sub_eq_zero, hy.1] using hg y
  --> y : ℝ;  hy : y ≠ a
  · have z := sub_ne_zero.2 hy
    --> z : y - a ≠ 0
    have dg := ((D y).div ((hasDerivAt_id y).sub_const a) z).congr_of_eventuallyEq (f₁ := g) ((eventually_ne_nhds hy).mono fun x hx => by simp [hg x, sub_ne_zero.2 hx])
    --> dg : HasDerivAt g ((dv 1 f y * (id y - a) - f y * 1) / (id y - a) ^ 2) y
    refine (dg.mul (D y)).congr_deriv ?_; simp only [hg y, id]; field_simp; /-> ⊢ g y * (dv 1 f y - g y + dv 1 f y) = g y * (dv 1 f y * 2 - g y) -/ ring
lemma two_nodes (hs : 0 < s) {f : ℝ → ℝ} (h : Test f) (f1 : f s⁻¹ = 0) (f2 : f (-s⁻¹) = 0) : s ^ 2 * ∫ y, f y * f y ≤ form (fun _ : Unit => 1) (oscV s 1) f := by
  obtain ⟨g, sg, hg, dg⟩ := at_node h f1; obtain ⟨k, sk, hk, dk⟩ := at_node h f2
  --> g : ℝ → ℝ;  sg : Sq g;  hg : ∀ (y : ℝ), f y = (y - s⁻¹) * g y
  --> dg : ∀ (y : ℝ), HasDerivAt (fun y => g y * f y) (2 * g y * dv 1 f y - g y ^ 2) y;  k : ℝ → ℝ
  --> sk : Sq k;  hk : ∀ (y : ℝ), f y = (y - -s⁻¹) * k y
  --> dk : ∀ (y : ℝ), HasDerivAt (fun y => k y * f y) (2 * k y * dv 1 f y - k y ^ 2) y
  have D (y) : HasDerivAt f (dv 1 f y) y := (sm_diff h.1 y).hasDerivAt
  have sy := (pot_cont (V := fun y => s ^ 2 / 2 * y) (by fun_prop)).sq h
  --> sy : Sq fun x => s ^ 2 / 2 * x * f x
  let R (y) := (dv 1 f y + s ^ 2 / 2 * y * f y - g y - k y) ^ 2
  have iR : Integrable R := (((sq_add (h.dv 1).sq sy).sub sg).sub sk).integrable_sq
  have i1 := ((oscV_pot (s := s) (m := 1)).dens h fun _ : Unit => 1).const_mul 2
  --> i1 : Integrable (fun x => 2 * dens (fun x => 1) (oscV s 1) f x) volume
  have i2 := (sq_mul h.sq h.sq).const_mul (2 * s ^ 2)
  --> i2 : Integrable (fun x => 2 * s ^ 2 * (f x * f x)) volume
  have d (y) : HasDerivAt (fun y => s ^ 2 / 2 * y * f y * f y - g y * f y - k y * f y) (R y + 2 * s ^ 2 * (f y * f y) - 2 * dens (fun _ : Unit => 1) (oscV s 1) f y) y := by
    refine ((((((hasDerivAt_id' y).const_mul _).fun_mul (D y)).fun_mul (D y)).fun_sub (dg y)).fun_sub (dk y)).congr_deriv ?_
    --> ⊢ (s ^ 2 / 2 * 1 * f y + s ^ 2 / 2 * y * dv 1 f y) * f y + s ^ 2 / 2 * y * f y * dv 1 f y - (2 * g y * dv 1 f y - g y ^ 2) - (2 * k y * dv 1 f y - k y ^ 2) = R y + 2 * s ^ 2 * (f y * f y) - …
    have e := mul_inv_cancel₀ hs.ne'; generalize s⁻¹ = a at hg hk e
    --> a : ℝ;  hg : ∀ (y : ℝ), f y = (y - a) * g y;  hk : ∀ (y : ℝ), f y = (y - -a) * k y;  e : s * a = 1
    simp only [R, dens, oscV, univ_unique, sum_singleton]
    --> ⊢ … = (dv 1 f y + s ^ 2 / 2 * y * f y - g y - k y) ^ 2 + 2 * s ^ 2 * (f y * f y) - 2 * (dv 1 f y ^ 2 / 2 + 1 ^ 2 * (s ^ 4 * y ^ 2 / 8 - s ^ 2 / 4) * f y ^ 2)
    linear_combination -s ^ 2 * (f y + a * k y) * hg y - s ^ 2 * (f y - a * g y) * hk y + 2 * g y * k y * (s * a + 1) * e
  --> d : ∀ (y : ℝ), HasDerivAt (fun y => s ^ 2 / 2 * y * f y * f y - g y * f y - k y * f y) (R y + 2 * s ^ 2 * (f y * f y) - 2 * dens (fun x => 1) (oscV s 1) f y) y
  have := integral_eq_zero_of_hasDerivAt_of_integrable d ((iR.add i2).sub i1) (((sq_mul sy h.sq).sub (sq_mul sg h.sq)).sub (sq_mul sk h.sq))
  --> this : ∫ (x : ℝ), R x + 2 * s ^ 2 * (f x * f x) - 2 * dens (fun x => 1) (oscV s 1) f x = 0
  rw [integral_sub (by exact iR.add i2) i1, integral_add iR i2, integral_const_mul, integral_const_mul] at this
  --> this : ((∫ (a : ℝ), R a) + 2 * s ^ 2 * ∫ (a : ℝ), f a * f a) - 2 * ∫ (a : ℝ), dens (fun x => 1) (oscV s 1) f a = 0
  have : 0 ≤ ∫ y, R y := integral_nonneg fun y => sq_nonneg _
  unfold form; /-> ⊢ s ^ 2 * ∫ (y : ℝ), f y * f y ≤ ∫ (x : ℝ), dens (fun x => 1) (oscV s 1) f x -/ linarith
lemma osc_gap2 (hs : 0 < s) : Gap2 (fun _ : Unit => 1) (oscV s 1) (chi s 0) (s ^ 2 / 2) := by
  have G := osc_gap hs; have m := mp_neg (E := ℝ)
  --> G : Gap (fun x => 1) (oscV s 1) (chi s 0) (s ^ 2 / 2);  m : MP (ContinuousLinearEquiv.neg ℝ)
  have ev (x) : chi s 0 (-x) = chi s 0 x := by simp [chi]
  have n : ⟪L (chi s 0), L (chi s 0)⟫ = 1 := by rw [chi_inner hs]; simp
  have z := chi_mem hs 1 0
  --> z : (L (chi s 0), (s / 2) • (↑0 • L (chi s (0 - 1)) - L (chi s (0 + 1))), (1 ^ 2 * s ^ 2 / 2 * ↑0) • L (chi s 0)) ∈ gr (fun x => 1) (oscV s 1) 1
  simp only [Nat.cast_zero, mul_zero, zero_smul] at z
  --> z : (L (chi s 0), (s / 2) • (0 - L (chi s (0 + 1))), 0) ∈ gr (fun x => 1) (oscV s 1) 1
  obtain ⟨R, hR⟩ : ∃ R : HS ℝ →L[ℝ] HS ℝ, ∀ f, Sq f → R (L f) = L fun x => f (-x) :=
    ⟨(Lp.compMeasurePreservingₗᵢ ℝ _ m).toContinuousLinearMap, fun f k => by rw [L_eq k, L_eq (f := fun x => f (-x)) (m.sq k)]; /-> f : ℝ → ℝ;  k : Sq f  ⊢ (Lp.compMeasurePreservingₗᵢ ℝ (⇑(ContinuousLinearEquiv.neg ℝ)) m).toContinuousLinearMap (MemLp.toLp f k) = MemLp.toLp (fun x => f (-x)) ⋯ -/ rfl⟩
  have N {f} (k : Sq f) : ⟪R (L f), R (L f)⟫ = ⟪L f, L f⟫ := by
    rw [hR f k, inner_L k k]; /-> ⊢ ⟪L fun x => f (-x), L fun x => f (-x)⟫ = ∫ (x : ℝ), f x * f x -/ exact (inner_L (m.sq k) (m.sq k)).trans (m.int fun x => f x * f x)
  let K := √(s ^ 2 / 8) • (R - .id ℝ _)
  have hK {f} (k : Sq f) : ⟪K (L f), K (L f)⟫ = s ^ 2 / 4 * (⟪L f, L f⟫ - ⟪R (L f), L f⟫) := by
    show ⟪√(s ^ 2 / 8) • (R (L f) - L f), √(s ^ 2 / 8) • (R (L f) - L f)⟫ = _
    --> ⊢ ⟪√(s ^ 2 / 8) • (R (L f) - L f), √(s ^ 2 / 8) • (R (L f) - L f)⟫ = s ^ 2 / 4 * (⟪L f, L f⟫ - ⟪R (L f), L f⟫)
    rw [real_inner_smul_left, real_inner_smul_right, ← mul_assoc, Real.mul_self_sqrt (by positivity), real_inner_sub_sub_self, N k]; /-> ⊢ s ^ 2 / 8 * (⟪L f, L f⟫ - 2 * ⟪R (L f), L f⟫ + ⟪L f, L f⟫) = s ^ 2 / 4 * (⟪L f, L f⟫ - ⟪R (L f), L f⟫) -/ ring
  have key := minmax oscV_pot K (γ := s ^ 2) (by positivity) (fun f => f s⁻¹ + f (-s⁻¹)) (fun _ _ _ _ _ _ => by ring) (fun f h f0 => ?_) z n
    (by simp [K, hR _ G.sq, ev])
  --> key : ∀ q ∈ gr (fun x => 1) (oscV s 1) 1, s ^ 2 * (⟪q.1, q.1⟫ - ⟪L (chi s 0), q.1⟫ ^ 2) ≤ ⟪q.1, q.2.2⟫ + ⟪K q.1, K q.1⟫
  · refine ⟨G, ev, fun u h => ?_⟩
    --> u : ℝ → ℝ;  h : Test u
    --> ⊢ s ^ 2 / 2 * ((∫ (x : ℝ), (3 / 2 * u x + 1 / 2 * u (-x)) * u x) - 2 * (∫ (x : ℝ), chi s 0 x * u x) ^ 2) ≤ form (fun x => 1) (oscV s 1) u
    have := key _ (pt_mem h); have r : Sq fun x => u (-x) := m.sq h.sq
    --> this : s ^ 2 * (⟪(pt (fun x => 1) (oscV s 1) 1 u).1, (pt (fun x => 1) (oscV s 1) 1 u).1⟫ - ⟪L (chi s 0), (pt (fun x => 1) (oscV s 1) 1 u).1⟫ ^ 2) ≤ ⟪(pt (fun x => 1) (oscV s 1) 1 u).1, (pt (fun x => 1) (oscV s 1) 1 u).2.2⟫ + ⟪K (pt (fun x => 1) (oscV s 1) 1 u).1, K (pt (fun x => 1) (oscV s 1) 1 u).1⟫
    simp only [pt, form_eq oscV_pot h, hK h.sq] at this
    --> this : s ^ 2 * (⟪L u, L u⟫ - ⟪L (chi s 0), L u⟫ ^ 2) ≤ form (fun x => 1) (oscV s 1) u + s ^ 2 / 4 * (⟪L u, L u⟫ - ⟪R (L u), L u⟫)
    rw [← inner_L (sq_add (h.sq.const_mul _) (r.const_mul _)) h.sq, L_lin h.sq r, ← hR _ h.sq, ← inner_L G.sq h.sq, inner_add_left, real_inner_smul_left, real_inner_smul_left]; /-> ⊢ s ^ 2 / 2 * (3 / 2 * ⟪L u, L u⟫ + 1 / 2 * ⟪R (L u), L u⟫ - 2 * ⟪L (chi s 0), L u⟫ ^ 2) ≤ form (fun x => 1) (oscV s 1) u -/ linarith
  --> f : ℝ → ℝ;  h : Test f;  f0 : f s⁻¹ + f (-s⁻¹) = 0
  --> ⊢ s ^ 2 * ∫ (x : ℝ), f x * f x ≤ form (fun x => 1) (oscV s 1) f + ⟪K (L f), K (L f)⟫
  have r : Test fun x => f (-x) := h.comp (.neg ℝ)
  have e := r.lin h 1 1; have o := r.lin h 1 (-1)
  --> e : Test fun x => 1 * f (-x) + 1 * f x;  o : Test fun x => 1 * f (-x) + -1 * f x
  have A := two_nodes hs e (by linarith) (by rw [neg_neg]; /-> ⊢ 1 * f s⁻¹ + 1 * f (-s⁻¹) = 0 -/ linarith)
  --> A : s ^ 2 * ∫ (y : ℝ), (1 * f (-y) + 1 * f y) * (1 * f (-y) + 1 * f y) ≤ form (fun x => 1) (oscV s 1) fun x => 1 * f (-x) + 1 * f x
  have B := G.le _ o
  --> B : s ^ 2 / 2 * ((∫ (x : ℝ), (1 * f (-x) + -1 * f x) * (1 * f (-x) + -1 * f x)) - (∫ (x : ℝ), chi s 0 x * (1 * f (-x) + -1 * f x)) ^ 2) ≤ form (fun x => 1) (oscV s 1) fun x => 1 * f (-x) + -1 * f x
  rw [m.odd (f := fun x => chi s 0 x * _) fun x => by simp [ev]; ring, ← inner_L o.sq o.sq, ← form_eq G.pot o] at B
  --> B : s ^ 2 / 2 * (⟪L fun x => 1 * f (-x) + -1 * f x, L fun x => 1 * f (-x) + -1 * f x⟫ - 0 ^ 2) ≤ ⟪L fun x => 1 * f (-x) + -1 * f x, L (sch (fun x => 1) (oscV s 1) fun x => 1 * f (-x) + -1 * f x)⟫
  rw [← inner_L e.sq e.sq, ← form_eq G.pot e] at A
  --> A : s ^ 2 * ⟪L fun x => 1 * f (-x) + 1 * f x, L fun x => 1 * f (-x) + 1 * f x⟫ ≤ ⟪L fun x => 1 * f (-x) + 1 * f x, L (sch (fun x => 1) (oscV s 1) fun x => 1 * f (-x) + 1 * f x)⟫
  have C : form (fun _ : Unit => 1) (oscV s 1) (fun x => f (-x)) = form (fun _ : Unit => 1) (oscV s 1) f := by
    rw [← m.form (v := fun _ : Unit => 1) (V := oscV s 1) h (fun _ => -1) (oscV s 1) (by simp) (by simp [oscV])]; /-> ⊢ … = form (fun x => -1) (oscV s 1) fun x => f ((ContinuousLinearEquiv.neg ℝ) x) -/ simp [form, dens, dv]
  --> C : (form (fun x => 1) (oscV s 1) fun x => f (-x)) = form (fun x => 1) (oscV s 1) f
  rw [← form_eq G.pot r] at C; rw [← form_eq G.pot h] at C ⊢; rw [hK h.sq, ← inner_L h.sq h.sq]
  --> C : ⟪L fun x => f (-x), L (sch (fun x => 1) (oscV s 1) fun x => f (-x))⟫ = ⟪L f, L (sch (fun x => 1) (oscV s 1) f)⟫
  --> ⊢ s ^ 2 * ⟪L f, L f⟫ ≤ ⟪L f, L (sch (fun x => 1) (oscV s 1) f)⟫ + s ^ 2 / 4 * (⟪L f, L f⟫ - ⟪R (L f), L f⟫)
  simp only [sch_lin r.1 h.1, L_lin r.sq h.sq, L_lin (G.pot.sch r _) (G.pot.sch h _), inner_add_left, inner_add_right, real_inner_smul_left, real_inner_smul_right,
    ← hR _ h.sq, N h.sq, real_inner_comm (R (L f)) (L f)] at A B C
  --> A : s ^ 2 * (1 * (1 * ⟪L f, L f⟫) + 1 * (1 * ⟪R (L f), L f⟫) + (1 * (1 * ⟪R (L f), L f⟫) + 1 * (1 * ⟪L f, L f⟫))) ≤ 1 * (1 * ⟪R (L f), L (sch (fun x => 1) (oscV s 1) fun x => f (-x))⟫) + 1 * (1 * ⟪L f, L (sch (fun x => 1) (oscV s 1) fun x => f (-x))⟫) + (1 * (1 * ⟪R (L f), L (sch (fun x => 1) (oscV s 1) f)⟫) + 1 * (1 * ⟪L f, L (sch (fun x => 1) (oscV s 1) f)⟫))
  --> B : s ^ 2 / 2 * (1 * (1 * ⟪L f, L f⟫) + 1 * (-1 * ⟪R (L f), L f⟫) + (-1 * (1 * ⟪R (L f), L f⟫) + -1 * (-1 * ⟪L f, L f⟫)) - 0 ^ 2) ≤ 1 * (1 * ⟪R (L f), L (sch (fun x => 1) (oscV s 1) fun x => f (-x))⟫) + 1 * (-1 * ⟪L f, L (sch (fun x => 1) (oscV s 1) fun x => f (-x))⟫) + (-1 * (1 * ⟪R (L f), L (sch (fun x => 1) (oscV s 1) f)⟫) + -1 * (-1 * ⟪L f, L (sch (fun x => 1) (oscV s 1) f)⟫))
  --> C : ⟪R (L f), L (sch (fun x => 1) (oscV s 1) fun x => f (-x))⟫ = ⟪L f, L (sch (fun x => 1) (oscV s 1) f)⟫
  linarith
end Cav
end

/-! # The gap of hydrogen, from that of the oscillator in four dimensions (Kustaanheimo–Stiefel) -/
noncomputable section
namespace Cav
open Filter Topology Finset
open scoped RealInnerProductSpace ENNReal
def ax (k : Fin 3) : Space := EuclideanSpace.single k 1
def hyV (x : Space) : ℝ := 1 / 2 - ‖x‖⁻¹
def vec (w : ℝ × ℝ) (z : ℝ) : Space := !₂[w.1, w.2, z]
lemma norm_sq3 (x : Space) : ‖x‖ ^ 2 = x 0 ^ 2 + x 1 ^ 2 + x 2 ^ 2 := by
  simp [EuclideanSpace.norm_sq_eq, Fin.sum_univ_three]
lemma vec_eq (w z) : vec w z = w.1 • ax 0 + w.2 • ax 1 + z • ax 2 := by ext k; /-> k : Fin 3  ⊢ (vec w z).ofLp k = (w.1 • ax 0 + w.2 • ax 1 + z • ax 2).ofLp k -/ fin_cases k <;> simp [vec, ax]
lemma mp_vec : MeasurePreserving fun p : (ℝ × ℝ) × ℝ => vec p.1 p.2 := by
  convert ((PiLp.volume_preserving_toLp (Fin 3)).comp (mp_ins (E := ℝ) (2 : Fin 3))).comp
    ((volume_preserving_finTwoArrow ℝ).symm.prod (.id (volume : Measure ℝ))) using 1
  --> ⊢ (fun p => vec p.1 p.2) = (WithLp.toLp 2 ∘ ⇑(ins 2)) ∘ Prod.map (⇑MeasurableEquiv.finTwoArrow.symm) id
  · ext p k; /-> p : (ℝ × ℝ) × ℝ;  k : Fin 3  ⊢ (vec p.1 p.2).ofLp k = (((WithLp.toLp 2 ∘ ⇑(ins 2)) ∘ …) p).ofLp k -/ fin_cases k <;> rfl
  --> ⊢ volume = volume.prod volume
  · rfl
abbrev R4 := (ℝ × ℝ) × ℝ × ℝ
def n2 (a : ℝ × ℝ) : ℝ := a.1 ^ 2 + a.2 ^ 2
def hopf (u : R4) : Space := vec (2 * u.1.1 * u.2.1 + -(2 * u.1.2) * u.2.2, 2 * u.1.2 * u.2.1 + 2 * u.1.1 * u.2.2) (n2 u.2 - n2 u.1)
lemma norm_hopf (u) : ‖hopf u‖ = n2 u.1 + n2 u.2 := by
  rw [← sq_eq_sq₀ (norm_nonneg _) (by unfold n2; positivity), norm_sq3]; simp [hopf, vec, n2]; /-> ⊢ (2 * u.1.1 * u.2.1 + -(2 * u.1.2 * u.2.2)) ^ 2 + (2 * u.1.2 * u.2.1 + 2 * u.1.1 * u.2.2) ^ 2 + (u.2.1 ^ 2 + u.2.2 ^ 2 - (u.1.1 ^ 2 + u.1.2 ^ 2)) ^ 2 = (u.1.1 ^ 2 + u.1.2 ^ 2 + (u.2.1 ^ 2 + u.2.2 ^ 2)) ^ 2 -/ ring
lemma hopf_sm : ContDiff ℝ (⊤ : ℕ∞) hopf := by unfold hopf n2; simp only [vec_eq]; /-> ⊢ ContDiff ℝ ↑⊤ fun u => (2 * u.1.1 * u.2.1 + -(2 * u.1.2) * u.2.2) • ax 0 + (2 * u.1.2 * u.2.1 + 2 * u.1.1 * u.2.2) • ax 1 + (u.2.1 ^ 2 + u.2.2 ^ 2 - (u.1.1 ^ 2 + u.1.2 ^ 2)) • ax 2 -/ fun_prop
lemma n2_ae : ∀ᵐ a : ℝ × ℝ, 0 < n2 a :=
  (Measure.quasiMeasurePreserving_fst.ae (Measure.ae_ne (volume : Measure ℝ) 0)).mono fun a (h : a.1 ≠ 0) => by unfold n2; positivity
lemma hopf_fibre (G : Space → ℝ≥0∞) (hG : Measurable G) (w) (hw : 0 < n2 w) :
    ∫⁻ a, ENNReal.ofReal (4 * n2 a)⁻¹ * G (vec w (n2 w / (4 * n2 a) - n2 a)) = ∫⁻ z, ENNReal.ofReal (Real.pi / 4 / ‖vec w z‖) * G (vec w z) := by
  let f (r : ℝ) := n2 w / (4 * r ^ 2) - r ^ 2
  have N (r : ℝ) (hr : 0 < r) : ‖vec w (f r)‖ = n2 w / (4 * r ^ 2) + r ^ 2 := by
    rw [← sq_eq_sq₀ (norm_nonneg _) (by positivity), norm_sq3]; simp [vec, n2, f]; field_simp; /-> ⊢ (w.1 ^ 2 + w.2 ^ 2) * 4 ^ 2 * r ^ 4 + (w.1 ^ 2 + w.2 ^ 2 - 4 * r ^ 4) ^ 2 = (w.1 ^ 2 + w.2 ^ 2 + 4 * r ^ 4) ^ 2 -/ ring
  have im : f '' Set.Ioi 0 = Set.univ := Set.eq_univ_of_forall fun z => by
    --> z : ℝ  ⊢ z ∈ f '' Set.Ioi 0
    have a : z < √(z ^ 2 + n2 w) := Real.lt_sqrt_of_sq_lt (by linarith)
    have b := Real.sq_sqrt (x := z ^ 2 + n2 w) (by positivity)
    --> b : √(z ^ 2 + n2 w) ^ 2 = z ^ 2 + n2 w
    have a := sub_pos.2 a
    --> a : 0 < √(z ^ 2 + n2 w) - z
    refine ⟨√((√(z ^ 2 + n2 w) - z) / 2), Set.mem_Ioi.2 (by positivity), ?_⟩
    --> ⊢ f √((√(z ^ 2 + n2 w) - z) / 2) = z
    simp only [f]; rw [Real.sq_sqrt (by positivity)]; field_simp; /-> ⊢ n2 w * 2 ^ 2 - 4 * (√(z ^ 2 + n2 w) - z) ^ 2 = 4 * z * (√(z ^ 2 + n2 w) - z) * 2 -/ linarith
  have inj : Set.InjOn f (Set.Ioi 0) := StrictAntiOn.injOn fun a (ha : 0 < a) b _ h => by simp only [f]; /-> a : ℝ;  ha : 0 < a;  b : ℝ;  x✝ : b ∈ Set.Ioi 0;  h : a < b  ⊢ n2 w / (4 * b ^ 2) - b ^ 2 < n2 w / (4 * a ^ 2) - a ^ 2 -/ gcongr
  have D (r) (hr : r ∈ Set.Ioi (0 : ℝ)) : HasDerivWithinAt f (-(2 * ‖vec w (f r)‖ / r)) (Set.Ioi 0) r := by
    have hr : 0 < r := hr
    refine ((((hasDerivAt_const r _).div ((hasDerivAt_pow 2 r).const_mul 4) (by positivity)).sub (hasDerivAt_pow 2 r)).congr_deriv ?_).hasDerivWithinAt
    --> ⊢ (0 * (4 * r ^ 2) - n2 w * (4 * (↑2 * r ^ (2 - 1)))) / (4 * r ^ 2) ^ 2 - ↑2 * r ^ (2 - 1) = -(2 * ‖vec w (f r)‖ / r)
    rw [N r hr]; simp; field_simp; /-> ⊢ -n2 w - 4 * r ^ 4 = -(n2 w + 4 * r ^ 4) -/ ring
  have p (p : ℝ × ℝ) : n2 (polarCoord.symm p) = p.1 ^ 2 := by simp [n2, mul_pow, ← mul_add]
  rw [← lintegral_comp_polarCoord_symm, ← setLIntegral_univ (μ := (volume : Measure ℝ)), ← im, lintegral_image_eq_lintegral_abs_deriv_mul measurableSet_Ioi D inj]
  --> ⊢ ∫⁻ (p : ℝ × ℝ) in polarCoord.target, ENNReal.ofReal p.1 • (ENNReal.ofReal (4 * n2 (↑polarCoord.symm p))⁻¹ * G (vec w (n2 w / (4 * n2 (↑polarCoord.symm p)) - n2 (↑polarCoord.symm p)))) = ∫⁻ (x : ℝ) in Set.Ioi 0, ENNReal.ofReal |(-(2 * ‖vec w (f x)‖ / x))| * (ENNReal.ofReal (Real.pi / 4 / ‖vec w (f x)‖) * G (vec w (f x)))
  simp only [p]
  --> ⊢ ∫⁻ (p : ℝ × ℝ) in polarCoord.target, ENNReal.ofReal p.1 • (ENNReal.ofReal (4 * p.1 ^ 2)⁻¹ * G (vec w (n2 w / (4 * p.1 ^ 2) - p.1 ^ 2))) = …
  rw [polarCoord_target, Measure.volume_eq_prod, setLIntegral_prod _ (Measurable.aemeasurable (by simp only [vec_eq]; /-> ⊢ Measurable fun p => ENNReal.ofReal p.1 • (ENNReal.ofReal (4 * p.1 ^ 2)⁻¹ * G (w.1 • ax 0 + w.2 • ax 1 + (n2 w / (4 * p.1 ^ 2) - p.1 ^ 2) • ax 2)) -/ fun_prop))]
  --> ⊢ ∫⁻ (x : ℝ) in Set.Ioi 0, ∫⁻ (y : ℝ) in Set.Ioo (-Real.pi) Real.pi, ENNReal.ofReal (x, y).1 • (ENNReal.ofReal (4 * (x, y).1 ^ 2)⁻¹ * G (vec w (n2 w / (4 * (x, y).1 ^ 2) - (x, y).1 ^ 2))) = …
  refine setLIntegral_congr_fun measurableSet_Ioi fun r (hr : 0 < r) => ?_
  --> r : ℝ;  hr : 0 < r
  --> ⊢ ∫⁻ (y : ℝ) in Set.Ioo (-Real.pi) Real.pi, ENNReal.ofReal (r, y).1 • (ENNReal.ofReal (4 * (r, y).1 ^ 2)⁻¹ * G (vec w (n2 w / (4 * (r, y).1 ^ 2) - (r, y).1 ^ 2))) = ENNReal.ofReal |(-(2 * ‖vec w (f r)‖ / r))| * (ENNReal.ofReal (Real.pi / 4 / ‖vec w (f r)‖) * G (vec w (f r)))
  have : 0 < ‖vec w (f r)‖ := by rw [N r hr]; /-> ⊢ 0 < n2 w / (4 * r ^ 2) + r ^ 2 -/ positivity
  simp only [setLIntegral_const, Real.volume_Ioo, smul_eq_mul, ← mul_assoc]
  --> ⊢ ENNReal.ofReal r * ENNReal.ofReal (4 * r ^ 2)⁻¹ * G (vec w (n2 w / (4 * r ^ 2) - r ^ 2)) * ENNReal.ofReal (Real.pi - -Real.pi) = … * … * G (vec w (f r))
  rw [mul_right_comm]; congr 1
  --> ⊢ … * ENNReal.ofReal (Real.pi - -Real.pi) = …
  rw [abs_neg, abs_of_pos (by positivity)]
  --> ⊢ … = ENNReal.ofReal (2 * ‖vec w (f r)‖ / r) * …
  repeat rw [← ENNReal.ofReal_mul (by positivity)]
  --> ⊢ ENNReal.ofReal (r * (4 * r ^ 2)⁻¹ * (Real.pi - -Real.pi)) = ENNReal.ofReal (2 * ‖vec w (f r)‖ / r * (Real.pi / 4 / ‖vec w (f r)‖))
  congr 1; field_simp; /-> ⊢ 1 - -1 = 2 -/ ring
lemma hopf_lint (G : Space → ℝ≥0∞) (hG : Measurable G) : ∫⁻ u, G (hopf u) = ∫⁻ x, ENNReal.ofReal (Real.pi / 4 / ‖x‖) * G x := by
  rw [← mp_vec.lintegral_comp (by fun_prop), Measure.volume_eq_prod, lintegral_prod (fun u => G (hopf u)) (hG.comp hopf_sm.continuous.measurable).aemeasurable,
    Measure.volume_eq_prod (ℝ × ℝ), lintegral_prod (α := ℝ × ℝ) _ (Measurable.aemeasurable (by simp only [vec_eq]; /-> ⊢ Measurable fun a => ENNReal.ofReal (Real.pi / 4 / ‖a.1.1 • ax 0 + a.1.2 • ax 1 + a.2 • ax 2‖) * G (a.1.1 • ax 0 + a.1.2 • ax 1 + a.2 • ax 2) -/ fun_prop))]
  --> ⊢ ∫⁻ (x : ℝ × ℝ), ∫⁻ (y : ℝ × ℝ), G (hopf (x, y)) ∂volume ∂volume = ∫⁻ (x : ℝ × ℝ), ∫⁻ (y : ℝ), ENNReal.ofReal (Real.pi / 4 / ‖vec (x, y).1 (x, y).2‖) * G (vec (x, y).1 (x, y).2) ∂volume
  refine Eq.trans ?_ (lintegral_congr_ae (n2_ae.mono (hopf_fibre G hG)))
  --> ⊢ … = ∫⁻ (a : ℝ × ℝ), ∫⁻ (a_1 : ℝ × ℝ), ENNReal.ofReal (4 * n2 a_1)⁻¹ * G (vec a (n2 a / (4 * n2 a_1) - n2 a_1)) ∂volume
  refine Eq.trans ?_ (lintegral_lintegral_swap (Measurable.aemeasurable (by simp only [vec_eq, n2]; /-> ⊢ Measurable (Function.uncurry fun a a_1 => ENNReal.ofReal (4 * (a.1 ^ 2 + a.2 ^ 2))⁻¹ * G (a_1.1 • ax 0 + a_1.2 • ax 1 + ((a_1.1 ^ 2 + a_1.2 ^ 2) / (4 * (a.1 ^ 2 + a.2 ^ 2)) - (a.1 ^ 2 + a.2 ^ 2)) • ax 2)) -/ fun_prop)))
  --> ⊢ … = ∫⁻ (x : ℝ × ℝ), ∫⁻ (y : ℝ × ℝ), ENNReal.ofReal (4 * n2 x)⁻¹ * G (vec y (n2 y / (4 * n2 x) - n2 x)) ∂volume
  refine lintegral_congr_ae (n2_ae.mono fun a ha => ?_)
  --> a : ℝ × ℝ;  ha : 0 < n2 a  ⊢ (fun x => …) a = (fun x => …) a
  let A := Matrix.toLin (Module.Basis.finTwoProd ℝ) (Module.Basis.finTwoProd ℝ) !![2 * a.1, -(2 * a.2); 2 * a.2, 2 * a.1]
  have d : LinearMap.det A = 4 * n2 a := by simp only [A, LinearMap.det_toLin, Matrix.det_fin_two_of, n2]; /-> ⊢ 2 * a.1 * (2 * a.1) - -(2 * a.2) * (2 * a.2) = 4 * (a.1 ^ 2 + a.2 ^ 2) -/ ring
  have m := Measure.map_linearMap_addHaar_eq_smul_addHaar volume (f := A) (by rw [d]; /-> ⊢ 4 * n2 a ≠ 0 -/ positivity)
  --> m : Measure.map (⇑A) volume = ENNReal.ofReal |(LinearMap.det A)⁻¹| • volume
  rw [d, abs_of_pos (by positivity)] at m
  --> m : Measure.map (⇑A) volume = ENNReal.ofReal (4 * n2 a)⁻¹ • volume
  dsimp only
  --> ⊢ ∫⁻ (y : ℝ × ℝ), G (hopf (a, y)) ∂volume = ∫⁻ (y : ℝ × ℝ), ENNReal.ofReal (4 * n2 a)⁻¹ * G (vec y (n2 y / (4 * n2 a) - n2 a)) ∂volume
  rw [lintegral_const_mul' _ _ ENNReal.ofReal_ne_top, ← smul_eq_mul, ← lintegral_smul_measure, ← m,
    lintegral_map (by simp only [vec_eq, n2]; fun_prop) A.continuous_of_finiteDimensional.measurable]
  --> ⊢ … = ∫⁻ (a_1 : ℝ × ℝ), G (vec (A a_1) (n2 (A a_1) / (4 * n2 a) - n2 a)) ∂volume
  congr 1; ext b; simp only [A, Matrix.toLin_finTwoProd_apply, hopf]; congr 3
  --> b : ℝ × ℝ  ⊢ n2 b = n2 (2 * a.1 * b.1 + -(2 * a.2) * b.2, 2 * a.2 * b.1 + 2 * a.1 * b.2) / (4 * n2 a)
  rw [eq_div_iff (by positivity)]; simp only [n2]; /-> ⊢ (b.1 ^ 2 + b.2 ^ 2) * (4 * (a.1 ^ 2 + a.2 ^ 2)) = (2 * a.1 * b.1 + -(2 * a.2) * b.2) ^ 2 + (2 * a.2 * b.1 + 2 * a.1 * b.2) ^ 2 -/ ring
lemma hopf_int (g : Space → ℝ) (hg : Continuous g) : ∫ u, g (hopf u) = ∫ x, Real.pi / 4 / ‖x‖ * g x := by
  have m := hopf_sm.continuous.measurable
  --> m : Measurable hopf
  have : volume.map hopf = volume.withDensity fun x => ENNReal.ofReal (Real.pi / 4 / ‖x‖) :=
    Measure.ext_of_lintegral _ fun G hG => by rw [lintegral_map hG m, hopf_lint G hG, lintegral_withDensity_eq_lintegral_mul _ (by fun_prop) hG]; /-> G : Space → ℝ≥0∞;  hG : Measurable G  ⊢ ∫⁻ (x : Space), ENNReal.ofReal (Real.pi / 4 / ‖x‖) * G x = ∫⁻ (a : Space), ((fun x => ENNReal.ofReal (Real.pi / 4 / ‖x‖)) * G) a ∂volume -/ rfl
  rw [← integral_map m.aemeasurable hg.aestronglyMeasurable, this, integral_withDensity_eq_integral_toReal_smul (by fun_prop) (by simp)]
  --> ⊢ ∫ (x : Space), (ENNReal.ofReal (Real.pi / 4 / ‖x‖)).toReal • g x ∂volume = …
  congr 1; ext x; rw [ENNReal.toReal_ofReal (by positivity)]; /-> x : Space  ⊢ (Real.pi / 4 / ‖x‖) • g x = Real.pi / 4 / ‖x‖ * g x -/ rfl
lemma hopf_test {f} (h : Test f) : Test fun u => f (hopf u) := by
  obtain ⟨C, hC⟩ := (IsCompact.isBounded h.2).exists_norm_le
  --> C : ℝ;  hC : ∀ x ∈ tsupport f, ‖x‖ ≤ C
  refine ⟨h.1.comp hopf_sm, .intro (isCompact_closedBall 0 (C + 1)) fun u hu => image_eq_zero_of_notMem_tsupport fun k => hu ?_⟩
  --> u : R4;  hu : u ∉ Metric.closedBall 0 (C + 1);  k : hopf u ∈ tsupport f
  --> ⊢ u ∈ Metric.closedBall 0 (C + 1)
  have := hC _ k
  --> this : ‖hopf u‖ ≤ C
  have b (x : ℝ) : |x| ≤ x ^ 2 + 1 := by nlinarith [sq_abs x, sq_nonneg (|x| - 1), abs_nonneg x]
  simp only [norm_hopf, n2] at this
  --> this : u.1.1 ^ 2 + u.1.2 ^ 2 + (u.2.1 ^ 2 + u.2.2 ^ 2) ≤ C
  simp only [mem_closedBall_zero_iff, norm_prod_le_iff]
  --> ⊢ (‖u.1.1‖ ≤ C + 1 ∧ ‖u.1.2‖ ≤ C + 1) ∧ ‖u.2.1‖ ≤ C + 1 ∧ ‖u.2.2‖ ≤ C + 1
  refine ⟨⟨?_, ?_⟩, ?_, ?_⟩ <;> refine (b _).trans ?_ <;> linarith [sq_nonneg u.1.1, sq_nonneg u.1.2, sq_nonneg u.2.1, sq_nonneg u.2.2]
lemma hopf_dv {f} (h : Test f) (w u : R4) : dv w (fun u => f (hopf u)) u =
    2 * (w.1.1 * u.2.1 + u.1.1 * w.2.1 - w.1.2 * u.2.2 - u.1.2 * w.2.2) * dv (ax 0) f (hopf u) +
    2 * (w.1.2 * u.2.1 + u.1.2 * w.2.1 + w.1.1 * u.2.2 + u.1.1 * w.2.2) * dv (ax 1) f (hopf u) +
    2 * (u.2.1 * w.2.1 + u.2.2 * w.2.2 - u.1.1 * w.1.1 - u.1.2 * w.1.2) * dv (ax 2) f (hopf u) := by
  have l (a b : ℝ) : HasDerivAt (fun t => a + t * b) b 0 := (hasDerivAt_mul_const b).const_add a
  have a := l u.1.1 w.1.1; have b := l u.1.2 w.1.2; have c := l u.2.1 w.2.1; have d := l u.2.2 w.2.2
  --> a : HasDerivAt (fun t => u.1.1 + t * w.1.1) w.1.1 0
  --> b : HasDerivAt (fun t => u.1.2 + t * w.1.2) w.1.2 0
  --> c : HasDerivAt (fun t => u.2.1 + t * w.2.1) w.2.1 0
  --> d : HasDerivAt (fun t => u.2.2 + t * w.2.2) w.2.2 0
  have := ((((((a.const_mul 2).mul c).add ((b.const_mul 2).neg.mul d)).smul_const (ax 0)).add
    ((((b.const_mul 2).mul c).add ((a.const_mul 2).mul d)).smul_const (ax 1))).add
    ((((c.pow 2).add (d.pow 2)).sub ((a.pow 2).add (b.pow 2))).smul_const (ax 2))).congr_of_eventuallyEq
    (f₁ := fun t => hopf (u + t • w)) (.of_forall fun t => by simp [hopf, vec_eq, n2])
  have k := (sm_diff h.1 (hopf u)).hasFDerivAt.comp_hasDerivAt_of_eq 0 this (by simp)
  rw [Function.comp_def] at k
  rw [dv_eq (f := fun u => f (hopf u)) (v := w) (x := u) (hopf_test h).1 k]
  simp [dv]; ring
lemma hy_gap (p : Pot hyV) {d φ D} (hφ : (φ, D, 0) ∈ gr ax hyV d) (n : ⟪φ, φ⟫ = 1) :
    ∀ q ∈ gr ax hyV d, 3 / 8 * (⟪q.1, q.1⟫ - ⟪φ, q.1⟫ ^ 2) ≤ ⟪q.1, q.2.2⟫ := by
  obtain ⟨s, hs, s2⟩ : ∃ s : ℝ, 0 < s ∧ s ^ 2 = 2 := ⟨√2, by positivity, Real.sq_sqrt (by norm_num)⟩
  have G := osc_gap2 hs; replace G := G.prod G; replace G := G.prod G
  --> G : Gap2 (Sum.elim (fun k => (Sum.elim (fun k => (1, 0)) (fun k => (0, 1)) k, 0)) fun k => (0, Sum.elim (fun k => (1, 0)) (fun k => (0, 1)) k)) (fun z => oscV s 1 z.1.1 + oscV s 1 z.1.2 + (oscV s 1 z.2.1 + oscV s 1 z.2.2)) (fun z => chi s 0 z.1.1 * chi s 0 z.1.2 * (chi s 0 z.2.1 * chi s 0 z.2.2)) (s ^ 2 / 2)
  generalize (fun z : R4 => chi s 0 z.1.1 * chi s 0 z.1.2 * (chi s 0 z.2.1 * chi s 0 z.2.2)) = Φ at G
  --> Φ : R4 → ℝ;  G : Gap2 … … Φ (s ^ 2 / 2)
  refine fun q hq => (minmax p 0 (by norm_num) (fun f => ⟪L Φ, L fun u => f (hopf u)⟫) (fun f g h k a b => ?_)
    (fun f h z => le_add_of_le_of_nonneg ?_ real_inner_self_nonneg) hφ n rfl q hq).trans (by simp)
  --> q : ↥(HS Space) × ↥(HS Space) × ↥(HS Space);  hq : q ∈ gr ax hyV d;  f g : Space → ℝ;  h : Test f
  --> k : Test g;  a b : ℝ
  --> ⊢ ⟪L Φ, L fun u => (fun x => a * f x + b * g x) (hopf u)⟫ = a * ⟪L Φ, L fun u => f (hopf u)⟫ + b * ⟪L Φ, L fun u => g (hopf u)⟫
  · simp only [L_lin (hopf_test h).sq (hopf_test k).sq, inner_add_right, real_inner_smul_right]
  --> q : ↥(HS Space) × ↥(HS Space) × ↥(HS Space);  hq : q ∈ gr ax hyV d;  f : Space → ℝ;  h : Test f
  --> z : ⟪L Φ, L fun u => f (hopf u)⟫ = 0  ⊢ 3 / 8 * ∫ (x : Space), f x * f x ≤ form ax hyV f
  have t := hopf_test h
  --> t : Test fun u => f (hopf u)
  have A := G.two _ t
  --> A : s ^ 2 / 2 * ((∫ (x : (ℝ × ℝ) × ℝ × ℝ), (3 / 2 * f (hopf x) + 1 / 2 * f (hopf (-x))) * f (hopf x)) - 2 * (∫ (x : (ℝ × ℝ) × ℝ × ℝ), Φ x * f (hopf x)) ^ 2) ≤ form (Sum.elim (fun k => (Sum.elim (fun k => (1, 0)) (fun k => (0, 1)) k, 0)) fun k => (0, Sum.elim (fun k => (1, 0)) (fun k => (0, 1)) k)) (fun z => oscV s 1 z.1.1 + oscV s 1 z.1.2 + (oscV s 1 z.2.1 + oscV s 1 z.2.2)) fun u => f (hopf u)
  have ev (u) : 3 / 2 * f (hopf u) + 1 / 2 * f (hopf (-u)) = 2 * f (hopf u) := by simp [hopf, n2]; ring
  simp only [ev, mul_assoc 2 (f _), integral_const_mul] at A
  --> A : s ^ 2 / 2 * ((2 * ∫ (a : (ℝ × ℝ) × ℝ × ℝ), f (hopf a) * f (hopf a)) - …) ≤ …
  rw [inner_L G.sq t.sq] at z
  --> z : ∫ (x : (ℝ × ℝ) × ℝ × ℝ), Φ x * f (hopf x) = 0
  rw [z, zero_pow two_ne_zero, mul_zero, sub_zero, ← mul_assoc] at A
  --> A : s ^ 2 / 2 * 2 * … ≤ …
  rw [← sub_nonneg, ← integral_const_mul, form, ← integral_sub (G.pot.dens t _) ((sq_mul t.sq t.sq).const_mul _)] at A
  --> A : 0 ≤ ∫ (a : (ℝ × ℝ) × ℝ × ℝ), dens … … (fun u => f (hopf u)) a - s ^ 2 / 2 * 2 * (f (hopf a) * f (hopf a))
  rw [← sub_nonneg, ← integral_const_mul, form, ← integral_sub (p.dens h _) ((sq_mul h.sq h.sq).const_mul _),
    ← mul_nonneg_iff_of_pos_left Real.pi_pos, ← integral_const_mul]
  --> ⊢ 0 ≤ ∫ (a : Space), Real.pi * (dens ax hyV f a - 3 / 8 * (f a * f a))
  have c := h.1.continuous; have c' (w) := (h.dv w).1.continuous
  --> c : Continuous f;  c' : ∀ (w : Space), Continuous (dv w f)
  refine A.trans_eq (Eq.trans ?_ ((hopf_int (fun x => 2 * ‖x‖ * ∑ k, dv (ax k) f x ^ 2 + (1 / 2 * ‖x‖ - 4) * f x ^ 2) (by fun_prop)).trans ?_))
  --> ⊢ ∫ (a : (ℝ × ℝ) × ℝ × ℝ), dens (Sum.elim (fun k => (Sum.elim (fun k => (1, 0)) (fun k => (0, 1)) k, 0)) fun k => (0, Sum.elim (fun k => (1, 0)) (fun k => (0, 1)) k)) (fun z => oscV s 1 z.1.1 + oscV s 1 z.1.2 + (oscV s 1 z.2.1 + oscV s 1 z.2.2)) (fun u => f (hopf u)) a - s ^ 2 / 2 * 2 * (f (hopf a) * f (hopf a)) = ∫ (u : R4), 2 * ‖hopf u‖ * ∑ k, dv (ax k) f (hopf u) ^ 2 + (1 / 2 * ‖hopf u‖ - 4) * f (hopf u) ^ 2
  · congr 1; ext u
    --> u : (ℝ × ℝ) × ℝ × ℝ
    --> ⊢ dens … … (fun u => f (hopf u)) u - s ^ 2 / 2 * 2 * (f (hopf u) * f (hopf u)) = …
    simp [dens, hopf_dv h, oscV, norm_hopf, n2, Fin.sum_univ_three, show s ^ 4 = (s ^ 2) ^ 2 by ring, s2]; ring
  --> ⊢ ∫ (x : Space), Real.pi / 4 / ‖x‖ * (2 * ‖x‖ * ∑ k, dv (ax k) f x ^ 2 + (1 / 2 * ‖x‖ - 4) * f x ^ 2) = …
  · refine integral_congr_ae ((Measure.ae_ne volume 0).mono fun x hx => ?_)
    --> x : Space;  hx : x ≠ 0  ⊢ (fun x => …) x = (fun a => …) x
    have := norm_ne_zero_iff.2 hx
    --> this : ‖x‖ ≠ 0
    simp only [dens, hyV, Fin.sum_univ_three]; field_simp; /-> ⊢ (‖x‖ * 2 ^ 2 * (dv (ax 0) f x ^ 2 + dv (ax 1) f x ^ 2 + dv (ax 2) f x ^ 2) + (‖x‖ - 4 * 2) * f x ^ 2) * 8 = 4 * ((‖x‖ * (dv (ax 0) f x ^ 2 + dv (ax 1) f x ^ 2 + dv (ax 2) f x ^ 2) + f x ^ 2 * (‖x‖ - 2)) * 8 - ‖x‖ * 2 * f x ^ 2 * 3) -/ ring
end Cav
end

/-! # The primitive orbitals z^a exp(-c r): their integrals, and that they lie in the domain -/
noncomputable section
namespace Cav
open Filter Topology Finset
open scoped RealInnerProductSpace
def mon (a b : ℕ) (c : ℝ) (x : Space) : ℝ := x 2 ^ a * ‖x‖⁻¹ ^ b * Real.exp (-(c * ‖x‖))
def area : ℝ := 3 * volume.real (Metric.ball (0 : Space) 1)
lemma area_pos : 0 < area := mul_pos three_pos (ENNReal.toReal_pos (Metric.measure_ball_pos _ _ one_pos).ne' measure_ball_lt_top.ne)
def mint (a b : ℕ) (c : ℝ) : ℝ := if a % 2 = 0 then ((a + 2 - b).factorial : ℝ) / ((a + 1 : ℕ) * c ^ (a + 3 - b)) else 0
lemma mon_radial (a : ℕ) : ∃ K : ℝ, (a = 0 → K = 1) ∧ ∀ b ≤ 2, ∀ c > 0, ∫ x, mon a b c x = K * area * ((a + 2 - b).factorial / c ^ (a + 3 - b)) := by
  have P (a : ℕ) (h : ℝ → ℝ) : ∫ x : Space, (‖x‖⁻¹ * x 2) ^ a * h ‖x‖ =
      (∫ θ, θ.1 2 ^ a ∂(volume : Measure Space).toSphere) * ∫ r, h r ∂Measure.volumeIoiPow (Module.finrank ℝ Space - 1) := by
    rw [← integral_prod_mul, ← (Measure.measurePreserving_homeomorphUnitSphereProd volume).integral_comp (Homeomorph.measurableEmbedding _)]
    --> ⊢ … = ∫ (x : ↑{0}ᶜ), (↑((homeomorphUnitSphereProd Space) x).1).ofLp 2 ^ a * h ↑((homeomorphUnitSphereProd Space) x).2 ∂Measure.comap Subtype.val volume
    conv_lhs => rw [← restrict_compl_singleton (μ := volume) (0 : Space), ← integral_subtype_comap (measurableSet_singleton _).compl]
    --> ⊢ ∫ (x : ↑{0}ᶜ), (‖↑x‖⁻¹ * (↑x).ofLp 2) ^ a * h ‖↑x‖ ∂Measure.comap Subtype.val volume = …
    simp
  obtain ⟨K, K0, hK⟩ : ∃ K : ℝ, (a = 0 → K = 1) ∧ ∀ h : ℝ → ℝ, ∫ x : Space, (‖x‖⁻¹ * x 2) ^ a * h ‖x‖ = K * ∫ x : Space, h ‖x‖ := by
    have e : ∫ θ, θ.1 2 ^ 0 ∂(volume : Measure Space).toSphere = area := by simp [area]
    refine ⟨(∫ θ, θ.1 2 ^ a ∂(volume : Measure Space).toSphere) / area, fun h => by rw [h, e, div_self area_pos.ne'], fun h => ?_⟩
    --> h : ℝ → ℝ
    --> ⊢ … = (∫ (θ : ↑(Metric.sphere 0 1)), (↑θ).ofLp 2 ^ a ∂volume.toSphere) / area * ∫ (x : Space), h ‖x‖
    have := P 0 h; rw [e] at this; simp only [pow_zero, one_mul] at this
    --> this : ∫ (x : Space), h ‖x‖ = area * ∫ (r : ↑(Set.Ioi 0)), h ↑r ∂Measure.volumeIoiPow (Module.finrank ℝ Space - 1)
    rw [P, this]; /-> ⊢ … * ∫ (r : ↑(Set.Ioi 0)), h ↑r ∂Measure.volumeIoiPow (Module.finrank ℝ Space - 1) = (∫ (θ : ↑(Metric.sphere 0 1)), (↑θ).ofLp 2 ^ a ∂volume.toSphere) / area * (area * ∫ (r : ↑(Set.Ioi 0)), h ↑r ∂Measure.volumeIoiPow (Module.finrank ℝ Space - 1)) -/ field_simp [area_pos.ne']
  refine ⟨K, K0, fun b hb c hc => ?_⟩
  --> b : ℕ;  hb : b ≤ 2;  c : ℝ;  hc : c > 0
  obtain ⟨n, hn⟩ : ∃ n, a + 2 = n + b := ⟨a + 2 - b, by omega⟩
  rw [show a + 2 - b = n by omega, show a + 3 - b = n + 1 by omega]
  --> ⊢ ∫ (x : Space), mon a b c x = K * area * (↑n.factorial / c ^ (n + 1))
  refine Eq.trans ?_ ((hK fun r => r ^ a * r⁻¹ ^ b * Real.exp (-(c * r))).trans ?_)
  --> ⊢ ∫ (x : Space), mon a b c x = ∫ (x : Space), (‖x‖⁻¹ * x.ofLp 2) ^ a * (‖x‖ ^ a * ‖x‖⁻¹ ^ b * Real.exp (-(c * ‖x‖)))
  · refine integral_congr_ae ((Measure.ae_ne volume 0).mono fun x hx => ?_)
    --> x : Space;  hx : x ≠ 0
    --> ⊢ mon a b c x = (fun x => (‖x‖⁻¹ * x.ofLp 2) ^ a * (‖x‖ ^ a * ‖x‖⁻¹ ^ b * Real.exp (-(c * ‖x‖)))) x
    have := norm_ne_zero_iff.2 hx
    --> this : ‖x‖ ≠ 0
    simp only [mon, mul_pow, inv_pow]; /-> ⊢ x.ofLp 2 ^ a * (‖x‖ ^ b)⁻¹ * Real.exp (-(c * ‖x‖)) = (‖x‖ ^ a)⁻¹ * x.ofLp 2 ^ a * (‖x‖ ^ a * (‖x‖ ^ b)⁻¹ * Real.exp (-(c * ‖x‖))) -/ field_simp
  --> ⊢ K * ∫ (x : Space), ‖x‖ ^ a * ‖x‖⁻¹ ^ b * Real.exp (-(c * ‖x‖)) = K * area * (↑n.factorial / c ^ (n + 1))
  · have := Real.integral_rpow_mul_exp_neg_mul_Ioi (a := n + 1) (by positivity) hc
    --> this : ∫ (t : ℝ) in Set.Ioi 0, t ^ (↑n + 1 - 1) * Real.exp (-(c * t)) = (1 / c) ^ (↑n + 1) * Real.Gamma (↑n + 1)
    rw [Real.Gamma_nat_eq_factorial, add_sub_cancel_right, ← Nat.cast_succ] at this
    --> this : ∫ (t : ℝ) in Set.Ioi 0, t ^ ↑n * Real.exp (-(c * t)) = (1 / c) ^ ↑n.succ * ↑n.factorial
    simp only [Real.rpow_natCast] at this
    --> this : ∫ (t : ℝ) in Set.Ioi 0, t ^ n * Real.exp (-(c * t)) = (1 / c) ^ n.succ * ↑n.factorial
    rw [integral_fun_norm_addHaar volume fun r => r ^ a * r⁻¹ ^ b * Real.exp (-(c * r)),
      setIntegral_congr_fun measurableSet_Ioi (g := fun r => r ^ n * Real.exp (-(c * r))), this]
    --> ⊢ K * Module.finrank ℝ Space • volume.real (Metric.ball 0 1) • ((1 / c) ^ n.succ * ↑n.factorial) = …
    · simp [area]; /-> ⊢ K * (3 * (volume.real (Metric.ball 0 1) * ((c ^ (n + 1))⁻¹ * ↑n.factorial))) = K * (3 * volume.real (Metric.ball 0 1)) * (↑n.factorial / c ^ (n + 1)) -/ ring
    --> ⊢ Set.EqOn (fun y => y ^ (Module.finrank ℝ Space - 1) • (y ^ a * y⁻¹ ^ b * Real.exp (-(c * y)))) (fun r => r ^ n * Real.exp (-(c * r))) (Set.Ioi 0)
    · intro r (hr : 0 < r)
      --> r : ℝ;  hr : 0 < r
      --> ⊢ (fun y => y ^ (Module.finrank ℝ Space - 1) • (y ^ a * y⁻¹ ^ b * Real.exp (-(c * y)))) r = (fun r => r ^ n * Real.exp (-(c * r))) r
      have : r ^ n = r ^ (a + 2) / r ^ b := by rw [hn, pow_add]; /-> ⊢ r ^ n = r ^ n * r ^ b / r ^ b -/ field_simp
      simp [this]; /-> ⊢ r ^ 2 * (r ^ a * (r ^ b)⁻¹ * Real.exp (-(c * r))) = r ^ (a + 2) / r ^ b * Real.exp (-(c * r)) -/ ring
lemma dz_mon (a : ℕ) (x : Space) : HasLineDerivAt ℝ (mon (a + 1) 0 1) ((a + 1) * mon a 0 1 x - mon (a + 2) 1 1 x) x (ax 2) := by
  unfold HasLineDerivAt
  --> ⊢ HasDerivAt (fun t => mon (a + 1) 0 1 (x + t • ax 2)) ((↑a + 1) * mon a 0 1 x - mon (a + 2) 1 1 x) 0
  by_cases hx : x = 0
  --> hx : x = 0
  · subst hx
    --> ⊢ HasDerivAt (fun t => mon (a + 1) 0 1 (0 + t • ax 2)) ((↑a + 1) * mon a 0 1 0 - mon (a + 2) 1 1 0) 0
    rw [hasDerivAt_iff_tendsto_slope_zero]
    --> ⊢ Tendsto (fun t => t⁻¹ • (mon (a + 1) 0 1 (0 + (0 + t) • ax 2) - mon (a + 1) 0 1 (0 + 0 • ax 2))) (𝓝[≠] 0) (𝓝 …)
    have : Continuous fun t : ℝ => t ^ a * Real.exp (-‖t • ax 2‖) := by fun_prop
    refine ((this.tendsto' 0 _ (by cases a <;> simp [mon])).mono_left nhdsWithin_le_nhds).congr' (eventually_nhdsWithin_of_forall fun t (ht : t ≠ 0) => ?_)
    --> t : ℝ;  ht : t ≠ 0  ⊢ t ^ a * Real.exp (-‖t • ax 2‖) = … t
    simp [mon, ax]; field_simp; /-> ⊢ t ^ a * t = t ^ (a + 1) -/ ring
  --> hx : ¬x = 0
  · have hx := norm_ne_zero_iff.2 hx
    --> hx : ‖x‖ ≠ 0
    have l := ((hasDerivAt_id (0 : ℝ)).smul_const (ax 2)).const_add x
    --> l : HasDerivAt (fun x_1 => x + id x_1 • ax 2) (1 • ax 2) 0
    have n := l.norm_sq.sqrt (by simpa using hx)
    --> n : HasDerivAt (fun y => √(‖x + id y • ax 2‖ ^ 2)) (2 * ⟪x + id 0 • ax 2, 1 • ax 2⟫ / (2 * √(‖x + id 0 • ax 2‖ ^ 2))) 0
    simp only [Real.sqrt_sq (norm_nonneg _)] at n
    --> n : HasDerivAt (fun y => ‖x + id y • ax 2‖) (2 * ⟪x + id 0 • ax 2, 1 • ax 2⟫ / (2 * ‖x + id 0 • ax 2‖)) 0
    refine (((((hasDerivAt_id (0 : ℝ)).const_add (x 2)).pow (a + 1)).mul n.neg.exp).congr_deriv ?_).congr_of_eventuallyEq (.of_forall fun t => ?_)
    --> ⊢ ↑(a + 1) * (x.ofLp 2 + id 0) ^ (a + 1 - 1) * 1 * Real.exp ((-fun y => ‖x + id y • ax 2‖) 0) + ((fun x_1 => x.ofLp 2 + id x_1) ^ (a + 1)) 0 * (Real.exp ((-fun y => ‖x + id y • ax 2‖) 0) * -(2 * ⟪x + id 0 • ax 2, 1 • ax 2⟫ / (2 * ‖x + id 0 • ax 2‖))) = (↑a + 1) * mon a 0 1 x - mon (a + 2) 1 1 x
    · simp [mon, ax, EuclideanSpace.inner_single_right]; /-> ⊢ (↑a + 1) * x.ofLp 2 ^ a * Real.exp (-‖x‖) + -(x.ofLp 2 ^ (a + 1) * (Real.exp (-‖x‖) * (2 * x.ofLp 2 / (2 * ‖x‖)))) = (↑a + 1) * (x.ofLp 2 ^ a * Real.exp (-‖x‖)) - x.ofLp 2 ^ (a + 2) * ‖x‖⁻¹ * Real.exp (-‖x‖) -/ ring
    --> t : ℝ
    --> ⊢ … t = ((fun x_1 => x.ofLp 2 + id x_1) ^ (a + 1) * fun x_1 => Real.exp ((-fun y => ‖x + id y • ax 2‖) x_1)) t
    · simp [mon, ax]
lemma mon_int (a : ℕ) : ∀ b ≤ 2, ∀ c > 0, ∫ x, mon a b c x = area * mint a b c := by
  have A := area_pos
  --> A : 0 < area
  induction a using Nat.strong_induction_on with | _ a ih =>
  --> ih : ∀ m < a, ∀ b ≤ 2, ∀ c > 0, ∫ (x : Space), mon m b c x = area * mint m b c
  intro b hb c hc
  --> b : ℕ;  hb : b ≤ 2;  c : ℝ;  hc : c > 0
  unfold mint; split_ifs with h
  --> h : a % 2 = 0
  --> ⊢ ∫ (x : Space), mon a b c x = area * (↑(a + 2 - b).factorial / (↑(a + 1) * c ^ (a + 3 - b)))
  · obtain ⟨K, K0, hK⟩ := mon_radial a
    --> K : ℝ;  K0 : a = 0 → K = 1
    --> hK : ∀ b ≤ 2, ∀ c > 0, ∫ (x : Space), mon a b c x = K * area * (↑(a + 2 - b).factorial / c ^ (a + 3 - b))
    suffices K = 1 / (a + 1 : ℕ) by rw [hK b hb c hc, this]; /-> this : K = 1 / ↑(a + 1)  ⊢ 1 / ↑(a + 1) * area * (↑(a + 2 - b).factorial / c ^ (a + 3 - b)) = … -/ field_simp
    match a with
    --> ih : ∀ m < 0, ∀ b ≤ 2, ∀ c > 0, ∫ (x : Space), mon m b c x = area * mint m b c;  h : 0 % 2 = 0
    --> K0 : 0 = 0 → K = 1
    --> hK : ∀ b ≤ 2, ∀ c > 0, ∫ (x : Space), mon 0 b c x = K * area * (↑(0 + 2 - b).factorial / c ^ (0 + 3 - b))
    --> ⊢ K = 1 / ↑(0 + 1)
    | 0 => simpa using K0 rfl
    | a + 2 =>
      --> ih : ∀ m < a + 2, ∀ b ≤ 2, ∀ c > 0, ∫ (x : Space), mon m b c x = area * mint m b c
      --> h : (a + 2) % 2 = 0;  K0 : a + 2 = 0 → K = 1
      --> hK : ∀ b ≤ 2, ∀ c > 0, ∫ (x : Space), mon (a + 2) b c x = K * area * (↑(a + 2 + 2 - b).factorial / c ^ (a + 2 + 3 - b))
      --> ⊢ K = 1 / ↑(a + 2 + 1)
      have h : a % 2 = 0 := by omega
      have e1 := ih a (by omega) 0 (by omega) 1 one_pos
      --> e1 : ∫ (x : Space), mon a 0 1 x = area * mint a 0 1
      have i1 (c) (hc : c > 0) : Integrable (mon a 0 c) := .of_integral_ne_zero (by rw [ih a (by omega) 0 (by omega) c hc, mint, if_pos h]; /-> hc✝ : c✝ > 0  ⊢ area * (↑(a + 2 - 0).factorial / (↑(a + 1) * c ^ (a + 3 - 0))) ≠ 0 -/ positivity)
      have z (x : Space) : ‖x 2‖ ≤ ‖x‖ := PiLp.norm_apply_le x 2
      have i2 : Integrable (mon (a + 2) 1 1) := by
        refine ((i1 (1 / 2) (by norm_num)).bdd_mul (f := fun x => x 2 / ‖x‖ * (x 2 / Real.exp (‖x‖ / 2))) (c := 1 * 2) (Measurable.aestronglyMeasurable (by fun_prop))
          (.of_forall fun x => ?_)).congr (.of_forall fun x => ?_)
        --> x : Space  ⊢ ‖x.ofLp 2 / ‖x‖ * (x.ofLp 2 / Real.exp (‖x‖ / 2))‖ ≤ 1 * 2
        · rw [norm_mul, norm_div, norm_div, norm_norm, Real.norm_of_nonneg (Real.exp_pos _).le]; gcongr
          --> ⊢ ‖x.ofLp 2‖ / ‖x‖ ≤ 1
          · exact div_le_one_of_le₀ (z x) (norm_nonneg _)
          --> ⊢ ‖x.ofLp 2‖ / Real.exp (‖x‖ / 2) ≤ 2
          · rw [div_le_iff₀ (Real.exp_pos _)]; /-> ⊢ ‖x.ofLp 2‖ ≤ 2 * Real.exp (‖x‖ / 2) -/ linarith [z x, Real.add_one_le_exp (‖x‖ / 2)]
        --> x : Space
        --> ⊢ (fun x => x.ofLp 2 / ‖x‖ * (x.ofLp 2 / Real.exp (‖x‖ / 2)) * mon a 0 (1 / 2) x) x = mon (a + 2) 1 1 x
        · simp only [mon]; rw [show -(1 * ‖x‖) = -(1 / 2 * ‖x‖) - ‖x‖ / 2 by ring, Real.exp_sub]; /-> ⊢ … * (x.ofLp 2 ^ a * ‖x‖⁻¹ ^ 0 * Real.exp (-(1 / 2 * ‖x‖))) = x.ofLp 2 ^ (a + 2) * ‖x‖⁻¹ ^ 1 * (Real.exp (-(1 / 2 * ‖x‖)) / Real.exp (‖x‖ / 2)) -/ ring
      have i3 : Integrable (mon (a + 1) 0 1) := by
        refine ((i1 (1 / 2) (by norm_num)).bdd_mul (f := fun x => x 2 / Real.exp (‖x‖ / 2)) (c := 2) (Measurable.aestronglyMeasurable (by fun_prop))
          (.of_forall fun x => ?_)).congr (.of_forall fun x => ?_)
        --> x : Space  ⊢ ‖x.ofLp 2 / Real.exp (‖x‖ / 2)‖ ≤ 2
        · rw [norm_div, Real.norm_of_nonneg (Real.exp_pos _).le, div_le_iff₀ (Real.exp_pos _)]; linarith [z x, Real.add_one_le_exp (‖x‖ / 2)]
        --> x : Space  ⊢ (fun x => x.ofLp 2 / Real.exp (‖x‖ / 2) * mon a 0 (1 / 2) x) x = mon (a + 1) 0 1 x
        · simp only [mon]; rw [show -(1 * ‖x‖) = -(1 / 2 * ‖x‖) - ‖x‖ / 2 by ring, Real.exp_sub]; /-> ⊢ x.ofLp 2 / Real.exp (‖x‖ / 2) * (x.ofLp 2 ^ a * ‖x‖⁻¹ ^ 0 * Real.exp (-(1 / 2 * ‖x‖))) = x.ofLp 2 ^ (a + 1) * ‖x‖⁻¹ ^ 0 * (Real.exp (-(1 / 2 * ‖x‖)) / Real.exp (‖x‖ / 2)) -/ ring
      have i4 := (i1 1 one_pos).const_mul (a + 1 : ℝ)
      --> i4 : Integrable (fun x => (↑a + 1) * mon a 0 1 x) volume
      have := integral_bilinear_hasLineDerivAt_right_eq_neg_left_of_integrable (μ := volume) (B := ContinuousLinearMap.mul ℝ ℝ) (f := fun _ => 1) (f' := fun _ => 0)
        (by simp) (by simp only [ContinuousLinearMap.mul_apply', one_mul]; exact i4.sub i2) (by simpa using i3) (fun x _ => by exact hasDerivAt_const (0 : ℝ) (1 : ℝ)) fun x _ => dz_mon a x
      --> this : ∫ (x : Space), ((ContinuousLinearMap.mul ℝ ℝ) 1) ((↑a + 1) * mon a 0 1 x - mon (a + 2) 1 1 x) = -∫ (x : Space), ((ContinuousLinearMap.mul ℝ ℝ) 0) (mon (a + 1) 0 1 x)
      simp only [ContinuousLinearMap.mul_apply', one_mul, zero_mul, integral_zero] at this
      --> this : ∫ (x : Space), (↑a + 1) * mon a 0 1 x - mon (a + 2) 1 1 x = -0
      rw [integral_sub i4 i2, integral_const_mul, e1, hK 1 (by omega) 1 one_pos, mint, if_pos h, show a + 2 + 2 - 1 = (a + 2) + 1 by omega, Nat.factorial_succ (a + 2)] at this
      --> this : (↑a + 1) * (area * (↑(a + 2 - 0).factorial / (↑(a + 1) * 1 ^ (a + 3 - 0)))) - K * area * (↑((a + 2 + 1) * (a + 2).factorial) / 1 ^ (a + 2 + 3 - 1)) = -0
      simp only [one_pow, Nat.sub_zero, neg_zero, sub_eq_zero] at this; push_cast at this ⊢; field_simp at this ⊢; /-> this : 1 = K * (↑a + 2 + 1)  ⊢ K * (↑a + 2 + 1) = 1 -/ linarith
  --> h : ¬a % 2 = 0  ⊢ ∫ (x : Space), mon a b c x = area * 0
  · have := integral_neg_eq_self (mon a b c) volume
    --> this : ∫ (x : Space), mon a b c (-x) = ∫ (x : Space), mon a b c x
    have e (x) : mon a b c (-x) = -mon a b c x := by simp [mon, (Nat.odd_iff.2 (by omega : a % 2 = 1)).neg_pow]
    simp only [e, integral_neg] at this; /-> this : -∫ (a_1 : Space), mon a b c a_1 = ∫ (a_1 : Space), mon a b c a_1 -/ linarith
lemma mon_mul (a b c a' b' c' x) : mon a b c x * mon a' b' c' x = mon (a + a') (b + b') (c + c') x := by
  simp only [mon, add_mul, neg_add, Real.exp_add]; /-> ⊢ x.ofLp 2 ^ a * ‖x‖⁻¹ ^ b * Real.exp (-(c * ‖x‖)) * (x.ofLp 2 ^ a' * ‖x‖⁻¹ ^ b' * Real.exp (-(c' * ‖x‖))) = x.ofLp 2 ^ (a + a') * ‖x‖⁻¹ ^ (b + b') * (Real.exp (-(c * ‖x‖)) * Real.exp (-(c' * ‖x‖))) -/ ring
lemma mon_sq (a : ℕ) {b c} (hb : b ≤ 1) (hc : 0 < c) : Sq (mon a b c) := by
  refine (memLp_two_iff_integrable_sq (Measurable.aestronglyMeasurable (by unfold mon; fun_prop))).2 (.of_integral_ne_zero ?_)
  --> ⊢ ∫ (a_1 : Space), mon a b c a_1 ^ 2 ≠ 0
  have := area_pos
  --> this : 0 < area
  simp only [pow_two, mon_mul]; rw [mon_int _ _ (by omega) _ (by positivity), mint, if_pos (by omega)]; /-> ⊢ area * (↑(a + a + 2 - (b + b)).factorial / (↑(a + a + 1) * (c + c) ^ (a + a + 3 - (b + b)))) ≠ 0 -/ positivity
lemma inv_pot : Pot fun x : Space => ‖x‖⁻¹ := by
  have p : Pot (mon 0 1 1) := ⟨by unfold mon; fun_prop, fun _ _ => ⟨_, mon_sq 0 le_rfl one_pos, fun _ _ => le_rfl⟩⟩
  convert p.mul (g := fun x => Real.exp ‖x‖) (by fun_prop) _ (by fun_prop) fun _ => le_rfl using 2
  --> x✝ : Space  ⊢ ‖x✝‖⁻¹ = Real.exp ‖x✝‖ * mon 0 1 1 x✝
  simp [mon, Real.exp_neg]; /-> ⊢ ‖x✝‖⁻¹ = Real.exp ‖x✝‖ * (‖x✝‖⁻¹ * (Real.exp ‖x✝‖)⁻¹) -/ field_simp
lemma hyV_pot : Pot hyV := by convert (pot_cont (continuous_const (y := 1 / 2))).add (inv_pot.smul (-1)) using 2; rw [hyV]; /-> x✝ : Space  ⊢ 1 / 2 - ‖x✝‖⁻¹ = 1 / 2 + -1 * ‖x✝‖⁻¹ -/ ring

lemma Lim.congr' {F G : ℕ → Space → ℝ} {f g} (a : Lim F f) (h : ∀ n x, G n x = F n x) (h' : ∀ᵐ x, g x = f x) : Lim G g := by
  obtain ⟨a1, p, a2, a3⟩ := a
  --> a1 : ∀ (n : ℕ), AEStronglyMeasurable (F n) volume;  p : Space → ℝ;  a2 : Sq p
  --> a3 : ∀ᵐ (x : Space), (∀ (n : ℕ), |F n x| ≤ p x) ∧ Tendsto (fun x_1 => F x_1 x) atTop (𝓝 (f x))
  rw [funext₂ h]; refine ⟨a1, p, a2, ?_⟩; filter_upwards [a3, h'] with x a b; /-> x : Space;  a : (∀ (n : ℕ), |F n x| ≤ p x) ∧ Tendsto (fun x_1 => F x_1 x) atTop (𝓝 (f x));  b : g x = f x  ⊢ (∀ (n : ℕ), |F n x| ≤ p x) ∧ Tendsto (fun x_1 => F x_1 x) atTop (𝓝 (g x)) -/ rwa [b]
def rad (n : ℕ) (x : Space) : ℝ := √(‖x‖ ^ 2 + eps n)
lemma rad_pos (n x) : 0 < rad n x := by have := eps_pos n; unfold rad; positivity
lemma rad_ge (n x) : ‖x‖ ≤ rad n x := Real.le_sqrt_of_sq_le (by linarith [eps_pos n])
lemma rad_sm (n) : Sm (rad n) := ((contDiff_norm_sq ℝ).add contDiff_const).sqrt fun x => by have := eps_pos n; positivity
lemma rad_lim (x) : Tendsto (rad · x) atTop (𝓝 ‖x‖) := by
  have := (eps_lim.const_add (‖x‖ ^ 2)).sqrt
  rwa [add_zero, Real.sqrt_sq (norm_nonneg x)] at this
lemma rad_has (n x k) : HasDerivAt (fun t : ℝ => rad n (x + t • ax k)) (x k * (rad n x)⁻¹) 0 := by
  have := eps_pos n
  --> this : 0 < eps n
  refine (((((hasDerivAt_id (0 : ℝ)).smul_const (ax k)).const_add x).norm_sq.add_const (eps n)).sqrt (by positivity)).congr_deriv ?_
  --> ⊢ 2 * ⟪x + id 0 • ax k, 1 • ax k⟫ / (2 * √(‖x + id 0 • ax k‖ ^ 2 + eps n)) = x.ofLp k * (rad n x)⁻¹
  simp [ax, EuclideanSpace.inner_single_right, rad]; /-> ⊢ 2 * x.ofLp k / (2 * √(‖x‖ ^ 2 + eps n)) = x.ofLp k * (√(‖x‖ ^ 2 + eps n))⁻¹ -/ ring
lemma co_has (x : Space) (k j) : HasDerivAt (fun t : ℝ => (x + t • ax k) j) (if j = k then 1 else 0) 0 :=
  ((hasDerivAt_mul_const (ax k j)).const_add (x j)).congr_deriv (by simp [ax])
def Mon (a b : ℕ) (c : ℝ) : HS Space := (√area)⁻¹ • L (mon a b c)
lemma Mon_inner {a b c a' b' c'} (hb : b ≤ 1) (hb' : b' ≤ 1) (hc : 0 < c) (hc' : 0 < c') :
    ⟪Mon a b c, Mon a' b' c'⟫ = mint (a + a') (b + b') (c + c') := by
  have := area_pos
  --> this : 0 < area
  simp only [Mon, real_inner_smul_left, real_inner_smul_right, inner_L (mon_sq a hb hc) (mon_sq a' hb' hc'), mon_mul]
  --> ⊢ (√area)⁻¹ * ((√area)⁻¹ * ∫ (x : Space), mon (a + a') (b + b') (c + c') x) = mint (a + a') (b + b') (c + c')
  rw [mon_int _ _ (by omega) _ (by positivity), ← mul_assoc, ← mul_inv, Real.mul_self_sqrt this.le, inv_mul_cancel_left₀ this.ne']
def prim (a : ℕ) (c : ℝ) : HS Space × HS Space × HS Space := (Mon a 0 c, (a : ℝ) • Mon (a - 1) 0 c + (-c) • Mon (a + 1) 1 c,
  ((1 - c * c) / 2) • Mon a 0 c + (c * (a + 1 : ℕ) - 1) • Mon a 1 c + (-(a * (a - 1) : ℕ) / 2 : ℝ) • Mon (a - 2) 0 c)
lemma prim_mem (a : ℕ) {c : ℝ} (hc : 0 < c) : prim a c ∈ gr ax hyV (ax 2) := by
  let P (a b n : ℕ) (x : Space) := x 2 ^ a * (rad n x)⁻¹ ^ b * Real.exp (-(c * rad n x))
  let U (k : Fin 3) (n : ℕ) (x : Space) := x k * (rad n x)⁻¹
  have co (k : Fin 3) : Sm fun x : Space => x k := (EuclideanSpace.proj (𝕜 := ℝ) k).contDiff
  have si (n) : Sm fun x => (rad n x)⁻¹ := (rad_sm n).inv fun x => (rad_pos n x).ne'
  have sP (a b n) : Sm (P a b n) := (((co 2).pow a).mul ((si n).pow b)).mul (contDiff_const.mul (rad_sm n)).neg.exp
  have sU (k n) : Sm (U k n) := (co k).mul (si n)
  have lP (a b) (hb : b ≤ 1) : Lim (P a b) (mon a b c) := by
    refine ⟨fun n => (sP a b n).continuous.aestronglyMeasurable, _, (mon_sq a hb hc).abs, (Measure.ae_ne volume 0).mono fun x hx => ⟨fun n => ?_, ?_⟩⟩
    --> x : Space;  hx : x ≠ 0;  n : ℕ  ⊢ |P a b n x| ≤ |mon a b c| x
    · have := norm_pos_iff.2 hx; have := rad_ge n x; have := rad_pos n x
      --> this✝¹ : 0 < ‖x‖;  this✝ : ‖x‖ ≤ rad n x;  this : 0 < rad n x
      simp only [P, Pi.abs_apply, mon, abs_mul, abs_pow, abs_inv, abs_norm, abs_of_pos (rad_pos n x), Real.abs_exp]; /-> ⊢ |x.ofLp 2| ^ a * (rad n x)⁻¹ ^ b * Real.exp (-(c * rad n x)) ≤ |x.ofLp 2| ^ a * ‖x‖⁻¹ ^ b * Real.exp (-(c * ‖x‖)) -/ gcongr
    --> x : Space;  hx : x ≠ 0  ⊢ Tendsto (fun x_1 => P a b x_1 x) atTop (𝓝 (mon a b c x))
    · exact ((((rad_lim x).inv₀ (norm_ne_zero_iff.2 hx)).pow b).const_mul _).mul ((rad_lim x).const_mul c).neg.rexp
  have lU (k) : Bd (U k) fun x => x k * ‖x‖⁻¹ := by
    refine ⟨fun n => (sU k n).continuous.aestronglyMeasurable, 1, (Measure.ae_ne volume 0).mono fun x hx => ⟨fun n => ?_, ?_⟩⟩
    --> x : Space;  hx : x ≠ 0;  n : ℕ  ⊢ |U k n x| ≤ 1
    · simp only [U, abs_mul, abs_inv, abs_of_pos (rad_pos n x)]
      --> ⊢ |x.ofLp k| * (rad n x)⁻¹ ≤ 1
      exact mul_inv_le_one_of_le₀ ((PiLp.norm_apply_le x k).trans (rad_ge n x)) (rad_pos n x).le
    --> x : Space;  hx : x ≠ 0  ⊢ Tendsto (fun x_1 => U k x_1 x) atTop (𝓝 ((fun x => x.ofLp k * ‖x‖⁻¹) x))
    · exact ((rad_lim x).inv₀ (norm_ne_zero_iff.2 hx)).const_mul _
  have dP (a n k) : dv (ax k) (P a 0 n) = fun x => (if 2 = k then 1 else 0) * a * P (a - 1) 0 n x + -c * (U k n x * P a 0 n x) := by
    ext x; refine dv_eq (sP a 0 n) ?_
    --> x : Space  ⊢ HasDerivAt (fun t => P a 0 n (x + t • ax k)) (… + -c * (U k n x * P a 0 n x)) 0
    simp only [P, pow_zero, mul_one]
    --> ⊢ HasDerivAt (fun t => (x + t • ax k).ofLp 2 ^ a * Real.exp (-(c * rad n (x + t • ax k)))) ((if 2 = k then 1 else 0) * ↑a * (x.ofLp 2 ^ (a - 1) * Real.exp (-(c * rad n x))) + -c * (U k n x * (x.ofLp 2 ^ a * Real.exp (-(c * rad n x))))) 0
    refine (((co_has x k 2).pow a).mul ((rad_has n x k).const_mul c).neg.exp).congr_deriv ?_
    --> ⊢ (↑a * (x + 0 • ax k).ofLp 2 ^ (a - 1) * if 2 = k then 1 else 0) * Real.exp ((-fun y => c * rad n (x + y • ax k)) 0) + ((fun t => (x + t • ax k).ofLp 2) ^ a) 0 * (Real.exp ((-fun y => c * rad n (x + y • ax k)) 0) * -(c * (x.ofLp k * (rad n x)⁻¹))) = … + …
    simp only [U, Pi.neg_apply, Pi.pow_apply, zero_smul, add_zero]; /-> ⊢ (↑a * x.ofLp 2 ^ (a - 1) * if 2 = k then 1 else 0) * Real.exp (-(c * rad n x)) + x.ofLp 2 ^ a * (Real.exp (-(c * rad n x)) * -(c * (x.ofLp k * (rad n x)⁻¹))) = … + -c * (x.ofLp k * (rad n x)⁻¹ * …) -/ ring
  have dU (n k x) : dv (ax k) (U k n) x = (1 - U k n x ^ 2) * (rad n x)⁻¹ := by
    rw [dv_eq (sU k n) ((co_has x k k).mul ((rad_has n x k).inv (rad_pos _ _).ne'))]; simp [U]; /-> ⊢ (rad n x)⁻¹ + x.ofLp k * (-(x.ofLp k * (rad n x)⁻¹) / rad n x ^ 2) = (1 - (x.ofLp k * (rad n x)⁻¹) ^ 2) * (rad n x)⁻¹ -/ ring
  have l0 (a) := lP a 0 zero_le_one; have l1 := lP a 1 le_rfl
  --> l0 : ∀ (a : ℕ), Lim (P a 0) (mon a 0 c);  l1 : Lim (P a 1) (mon a 1 c)
  have lD (a : ℕ) (k) := (((l0 (a - 1)).smul ((if 2 = k then 1 else 0) * a)).add (((lU k).mul (l0 a)).smul (-c))).congr
    (G := fun n => dv (ax k) (P a 0 n)) (fun n x => by rw [dP]) fun _ => rfl
  --> lD : ∀ (a : ℕ) (k : Fin 3), Lim (fun n => dv (ax k) (P a 0 n)) fun x => (if 2 = k then 1 else 0) * ↑a * mon (a - 1) 0 c x + -c * (x.ofLp k * ‖x‖⁻¹ * mon a 0 c x)
  have := mem_gr (v := ax) (V := hyV) (d := ax 2) (f1 := fun x => a * mon (a - 1) 0 c x + -c * mon (a + 1) 1 c x)
    (f2 := fun x => (1 - c * c) / 2 * mon a 0 c x + (c * (a + 1 : ℕ) - 1) * mon a 1 c x + (-(a * (a - 1) : ℕ) / 2 : ℝ) * mon (a - 2) 0 c x)
    (sP a 0) (l0 a) ((lD a 2).congr (fun _ _ => rfl) fun x => by simp only [mon, if_true]; ring) ?_ fun k => ⟨_, lD a k⟩
  --> this : (L (mon a 0 c), L fun x => ↑a * mon (a - 1) 0 c x + -c * mon (a + 1) 1 c x, L fun x => (1 - c * c) / 2 * mon a 0 c x + (c * ↑(a + 1) - 1) * mon a 1 c x + -↑(a * (a - 1)) / 2 * mon (a - 2) 0 c x) ∈ gr ax hyV (ax 2)
  · have q0 (a) := mon_sq a zero_le_one hc; have q1 (a) := mon_sq a le_rfl hc
    --> q0 : ∀ (a : ℕ), Sq (mon a 0 c);  q1 : ∀ (a : ℕ), Sq (mon a 1 c)
    rw [L_lin (q0 _) (q1 _), L_add (sq_add ((q0 _).const_mul _) ((q1 _).const_mul _)) ((q0 _).const_mul _), L_lin (q0 _) (q1 _), L_smul (q0 _)] at this
    --> this : (L (mon a 0 c), ↑a • L (mon (a - 1) 0 c) + -c • L (mon (a + 1) 1 c), ((1 - c * c) / 2) • L (mon a 0 c) + (c * ↑(a + 1) - 1) • L (mon a 1 c) + (-↑(a * (a - 1)) / 2) • L (mon (a - 2) 0 c)) ∈ gr ax hyV (ax 2)
    convert Submodule.smul_mem _ (√area)⁻¹ this using 1
    --> ⊢ prim a c = (√area)⁻¹ • (L (mon a 0 c), ↑a • L (mon (a - 1) 0 c) + -c • L (mon (a + 1) 1 c), ((1 - c * c) / 2) • L (mon a 0 c) + (c * ↑(a + 1) - 1) • L (mon a 1 c) + (-↑(a * (a - 1)) / 2) • L (mon (a - 2) 0 c))
    simp only [prim, Mon, Prod.smul_mk, smul_add, smul_comm (√area)⁻¹]
  --> ⊢ Lim (fun n => sch ax hyV (P a 0 n)) fun x => (1 - c * c) / 2 * mon a 0 c x + (c * ↑(a + 1) - 1) * mon a 1 c x + -↑(a * (a - 1)) / 2 * mon (a - 2) 0 c x
  refine ((Lim.sum univ fun k => (((lD (a - 1) k).smul ((if 2 = k then 1 else 0) * a)).add
    (((l1.add (((lU k).mul ((lU k).mul l1)).smul (-1))).add ((lU k).mul (lD a k))).smul (-c))).smul (-(1 / 2))).add
    (((l0 a).smul (1 / 2)).add (Lim.smul (G := fun n x => ‖x‖⁻¹ * P a 0 n x) (g := mon a 1 c) ?_ (-1)))).congr' (fun n x => ?_) ((Measure.ae_ne volume 0).mono fun x hx => ?_)
  --> ⊢ Lim (fun n x => ‖x‖⁻¹ * P a 0 n x) (mon a 1 c)
  · refine ⟨fun n => (inv_pot.1.mul (sP a 0 n).continuous.measurable).aestronglyMeasurable, _, (mon_sq a le_rfl hc).abs, .of_forall fun x => ⟨fun n => ?_, ?_⟩⟩
    --> x : Space;  n : ℕ  ⊢ |(fun n x => ‖x‖⁻¹ * P a 0 n x) n x| ≤ |mon a 1 c| x
    · have := rad_ge n x
      --> this : ‖x‖ ≤ rad n x
      simp only [P, Pi.abs_apply, mon, pow_zero, pow_one, mul_one, abs_mul, Real.abs_exp]; rw [← mul_assoc, mul_comm |‖x‖⁻¹|]; /-> ⊢ |x.ofLp 2 ^ a| * |‖x‖⁻¹| * Real.exp (-(c * rad n x)) ≤ |x.ofLp 2 ^ a| * |‖x‖⁻¹| * Real.exp (-(c * ‖x‖)) -/ gcongr
    --> x : Space  ⊢ Tendsto (fun x_1 => (fun n x => ‖x‖⁻¹ * P a 0 n x) x_1 x) atTop (𝓝 (mon a 1 c x))
    · convert ((rad_lim x).const_mul c).neg.rexp.const_mul (x 2 ^ a * ‖x‖⁻¹ ^ 1) using 2 <;> simp only [P, mon]; /-> ⊢ ‖x‖⁻¹ * (x.ofLp 2 ^ a * (rad x✝ x)⁻¹ ^ 0 * Real.exp (-(c * rad x✝ x))) = x.ofLp 2 ^ a * ‖x‖⁻¹ ^ 1 * Real.exp (-(c * rad x✝ x)) -/ ring
  --> n : ℕ;  x : Space
  --> ⊢ sch ax hyV (P a 0 n) x = ∑ i, -(1 / 2) * ((if 2 = i then 1 else 0) * ↑a * dv (ax i) (P (a - 1) 0 n) x + -c * (P a 1 n x + -1 * (U i n x * (U i n x * P a 1 n x)) + U i n x * dv (ax i) (P a 0 n) x)) + (1 / 2 * P a 0 n x + -1 * (‖x‖⁻¹ * P a 0 n x))
  · unfold sch; congr 1
    --> ⊢ ∑ k, -(1 / 2) * dv (ax k) (dv (ax k) (P a 0 n)) x = …
    · congr 1; ext k
      --> k : Fin 3
      --> ⊢ … = -(1 / 2) * ((if 2 = k then 1 else 0) * ↑a * dv (ax k) (P (a - 1) 0 n) x + -c * (P a 1 n x + -1 * (U k n x * (U k n x * P a 1 n x)) + U k n x * dv (ax k) (P a 0 n) x))
      rw [dP a, dv_lin (sP _ _ _) ((sU k n).mul (sP _ _ _)), dv_mul (sU k n) (sP _ _ _), dP a]; simp only [dU, P]; ring
    --> ⊢ hyV x * P a 0 n x = 1 / 2 * P a 0 n x + -1 * (‖x‖⁻¹ * P a 0 n x)
    · simp only [hyV]; /-> ⊢ (1 / 2 - ‖x‖⁻¹) * P a 0 n x = 1 / 2 * P a 0 n x + -1 * (‖x‖⁻¹ * P a 0 n x) -/ ring
  --> x : Space;  hx : x ≠ 0
  --> ⊢ … = ∑ i, -(1 / 2) * ((if 2 = i then 1 else 0) * ↑a * ((if 2 = i then 1 else 0) * ↑(a - 1) * mon (a - 1 - 1) 0 c x + -c * (x.ofLp i * ‖x‖⁻¹ * mon (a - 1) 0 c x)) + -c * (mon a 1 c x + -1 * (x.ofLp i * ‖x‖⁻¹ * (x.ofLp i * ‖x‖⁻¹ * mon a 1 c x)) + x.ofLp i * ‖x‖⁻¹ * ((if 2 = i then 1 else 0) * ↑a * mon (a - 1) 0 c x + -c * (x.ofLp i * ‖x‖⁻¹ * mon a 0 c x)))) + (1 / 2 * mon a 0 c x + -1 * mon a 1 c x)
  · have e : ‖x‖⁻¹ ^ 2 * (x 0 ^ 2 + x 1 ^ 2 + x 2 ^ 2) = 1 := by rw [← norm_sq3, ← mul_pow, inv_mul_cancel₀ (norm_ne_zero_iff.2 hx), one_pow]
    simp only [Fin.sum_univ_three, Fin.reduceEq, if_true, if_false, mon, Nat.sub_sub]
    generalize ‖x‖⁻¹ = r at *
    --> r : ℝ;  e : r ^ 2 * (x.ofLp 0 ^ 2 + x.ofLp 1 ^ 2 + x.ofLp 2 ^ 2) = 1  ⊢ (long)
    rcases a with _ | a
    --> l1 : Lim (P 0 1) (mon 0 1 c)  ⊢ (long)
    · push_cast; linear_combination (c * c + c * r) / 2 * Real.exp (-(c * ‖x‖)) * e
    --> l1 : Lim (P (a + 1) 1) (mon (a + 1) 1 c)  ⊢ (long)
    · simp only [Nat.add_sub_cancel]; push_cast; linear_combination (c * c + c * r) / 2 * x 2 ^ (a + 1) * Real.exp (-(c * ‖x‖)) * e
end Cav
end

/-! # The Hamiltonian in the velocity gauge, and a lower bound on its second eigenvalue -/
noncomputable section
namespace Cav
open Filter Topology Finset
open scoped RealInnerProductSpace
def phi (a : ℕ) (x : Space) : ℝ := 2 * (√area)⁻¹ * mon a 0 1 x
lemma phi_sq (a) : Sq (phi a) := (mon_sq a zero_le_one one_pos).const_mul _
lemma phi_L (a) : L (phi a) = (2 : ℝ) • Mon a 0 1 := by unfold phi; /-> ⊢ (L fun x => 2 * (√area)⁻¹ * mon a 0 1 x) = 2 • Mon a 0 1 -/ rw [L_smul (mon_sq a zero_le_one one_pos), Mon, mul_smul]
lemma phi_int (a b) : ∫ x, phi a x * phi b x = 4 * mint (a + b) 0 2 := by
  rw [← inner_L (phi_sq a) (phi_sq b), phi_L, phi_L, real_inner_smul_left, real_inner_smul_right, Mon_inner zero_le_one zero_le_one one_pos one_pos]; /-> ⊢ 2 * (2 * mint (a + b) (0 + 0) (1 + 1)) = 4 * mint (a + b) 0 2 -/ ring_nf
lemma phi_one : ⟪L (phi 0), L (phi 0)⟫ = 1 := by rw [inner_L (phi_sq 0) (phi_sq 0), phi_int]; /-> ⊢ 4 * mint (0 + 0) 0 2 = 1 -/ norm_num [mint]
lemma phi_gap : Gap ax hyV (phi 0) (3 / 8) := by
  refine gap_of hyV_pot (phi_sq 0) phi_one (by norm_num) (hy_gap (d := ax 2) (D := (2 : ℝ) • (prim 0 1).2.1) hyV_pot ?_ phi_one)
  --> ⊢ (L (phi 0), 2 • (prim 0 1).2.1, 0) ∈ gr ax hyV (ax 2)
  convert Submodule.smul_mem _ (2 : ℝ) (prim_mem 0 one_pos) using 1; /-> ⊢ (L (phi 0), 2 • (prim 0 1).2.1, 0) = 2 • prim 0 1 -/ simp [phi_L, prim]

instance piHaar (N : ℕ) : (volume : Measure (Fin N → Space)).IsAddHaarMeasure := Measure.pi.isAddHaarMeasure fun _ : Fin N => (volume : Measure Space)
abbrev Y (N : ℕ) := (Fin N → Space) × ℝ
variable {N : ℕ} {κ ω : ℝ} {ψ : Y N → ℝ}
def av (p : Fin N × Fin 3) : Y N := (Pi.single p.1 (ax p.2), 0)
def tw (κ : ℝ) (p : Fin N × Fin 3) : Y N := (Pi.single p.1 (ax p.2), if 2 = p.2 then -κ else 0)
def AV (z : Y N) : ℝ := ∑ i, hyV (z.1 i)
def HV (κ : ℝ) : (Fin N × Fin 3) ⊕ Unit → Y N := Sum.elim (tw κ) fun _ => (0, 1)
def HP (ω : ℝ) (z : Y N) : ℝ := AV z + (ω ^ 2 * z.2 ^ 2 / 2 - ω / 2)
lemma AV_pot : Pot (AV (N := N)) := (Pot.sum _ hyV_pot.eval).fst
lemma HP_pot : Pot (HP (N := N) ω) := AV_pot.add (pot_cont (by fun_prop))
lemma dv_tw (p z) : dv (tw κ p) ψ z = dv (av p) ψ z + (if 2 = p.2 then -κ else 0) * dv (0, 1) ψ z := by
  unfold dv; rw [← smul_eq_mul, ← map_smul, ← map_add]; congr 1; /-> ⊢ tw κ p = av p + (if 2 = p.2 then -κ else 0) • (0, 1) -/ ext : 1 <;> simp only [tw, av, Prod.smul_mk, Prod.mk_add_mk] <;> simp
def shear (κ : ℝ) : Y N ≃L[ℝ] Y N := LinearEquiv.toContinuousLinearEquiv
  { toFun := fun z => (z.1, z.2 + κ * ∑ i, z.1 i 2), invFun := fun z => (z.1, z.2 + -κ * ∑ i, z.1 i 2),
    map_add' := fun _ _ => by simp [sum_add_distrib]; ring, map_smul' := fun _ _ => by simp [← mul_sum]; /-> ⊢ x✝¹ * x✝.2 + κ * (x✝¹ * ∑ i, (x✝.1 i).ofLp 2) = x✝¹ * (x✝.2 + κ * ∑ i, (x✝.1 i).ofLp 2) -/ ring,
    left_inv := fun _ => by simp, right_inv := fun _ => by simp }
lemma shear_apply (z : Y N) : shear κ z = (z.1, z.2 + κ * ∑ i, z.1 i 2) := rfl
lemma mp_shear (κ) : MP (shear (N := N) κ) :=
  (MeasurePreserving.id volume).skew_product (g := fun (x : Fin N → Space) y => y + κ * ∑ i, x i 2) (by fun_prop) (.of_forall fun _ => map_add_right_eq_self _ _)
lemma shear_av (p : Fin N × Fin 3) : shear (-κ) (av p) = tw κ p := by
  rw [shear_apply, sum_eq_single p.1] <;> simp +contextual [av, tw, ax]

lemma claim_iff (b : ℝ) (hω : frequency ≠ 0) :
    Claim b ↔ ∀ ψ : Y atoms → ℝ, Test ψ → b * ⟪L ψ, L ψ⟫ ≤ form (HV (coupling / frequency)) (HP frequency) ψ := by
  unfold Claim; generalize atoms = N
  --> N : ℕ
  --> ⊢ (∀ (ψ : (Fin N → Space) × ℝ → ℝ), ContDiff ℝ (↑⊤) ψ → HasCompactSupport ψ → (frequency / 2 - ↑N / 2 + b) * ∫ (y : (Fin N → Space) × ℝ), ψ y ^ 2 ≤ ∫ (y : (Fin N → Space) × ℝ), kinetic ψ y + (mode y.1 y.2 - ∑ i, 1 / ‖y.1 i‖) * ψ y ^ 2) ↔ ∀ (ψ : Y N → ℝ), …
  have key (ψ f : Y N → ℝ) (h : Test ψ) (e : f = fun z => ψ (shear (-(coupling / frequency)) z)) :
      (frequency / 2 - (N : ℝ) / 2 + b) * ∫ y, f y ^ 2 ≤ ∫ y, (kinetic f y + (mode y.1 y.2 - ∑ i, 1 / ‖y.1 i‖) * f y ^ 2) ↔
      b * ⟪L ψ, L ψ⟫ ≤ form (HV (coupling / frequency)) (HP frequency) ψ := by
    have m := mp_shear (N := N) (-(coupling / frequency))
    --> m : MP (shear (-(coupling / frequency)))
    have a : ∫ y, f y ^ 2 = ⟪L ψ, L ψ⟫ := by rw [inner_L h.sq h.sq, ← m.int fun x => ψ x * ψ x, e]; /-> ⊢ ∫ (y : Y N), (fun z => ψ ((shear (-(coupling / frequency))) z)) y ^ 2 = ∫ (x : Y N), ψ ((shear (-(coupling / frequency))) x) * ψ ((shear (-(coupling / frequency))) x) -/ simp only [pow_two]
    have c : ∫ y, (kinetic f y + (mode y.1 y.2 - ∑ i, 1 / ‖y.1 i‖) * f y ^ 2) =
        form (HV (coupling / frequency)) (HP frequency) ψ + (frequency / 2 - (N : ℝ) / 2) * ⟪L ψ, L ψ⟫ := by
      rw [inner_L h.sq h.sq, ← integral_const_mul, form, ← integral_add (HP_pot.dens h _) ((sq_mul h.sq h.sq).const_mul _)]
      --> ⊢ … = ∫ (a : Y N), dens (HV (coupling / frequency)) (HP frequency) ψ a + (frequency / 2 - ↑N / 2) * (ψ a * ψ a)
      conv_rhs => rw [← m.int]
      --> ⊢ … = ∫ (x : Y N), dens (HV (coupling / frequency)) (HP frequency) ψ ((shear (-(coupling / frequency))) x) + (frequency / 2 - ↑N / 2) * (ψ ((shear (-(coupling / frequency))) x) * ψ ((shear (-(coupling / frequency))) x))
      congr 1; ext z
      --> z : (Fin N → Space) × ℝ
      --> ⊢ kinetic f z + (mode z.1 z.2 - ∑ i, 1 / ‖z.1 i‖) * f z ^ 2 = dens (HV (coupling / frequency)) (HP frequency) ψ ((shear (-(coupling / frequency))) z) + (frequency / 2 - ↑N / 2) * (ψ ((shear (-(coupling / frequency))) z) * ψ ((shear (-(coupling / frequency))) z))
      have k : kinetic f z = ∑ p, dv (av p) f z ^ 2 / 2 + dv (0, 1) f z ^ 2 / 2 := by rw [Fintype.sum_prod_type]; /-> ⊢ kinetic f z = ∑ x, ∑ y, dv (av (x, y)) f z ^ 2 / 2 + dv (0, 1) f z ^ 2 / 2 -/ rfl
      have s : shear (N := N) (-(coupling / frequency)) (0, 1) = (0, 1) := by simp [shear_apply]
      rw [k, e, dens, add_assoc _ (HP _ _ * _)]; congr 1
      --> ⊢ ∑ p, dv (av p) (fun z => …) z ^ 2 / 2 + dv (0, 1) (fun z => …) z ^ 2 / 2 = ∑ k, dv (HV (coupling / frequency) k) ψ ((shear (-(coupling / frequency))) z) ^ 2 / 2
      · simp only [dv_equiv h.1, shear_av, s, Fintype.sum_sum_type, HV, Sum.elim_inl, Sum.elim_inr, univ_unique, sum_singleton]
      --> ⊢ (mode z.1 z.2 - ∑ i, 1 / ‖z.1 i‖) * (fun z => …) z ^ 2 = HP frequency … * ψ ((shear (-(coupling / frequency))) z) ^ 2 + (frequency / 2 - ↑N / 2) * (ψ ((shear (-(coupling / frequency))) z) * ψ ((shear (-(coupling / frequency))) z))
      · simp only [HP, AV, hyV, shear_apply, mode, sum_sub_distrib, one_div, sum_const, card_univ, Fintype.card_fin, nsmul_eq_mul]
        generalize ψ _ = x; field_simp; /-> x : ℝ  ⊢ ((frequency * z.2 - coupling * ∑ x, (z.1 x).ofLp 2) ^ 2 - 2 * ∑ x, 1 / ‖z.1 x‖) * x ^ 2 = x ^ 2 * (↑N - 2 * ∑ x, 1 / ‖z.1 x‖ + ((frequency * z.2 + -(coupling * ∑ x, (z.1 x).ofLp 2)) ^ 2 - frequency) + (frequency - ↑N)) -/ ring
    rw [a, c]; /-> ⊢ (frequency / 2 - ↑N / 2 + b) * ⟪L ψ, L ψ⟫ ≤ … + (frequency / 2 - ↑N / 2) * ⟪L ψ, L ψ⟫ ↔ b * ⟪L ψ, L ψ⟫ ≤ form (HV (coupling / frequency)) (HP frequency) ψ -/ constructor <;> intro _ <;> linarith
  constructor
  --> ⊢ (∀ (ψ : (Fin N → Space) × ℝ → ℝ), ContDiff ℝ (↑⊤) ψ → HasCompactSupport ψ → (frequency / 2 - ↑N / 2 + b) * ∫ (y : (Fin N → Space) × ℝ), ψ y ^ 2 ≤ ∫ (y : (Fin N → Space) × ℝ), kinetic ψ y + (mode y.1 y.2 - ∑ i, 1 / ‖y.1 i‖) * ψ y ^ 2) → ∀ (ψ : Y N → ℝ), Test ψ → b * ⟪L ψ, L ψ⟫ ≤ form (HV (coupling / frequency)) (HP frequency) ψ
  · exact fun H ψ h => (key ψ _ h rfl).1 (H _ (h.comp _).1 (h.comp _).2)
  --> ⊢ (∀ (ψ : Y N → ℝ), …) → ∀ (ψ : (Fin N → Space) × ℝ → ℝ), ContDiff ℝ (↑⊤) ψ → HasCompactSupport ψ → (frequency / 2 - ↑N / 2 + b) * ∫ (y : (Fin N → Space) × ℝ), ψ y ^ 2 ≤ ∫ (y : (Fin N → Space) × ℝ), kinetic ψ y + (mode y.1 y.2 - ∑ i, 1 / ‖y.1 i‖) * ψ y ^ 2
  · intro H f a b
    --> key : ∀ (ψ f : Y N → ℝ), Test ψ → … → ((frequency / 2 - ↑N / 2 + b✝) * ∫ (y : Y N), f y ^ 2 ≤ … ↔ b✝ * ⟪L ψ, L ψ⟫ ≤ …)
    --> H : ∀ (ψ : Y N → ℝ), Test ψ → b✝ * ⟪L ψ, L ψ⟫ ≤ form (HV (coupling / frequency)) (HP frequency) ψ
    --> f : (Fin N → Space) × ℝ → ℝ;  a : ContDiff ℝ (↑⊤) f;  b : HasCompactSupport f
    --> ⊢ (frequency / 2 - ↑N / 2 + b✝) * ∫ (y : (Fin N → Space) × ℝ), f y ^ 2 ≤ ∫ (y : (Fin N → Space) × ℝ), kinetic f y + (mode y.1 y.2 - ∑ i, 1 / ‖y.1 i‖) * f y ^ 2
    have h := Test.comp ⟨a, b⟩ (shear (coupling / frequency))
    --> h : Test fun x => f ((shear (coupling / frequency)) x)
    exact (key _ f h (by simp [shear_apply])).2 (H _ h)

lemma jensen_dipole (N : ℕ) {k : ℝ} (hk : 0 ≤ k) :
    Real.exp (-(k * N)) ≤ ∫ x : Fin N → Space, Real.exp (-(k * (∑ i, x i 2) ^ 2)) * ((∏ i, phi 0 (x i)) * ∏ i, phi 0 (x i)) := by
  let P (i : Fin N) (x : Fin N → Space) := ∏ j, phi (if j = i then 1 else 0) (x j)
  have hP (i x) : P i x = x i 2 * ∏ j, phi 0 (x j) := by
    have this (j) : phi (if j = i then 1 else 0) (x j) = (if j = i then x j 2 else 1) * phi 0 (x j) := by split_ifs <;> simp [phi, mon]; /-> h✝ : j = i  ⊢ 2 * (√area)⁻¹ * ((x j).ofLp 2 * Real.exp (-‖x j‖)) = (x j).ofLp 2 * (2 * (√area)⁻¹ * Real.exp (-‖x j‖)) -/ ring
    simp only [P, this, prod_mul_distrib]; /-> ⊢ (∏ x_1, if x_1 = i then (x x_1).ofLp 2 else 1) * ∏ x_1, phi 0 (x x_1) = (x i).ofLp 2 * ∏ x_1, phi 0 (x x_1) -/ simp
  have sP (i) : Sq (P i) := sq_pi fun _ => phi_sq _
  have iP (i j) : ⟪L (P i), L (P j)⟫ = if i = j then 1 else 0 := by
    rw [inner_L (sP i) (sP j), int_pi]; simp only [phi_int]
    --> ⊢ ∏ x, 4 * mint ((if x = i then 1 else 0) + if x = j then 1 else 0) 0 2 = if i = j then 1 else 0
    split_ifs with h
    --> h : i = j  ⊢ ∏ x, 4 * mint ((if x = i then 1 else 0) + if x = j then 1 else 0) 0 2 = 1
    · subst h; refine prod_eq_one fun l _ => ?_; /-> l : Fin N;  x✝ : l ∈ univ  ⊢ 4 * mint ((if l = i then 1 else 0) + if l = i then 1 else 0) 0 2 = 1 -/ split_ifs <;> norm_num [mint, Nat.factorial]
    --> h : ¬i = j  ⊢ ∏ x, 4 * mint ((if x = i then 1 else 0) + if x = j then 1 else 0) 0 2 = 0
    · exact prod_eq_zero (mem_univ i) (by simp [h, mint])
  have s := sq_sum univ sP
  --> s : Sq fun x => ∑ i, P i x
  have e := inner_L s s
  --> e : ⟪L fun x => ∑ i, P i x, L fun x => ∑ i, P i x⟫ = ∫ (x : Fin N → Space), (∑ i, P i x) * ∑ i, P i x
  simp only [L_sum univ sP, inner_sum, sum_inner, iP, sum_ite_eq', mem_univ, if_true, sum_const, card_univ, Fintype.card_fin, nsmul_one] at e
  --> e : ↑N = ∫ (x : Fin N → Space), (∑ i, P i x) * ∑ i, P i x
  have G := phi_gap.pi N
  --> G : Gap (fun p => Pi.single p.1 (ax p.2)) (fun x => ∑ i, hyV (x i)) (fun x => ∏ i, phi 0 (x i)) (3 / 8)
  have i0 := sq_mul G.sq G.sq
  --> i0 : Integrable (fun x => (∏ i, phi 0 (x i)) * ∏ i, phi 0 (x i)) volume
  have i1 := i0.const_mul (1 + k * N); have i2 := (sq_mul s s).const_mul k
  --> i1 : Integrable (fun x => (1 + k * ↑N) * ((∏ i, phi 0 (x i)) * ∏ i, phi 0 (x i))) volume
  --> i2 : Integrable (fun x => k * ((∑ i, P i x) * ∑ i, P i x)) volume
  refine le_of_eq_of_le ?_ (integral_mono ((i1.sub i2).const_mul (Real.exp (-(k * N)))) (i0.bdd_mul (c := 1) (Continuous.aestronglyMeasurable (by fun_prop)) (.of_forall fun x => ?_)) fun x => ?_)
  --> ⊢ Real.exp (-(k * ↑N)) = ∫ (x : Fin N → Space), Real.exp (-(k * ↑N)) * ((fun x => (1 + k * ↑N) * …) - fun x => k * ((∑ i, P i x) * ∑ i, P i x)) x
  · rw [integral_const_mul, integral_sub' i1 i2, integral_const_mul, integral_const_mul, ← e, G.one]; /-> ⊢ Real.exp (-(k * ↑N)) = Real.exp (-(k * ↑N)) * ((1 + k * ↑N) * 1 - k * ↑N) -/ ring
  --> x : Fin N → Space  ⊢ ‖Real.exp (-(k * (∑ i, (x i).ofLp 2) ^ 2))‖ ≤ 1
  · simp; /-> ⊢ 0 ≤ k * (∑ x_1, (x x_1).ofLp 2) ^ 2 -/ positivity
  --> x : Fin N → Space
  --> ⊢ Real.exp (-(k * ↑N)) * ((fun x => (1 + k * ↑N) * …) - fun x => k * ((∑ i, P i x) * ∑ i, P i x)) x ≤ Real.exp (-(k * (∑ i, (x i).ofLp 2) ^ 2)) * ((∏ i, phi 0 (x i)) * ∏ i, phi 0 (x i))
  · simp only [Pi.sub_apply, hP, ← sum_mul]
    --> ⊢ Real.exp (-(k * ↑N)) * (… - k * (((∑ i, (x i).ofLp 2) * ∏ i, phi 0 (x i)) * ((∑ i, (x i).ofLp 2) * ∏ i, phi 0 (x i)))) ≤ …
    have := mul_le_mul_of_nonneg_left (Real.add_one_le_exp (k * N - k * (∑ i, x i 2) ^ 2)) (Real.exp_pos (-(k * N))).le
    --> this : Real.exp (-(k * ↑N)) * (k * ↑N - k * (∑ i, (x i).ofLp 2) ^ 2 + 1) ≤ Real.exp (-(k * ↑N)) * Real.exp (k * ↑N - k * (∑ i, (x i).ofLp 2) ^ 2)
    rw [← Real.exp_add, ← add_sub_assoc, neg_add_cancel, zero_sub] at this
    --> this : Real.exp (-(k * ↑N)) * (k * ↑N - k * (∑ i, (x i).ofLp 2) ^ 2 + 1) ≤ Real.exp (-(k * (∑ i, (x i).ofLp 2) ^ 2))
    linarith [mul_le_mul_of_nonneg_right this (mul_self_nonneg (∏ i, phi 0 (x i)))]

/-- The atoms and the displaced mode each have a gap, and their ground spaces nearly meet in only one direction. -/
lemma second_level (hω : 0 < ω) {σ β : ℝ} (hσ : 0 < σ) (b1 : β < 3 / 8) (b2 : β < ω)
    (hb : 3 / 8 * ω * (1 - 2 * σ / (1 + σ ^ 2) * Real.exp (-(ω * σ ^ 2 / (2 * (1 + σ ^ 2)) * κ ^ 2 * N)) ^ 2) ≤ (3 / 8 - β) * (ω - β)) :
    ∃ Ω : HS (Y N), ∀ ψ, Test ψ → ⟪Ω, L ψ⟫ = 0 → β * ⟪L ψ, L ψ⟫ ≤ form (HV κ) (HP ω) ψ := by
  obtain ⟨s, hs, s2⟩ : ∃ s : ℝ, 0 < s ∧ s ^ 2 / 2 = ω := ⟨√(2 * ω), by positivity, by rw [Real.sq_sqrt (by positivity)]; /-> ⊢ 2 * ω / 2 = ω -/ ring⟩
  have G := phi_gap.pi N; have K := osc_gap hs; have K' := osc_gap (mul_pos hσ hs)
  --> G : Gap (fun p => Pi.single p.1 (ax p.2)) (fun x => ∑ i, hyV (x i)) (fun x => ∏ i, phi 0 (x i)) (3 / 8)
  --> K : Gap (fun x => 1) (oscV s 1) (chi s 0) (s ^ 2 / 2)
  --> K' : Gap (fun x => 1) (oscV (σ * s) 1) (chi (σ * s) 0) ((σ * s) ^ 2 / 2)
  have J := jensen_dipole N (k := ω * σ ^ 2 / (2 * (1 + σ ^ 2)) * κ ^ 2) (by positivity)
  --> J : Real.exp (-(ω * σ ^ 2 / (2 * (1 + σ ^ 2)) * κ ^ 2 * ↑N)) ≤ ∫ (x : Fin N → Space), Real.exp (-(ω * σ ^ 2 / (2 * (1 + σ ^ 2)) * κ ^ 2 * (∑ i, (x i).ofLp 2) ^ 2)) * ((∏ i, phi 0 (x i)) * ∏ i, phi 0 (x i))
  set Φ := fun x : Fin N → Space => ∏ i, phi 0 (x i) with hΦ
  have m := mp_shear (N := N) κ
  --> m : MP (shear κ)
  let T (f : (Fin N → Space) → ℝ) (g : ℝ → ℝ) (z : Y N) := f z.1 * g z.2
  let S (f : (Fin N → Space) → ℝ) (g : ℝ → ℝ) (z : Y N) := T f g (shear κ z)
  have sT {f g} (a : Sq f) (b : Sq g) : Sq (T f g) := sq_tens a b
  have sS {f g} (a : Sq f) (b : Sq g) : Sq (S f g) := m.sq (sT a b)
  have TT {f g f' g'} (a : Sq f) (b : Sq g) (a' : Sq f') (b' : Sq g') : ⟪L (T f g), L (T f' g')⟫ = (∫ x, f x * f' x) * ∫ x, g x * g' x := by
    rw [inner_L (sT a b) (sT a' b'), int_tens]
  have SS {f g f' g'} (a : Sq f) (b : Sq g) (a' : Sq f') (b' : Sq g') : ⟪L (S f g), L (S f' g')⟫ = (∫ x, f x * f' x) * ∫ x, g x * g' x := by
    rw [inner_L (sS a b) (sS a' b'), m.int fun z => T f g z * T f' g' z, int_tens]
  have ov : √(2 * σ / (1 + σ ^ 2)) * Real.exp (-(ω * σ ^ 2 / (2 * (1 + σ ^ 2)) * κ ^ 2 * N)) ≤ ⟪L (T Φ (chi s 0)), L (S Φ (chi (σ * s) 0))⟫ := by
    refine (mul_le_mul_of_nonneg_left J (Real.sqrt_nonneg _)).trans_eq ?_
    --> ⊢ √(2 * σ / (1 + σ ^ 2)) * ∫ (x : Fin N → Space), Real.exp (-(… * (∑ i, (x i).ofLp 2) ^ 2)) * ((∏ i, phi 0 (x i)) * ∏ i, phi 0 (x i)) = …
    rw [inner_L (sT G.sq K.sq) (sS G.sq K'.sq), Measure.volume_eq_prod, integral_prod _ (sq_mul (sT G.sq K.sq) (sS G.sq K'.sq)), ← integral_const_mul]
    --> ⊢ ∫ (a : Fin N → Space), √(2 * σ / (1 + σ ^ 2)) * (Real.exp (-(… * (∑ i, (a i).ofLp 2) ^ 2)) * ((∏ i, phi 0 (a i)) * ∏ i, phi 0 (a i))) = ∫ (x : Fin N → Space) (y : ℝ), T Φ (chi s 0) (x, y) * S Φ (chi (σ * s) 0) (x, y)
    congr 1; ext x
    --> x : Fin N → Space
    --> ⊢ √(2 * σ / (1 + σ ^ 2)) * (Real.exp (-(… * (∑ i, (x i).ofLp 2) ^ 2)) * ((∏ i, phi 0 (x i)) * ∏ i, phi 0 (x i))) = ∫ (y : ℝ), …
    simp only [S, T, shear_apply, mul_mul_mul_comm (Φ x) (chi _ _ _), integral_const_mul, chi_overlap hs (mul_pos hσ hs)]
    --> ⊢ √(2 * σ / (1 + σ ^ 2)) * (Real.exp (-(… * (∑ x_1, (x x_1).ofLp 2) ^ 2)) * …) = Φ x * Φ x * (√(2 * s * (σ * s) / (s ^ 2 + (σ * s) ^ 2)) * Real.exp (-(s ^ 2 * (σ * s) ^ 2 / (4 * (s ^ 2 + (σ * s) ^ 2))) * (κ * ∑ x_1, (x x_1).ofLp 2) ^ 2))
    rw [← mul_assoc, mul_comm (Φ x * Φ x), ← s2]; congr 3 <;> field_simp; /-> ⊢ -(κ ^ 2 * (∑ x_1, (x x_1).ofLp 2) ^ 2 * 4) = -(2 ^ 2 * κ ^ 2 * (∑ x_1, (x x_1).ofLp 2) ^ 2) -/ ring
  refine ⟨L (S Φ (chi (σ * s) 0)), fun ψ h z => ?_⟩
  --> ψ : Y N → ℝ;  h : Test ψ;  z : ⟪L (S Φ (chi (σ * s) 0)), L ψ⟫ = 0
  obtain ⟨u, su, hu, A⟩ := G.left (h.comp (shear (-κ)))
  --> u : ℝ → ℝ;  su : Sq u
  --> hu : ∀ (g : ℝ → ℝ), Sq g → ∫ (z : (Fin N → Space) × ℝ), Φ z.1 * g z.2 * ψ ((shear (-κ)) z) = ∫ (x : ℝ), g x * u x
  --> A : 3 / 8 * ((∫ (z : (Fin N → Space) × ℝ), ψ ((shear (-κ)) z) * ψ ((shear (-κ)) z)) - ∫ (x : ℝ), u x * u x) ≤ form (fun k => (Pi.single k.1 (ax k.2), 0)) (fun z => ∑ i, hyV (z.1 i)) fun x => ψ ((shear (-κ)) x)
  obtain ⟨v, sv, hv, B⟩ := K.right h
  --> v : (Fin N → Space) → ℝ;  sv : Sq v
  --> hv : ∀ (g : (Fin N → Space) → ℝ), Sq g → ∫ (z : (Fin N → Space) × ℝ), g z.1 * chi s 0 z.2 * ψ z = ∫ (x : Fin N → Space), g x * v x
  --> B : s ^ 2 / 2 * ((∫ (z : (Fin N → Space) × ℝ), ψ z * ψ z) - ∫ (x : Fin N → Space), v x * v x) ≤ form (fun k => (0, 1)) (fun z => oscV s 1 z.2) ψ
  rw [(mp_shear (-κ)).int fun z => ψ z * ψ z, ← inner_L h.sq h.sq] at A
  --> A : 3 / 8 * (⟪L ψ, L ψ⟫ - ∫ (x : ℝ), u x * u x) ≤ …
  replace A := A.trans_eq ((mp_shear (-κ)).form (V := AV) h av _ shear_av fun _ => rfl)
  --> A : 3 / 8 * (⟪L ψ, L ψ⟫ - ∫ (x : ℝ), u x * u x) ≤ form (tw κ) AV ψ
  rw [← inner_L h.sq h.sq, s2] at B
  --> B : ω * (⟪L ψ, L ψ⟫ - ∫ (x : Fin N → Space), v x * v x) ≤ form (fun k => (0, 1)) (fun z => oscV s 1 z.2) ψ
  replace hu {g} (b : Sq g) : ⟪L (S Φ g), L ψ⟫ = ∫ x, g x * u x := by
    rw [← hu g b, inner_L (sS G.sq b) h.sq]; conv_rhs => rw [← m.int]
    --> ⊢ ∫ (x : Y N), S Φ g x * ψ x = ∫ (x : Y N), Φ ((shear κ) x).1 * g ((shear κ) x).2 * ψ ((shear (-κ)) ((shear κ) x))
    simp [S, T, shear_apply]
  rw [hu K'.sq] at z
  --> z : ∫ (x : ℝ), chi (σ * s) 0 x * u x = 0
  have cr : ⟪L (S Φ u), L (T v (chi s 0))⟫ = ⟪L (T Φ (chi s 0)), L (S v u)⟫ := by
    rw [inner_L (sS G.sq su) (sT sv K.sq), inner_L (sT G.sq K.sq) (sS sv su)]; congr 1; ext z; simp only [S, T, shear_apply]; /-> z : Y N  ⊢ Φ z.1 * u (z.2 + κ * ∑ x, (z.1 x).ofLp 2) * (v z.1 * chi s 0 z.2) = Φ z.1 * chi s 0 z.2 * (v z.1 * u (z.2 + κ * ∑ x, (z.1 x).ofLp 2)) -/ ring
  generalize ho : ⟪L (T Φ (chi s 0)), L (S Φ (chi (σ * s) 0))⟫ = o at ov
  --> o : ℝ;  ho : ⟪L (T Φ (chi s 0)), L (S Φ (chi (σ * s) 0))⟫ = o
  --> ov : √(2 * σ / (1 + σ ^ 2)) * Real.exp (-(ω * σ ^ 2 / (2 * (1 + σ ^ 2)) * κ ^ 2 * ↑N)) ≤ o
  have c1 := real_inner_mul_inner_self_le (L (T Φ (chi s 0)) - o • L (S Φ (chi (σ * s) 0))) (L (S v u))
  --> c1 : ⟪L (T Φ (chi s 0)) - o • L (S Φ (chi (σ * s) 0)), L (S v u)⟫ * ⟪L (T Φ (chi s 0)) - o • L (S Φ (chi (σ * s) 0)), L (S v u)⟫ ≤ ⟪L (T Φ (chi s 0)) - o • L (S Φ (chi (σ * s) 0)), L (T Φ (chi s 0)) - o • L (S Φ (chi (σ * s) 0))⟫ * ⟪L (S v u), L (S v u)⟫
  rw [real_inner_sub_sub_self] at c1
  --> c1 : … ≤ (⟪L (T Φ (chi s 0)), L (T Φ (chi s 0))⟫ - 2 * ⟪L (T Φ (chi s 0)), o • L (S Φ (chi (σ * s) 0))⟫ + ⟪o • L (S Φ (chi (σ * s) 0)), o • L (S Φ (chi (σ * s) 0))⟫) * ⟪L (S v u), L (S v u)⟫
  simp only [inner_sub_left, real_inner_smul_left, real_inner_smul_right, ho, SS, TT, G.sq, K.sq, K'.sq, su, sv, G.one, K.one, K'.one, z] at c1
  --> c1 : (⟪L (T Φ (chi s 0)), L (S v u)⟫ - o * ((∫ (x : Fin N → Space), Φ x * v x) * 0)) * (⟪L (T Φ (chi s 0)), L (S v u)⟫ - o * ((∫ (x : Fin N → Space), Φ x * v x) * 0)) ≤ (1 * 1 - 2 * (o * o) + o * (o * (1 * 1))) * ((∫ (x : Fin N → Space), v x * v x) * ∫ (x : ℝ), u x * u x)
  have c2 := real_inner_self_nonneg (x := (3 / 8 : ℝ) • L (S Φ u) + ω • L (T v (chi s 0)) - (3 / 8 + ω - β) • L ψ)
  --> c2 : 0 ≤ ⟪(3 / 8) • L (S Φ u) + ω • L (T v (chi s 0)) - (3 / 8 + ω - β) • L ψ, (3 / 8) • L (S Φ u) + ω • L (T v (chi s 0)) - (3 / 8 + ω - β) • L ψ⟫
  rw [real_inner_sub_sub_self, real_inner_add_add_self] at c2
  --> c2 : 0 ≤ ⟪(3 / 8) • L (S Φ u), (3 / 8) • L (S Φ u)⟫ + 2 * ⟪(3 / 8) • L (S Φ u), ω • L (T v (chi s 0))⟫ + ⟪ω • L (T v (chi s 0)), ω • L (T v (chi s 0))⟫ - 2 * ⟪…, (3 / 8 + ω - β) • L ψ⟫ + ⟪(3 / 8 + ω - β) • L ψ, (3 / 8 + ω - β) • L ψ⟫
  simp only [inner_add_left, real_inner_smul_left, real_inner_smul_right, SS, TT, G.sq, K.sq, su, sv, G.one, K.one, cr, hu su,
    (inner_L (sT sv K.sq) h.sq).trans (hv v sv)] at c2
  --> c2 : 0 ≤ 3 / 8 * (3 / 8 * (1 * ∫ (x : ℝ), u x * u x)) + 2 * (ω * (3 / 8 * ⟪L (T Φ (chi s 0)), L (S v u)⟫)) + ω * (ω * ((∫ (x : Fin N → Space), v x * v x) * 1)) - 2 * ((3 / 8 + ω - β) * (3 / 8 * ∫ (x : ℝ), u x * u x) + (3 / 8 + ω - β) * (ω * ∫ (x : Fin N → Space), v x * v x)) + (3 / 8 + ω - β) * ((3 / 8 + ω - β) * ⟪L ψ, L ψ⟫)
  refine le_trans ?_ ((add_le_add A B).trans_eq ?_)
  --> ⊢ β * ⟪L ψ, L ψ⟫ ≤ 3 / 8 * (⟪L ψ, L ψ⟫ - ∫ (x : ℝ), u x * u x) + ω * (⟪L ψ, L ψ⟫ - ∫ (x : Fin N → Space), v x * v x)
  · have a0 : 0 ≤ ∫ x, u x * u x := integral_nonneg fun _ => mul_self_nonneg _
    have b0 : 0 ≤ ∫ x, v x * v x := integral_nonneg fun _ => mul_self_nonneg _
    replace ov := pow_le_pow_left₀ (by positivity) ov 2
    --> ov : (√(2 * σ / (1 + σ ^ 2)) * Real.exp (-(ω * σ ^ 2 / (2 * (1 + σ ^ 2)) * κ ^ 2 * ↑N))) ^ 2 ≤ o ^ 2
    rw [mul_pow, Real.sq_sqrt (by positivity)] at ov
    --> ov : 2 * σ / (1 + σ ^ 2) * Real.exp (-(ω * σ ^ 2 / (2 * (1 + σ ^ 2)) * κ ^ 2 * ↑N)) ^ 2 ≤ o ^ 2
    replace hb : 3 / 8 * ω * (1 - o ^ 2) ≤ (3 / 8 - β) * (ω - β) := le_trans (by gcongr) hb
    generalize ∫ x, u x * u x = a at a0 c1 c2 ⊢; generalize ∫ x, v x * v x = b at b0 c1 c2 ⊢
    --> a : ℝ;  a0 : 0 ≤ a;  b : ℝ;  b0 : 0 ≤ b
    --> c1 : (⟪L (T Φ (chi s 0)), L (S v u)⟫ - o * ((∫ (x : Fin N → Space), Φ x * v x) * 0)) * (⟪L (T Φ (chi s 0)), L (S v u)⟫ - o * ((∫ (x : Fin N → Space), Φ x * v x) * 0)) ≤ (1 * 1 - 2 * (o * o) + o * (o * (1 * 1))) * (b * a)
    --> c2 : 0 ≤ 3 / 8 * (3 / 8 * (1 * a)) + … + ω * (ω * (b * 1)) - 2 * ((3 / 8 + ω - β) * (3 / 8 * a) + (3 / 8 + ω - β) * (ω * b)) + …
    --> ⊢ β * ⟪L ψ, L ψ⟫ ≤ 3 / 8 * (⟪L ψ, L ψ⟫ - a) + ω * (⟪L ψ, L ψ⟫ - b)
    generalize ⟪L ψ, L ψ⟫ = n at c2 ⊢; generalize ⟪L (T Φ (chi s 0)), L (S v u)⟫ = x at c1 c2
    --> n x : ℝ;  c1 : (x - …) * (x - …) ≤ …
    --> c2 : 0 ≤ 3 / 8 * (3 / 8 * (1 * a)) + 2 * (ω * (3 / 8 * x)) + ω * (ω * (b * 1)) - … + (3 / 8 + ω - β) * ((3 / 8 + ω - β) * n)
    --> ⊢ β * n ≤ 3 / 8 * (n - a) + ω * (n - b)
    clear * - hb c1 c2 a0 b0 b1 b2 hω
    have p1 := sub_pos.2 b1; have p2 := sub_pos.2 b2
    --> p1 : 0 < 3 / 8 - β;  p2 : 0 < ω - β
    have : 2 * (3 / 8 * ω * x) ≤ 3 / 8 * (ω - β) * a + ω * (3 / 8 - β) * b := by
      refine two_mul_le_add_of_sq_le_mul (by positivity) (by positivity) ?_
      --> ⊢ (3 / 8 * ω * x) ^ 2 ≤ 3 / 8 * (ω - β) * a * (ω * (3 / 8 - β) * b)
      linarith [mul_le_mul_of_nonneg_left c1 (sq_nonneg (3 / 8 * ω)), mul_le_mul_of_nonneg_left hb (show 0 ≤ 3 / 8 * ω * a * b by positivity)]
    apply le_of_mul_le_mul_left _ (show 0 < 3 / 8 + ω - β by linarith); /-> ⊢ (3 / 8 + ω - β) * (β * n) ≤ (3 / 8 + ω - β) * (3 / 8 * (n - a) + ω * (n - b)) -/ linarith
  --> ⊢ form (tw κ) AV ψ + form (fun k => (0, 1)) (fun z => oscV s 1 z.2) ψ = form (HV κ) (HP ω) ψ
  · rw [form_add AV_pot K.pot.snd h, form]; congr 1; ext z
    --> z : Y N
    --> ⊢ dens (tw κ) AV ψ z + dens (fun k => (0, 1)) (fun z => oscV s 1 z.2) ψ z = dens (HV κ) (HP ω) ψ z
    simp only [dens, Fintype.sum_sum_type, HV, Sum.elim_inl, Sum.elim_inr, HP, oscV, ← s2]; /-> ⊢ ∑ k, dv (tw κ k) ψ z ^ 2 / 2 + AV z * ψ z ^ 2 + (∑ x, dv (0, 1) ψ z ^ 2 / 2 + 1 ^ 2 * (s ^ 4 * z.2 ^ 2 / 8 - s ^ 2 / 4) * ψ z ^ 2) = ∑ k, dv (tw κ k) ψ z ^ 2 / 2 + ∑ a₂, dv (0, 1) ψ z ^ 2 / 2 + (AV z + ((s ^ 2 / 2) ^ 2 * z.2 ^ 2 / 2 - s ^ 2 / 2 / 2)) * ψ z ^ 2 -/ ring
end Cav
end

/-! # A sum of squares below H - t Σ h -/
noncomputable section
namespace Cav
open Filter Topology Finset
open scoped RealInnerProductSpace
variable {N : ℕ} {κ ω : ℝ} {ψ : Y N → ℝ}
/-- Integrable, with a nonnegative integral. -/
def Pos (f : Y N → ℝ) : Prop := Integrable f ∧ 0 ≤ ∫ z, f z
lemma Pos.add {f g : Y N → ℝ} (a : Pos f) (b : Pos g) : Pos fun z => f z + g z := ⟨a.1.add b.1, by rw [integral_add a.1 b.1]; /-> ⊢ 0 ≤ (∫ (a : Y N), f a) + ∫ (a : Y N), g a -/ exact add_nonneg a.2 b.2⟩
lemma Pos.smul {f : Y N → ℝ} (a : Pos f) {c : ℝ} (h : 0 ≤ c) : Pos fun z => c * f z := ⟨a.1.const_mul c, by rw [integral_const_mul]; /-> ⊢ 0 ≤ c * ∫ (a : Y N), f a -/ exact mul_nonneg h a.2⟩
lemma Pos.sum {ι} (s : Finset ι) {f : ι → Y N → ℝ} (a : ∀ i, Pos (f i)) : Pos fun z => ∑ i ∈ s, f i z :=
  ⟨integrable_finsetSum _ fun i _ => (a i).1, by rw [integral_finsetSum _ fun i _ => (a i).1]; /-> ⊢ 0 ≤ ∑ i ∈ s, ∫ (a : Y N), f i a -/ exact sum_nonneg fun i _ => (a i).2⟩
lemma pos_line (h : Test ψ) {g g' : Y N → ℝ} {v : Y N} (p : Pot g) (p' : Pot g') (S : Set (Y N)) (mS : MeasurableSet S) (ae : ∀ᵐ z, z ∈ S)
    (inv : ∀ z (t : ℝ), z + t • v ∈ S ↔ z ∈ S) (D : ∀ z ∈ S, HasLineDerivAt ℝ g (g' z) z v) :
    Pos fun z => dv v ψ z ^ 2 - (g' z - g z ^ 2) * ψ z ^ 2 := by
  have s : Sq fun z => g' z * ψ z + g z * dv v ψ z := sq_add (p'.sq h) (p.sq (h.dv v))
  have e (f : Y N → ℝ) : f =ᵐ[volume] S.indicator f := ae.mono fun z hz => (Set.indicator_of_mem hz f).symm
  have := integral_bilinear_hasLineDerivAt_right_eq_neg_left_of_integrable (μ := volume) (B := ContinuousLinearMap.mul ℝ ℝ) (v := v)
    (sq_mul (s.ae_eq (e _)) h.sq) (sq_mul ((p.sq h).ae_eq (e _)) (h.dv v).sq) (sq_mul ((p.sq h).ae_eq (e _)) h.sq) (fun z _ => by
      --> z : Y N;  x✝ : z ∈ tsupport ψ
      --> ⊢ HasLineDerivAt ℝ (S.indicator fun x => g x * ψ x) (S.indicator (fun z => g' z * ψ z + g z * dv v ψ z) z) z v
      unfold HasLineDerivAt
      --> ⊢ HasDerivAt (fun t => S.indicator (fun x => g x * ψ x) (z + t • v)) … 0
      by_cases hz : z ∈ S
      --> hz : z ∈ S
      · simpa [Set.indicator, inv, hz] using HasDerivAt.fun_mul (D z hz) (dv_has h.1 v z)
      --> hz : z ∉ S
      · simpa [Set.indicator, inv, hz] using hasDerivAt_const (0 : ℝ) (0 : ℝ)) fun z _ => dv_has h.1 v z
  --> this : ∫ (x : Y N), ((ContinuousLinearMap.mul ℝ ℝ) (S.indicator (fun x => g x * ψ x) x)) (dv v ψ x) = -∫ (x : Y N), ((ContinuousLinearMap.mul ℝ ℝ) (S.indicator (fun z => g' z * ψ z + g z * dv v ψ z) x)) (ψ x)
  simp only [ContinuousLinearMap.mul_apply'] at this
  --> this : ∫ (x : Y N), S.indicator (fun x => g x * ψ x) x * dv v ψ x = -∫ (x : Y N), S.indicator … x * ψ x
  have i1 := sq_mul (s.ae_eq (e _)) h.sq; have i2 := sq_mul ((p.sq h).ae_eq (e _)) (h.dv v).sq
  --> i1 : Integrable (fun x => S.indicator (fun z => g' z * ψ z + g z * dv v ψ z) x * ψ x) volume
  --> i2 : Integrable (fun x => S.indicator (fun x => g x * ψ x) x * dv v ψ x) volume
  have a : Pos fun z => (dv v ψ z + g z * ψ z) ^ 2 := ⟨(sq_add (h.dv v).sq (p.sq h)).integrable_sq, integral_nonneg fun _ => sq_nonneg _⟩
  have b := a.add ⟨(i1.add i2).neg, by rw [integral_neg', integral_add' i1 i2, this]; /-> ⊢ 0 ≤ -((∫ (a : Y N), S.indicator (fun z => g' z * ψ z + g z * dv v ψ z) a * ψ a) + -∫ (x : Y N), S.indicator (fun z => g' z * ψ z + g z * dv v ψ z) x * ψ x) -/ simp⟩
  --> b : Pos fun z => (dv v ψ z + g z * ψ z) ^ 2 + (-((fun x => S.indicator (fun z => g' z * ψ z + g z * dv v ψ z) x * ψ x) + fun x => S.indicator (fun x => g x * ψ x) x * dv v ψ x)) z
  refine (fun k : _ =ᵐ[volume] _ => ⟨b.1.congr k, b.2.trans_eq (integral_congr_ae k)⟩) (ae.mono fun z hz => ?_)
  --> z : Y N;  hz : z ∈ S
  --> ⊢ (dv v ψ z + g z * ψ z) ^ 2 + (-((fun x => S.indicator (fun z => g' z * ψ z + g z * dv v ψ z) x * ψ x) + fun x => S.indicator (fun x => g x * ψ x) x * dv v ψ x)) z = …
  simp only [Pi.neg_apply, Pi.add_apply, Set.indicator_of_mem hz]; /-> ⊢ (dv v ψ z + g z * ψ z) ^ 2 + -((g' z * ψ z + g z * dv v ψ z) * ψ z + g z * ψ z * dv v ψ z) = … -/ ring
def nv (z : Y N) (i : Fin N) (k : Fin 3) : ℝ := z.1 i k * ‖z.1 i‖⁻¹
lemma Pot.nv {f : Y N → ℝ} (p : Pot f) (G : ℝ × (Fin N → Fin 3 → ℝ) → ℝ) (c : Continuous G) : Pot fun z => G (z.2, nv z) * f z := by
  refine ⟨(c.measurable.comp (by unfold Cav.nv; fun_prop)).mul p.1, fun K hK => ?_⟩
  --> K : Set (Y N);  hK : IsCompact K
  --> ⊢ ∃ g, Sq g ∧ ∀ x ∈ K, |(fun z => G (z.2, Cav.nv z) * f z) x| ≤ |g x|
  obtain ⟨a, a1, a2⟩ := p.2 K hK
  --> a : Y N → ℝ;  a1 : Sq a;  a2 : ∀ x ∈ K, |f x| ≤ |a x|
  obtain ⟨C, hC⟩ := ((hK.image continuous_snd).prod (isCompact_closedBall 0 1)).exists_bound_of_continuousOn c.continuousOn
  --> C : ℝ;  hC : ∀ x ∈ (Prod.snd '' K) ×ˢ Metric.closedBall 0 1, ‖G x‖ ≤ C
  refine ⟨_, a1.const_mul C, fun x hx => ?_⟩
  --> x : Y N;  hx : x ∈ K  ⊢ |(fun z => G (z.2, Cav.nv z) * f z) x| ≤ |C * a x|
  rw [abs_mul, abs_mul]
  --> ⊢ |G (x.2, Cav.nv x)| * |f x| ≤ |C| * |a x|
  refine mul_le_mul ((hC _ ⟨⟨x, hx, rfl⟩, ?_⟩).trans (le_abs_self _)) (a2 x hx) (abs_nonneg _) (abs_nonneg _)
  --> ⊢ (x.2, Cav.nv x).2 ∈ Metric.closedBall 0 1
  simp only [mem_closedBall_zero_iff, pi_norm_le_iff_of_nonneg zero_le_one, Cav.nv, norm_mul, norm_inv, norm_norm]
  --> ⊢ ∀ (i : Fin N) (i_1 : Fin 3), ‖(x.1 i).ofLp i_1‖ * ‖x.1 i‖⁻¹ ≤ 1
  exact fun i k => mul_inv_le_one_of_le₀ (PiLp.norm_apply_le _ k) (norm_nonneg _)
lemma pot_nv (G : ℝ × (Fin N → Fin 3 → ℝ) → ℝ) (c : Continuous G) : Pot fun z : Y N => G (z.2, nv z) := by
  simpa using (pot_cont (continuous_const (y := 1))).nv G c
lemma co_ae (i : Fin N) (k : Fin 3) : ∀ᵐ z : Y N, z.1 i k ≠ 0 :=
  Measure.quasiMeasurePreserving_fst.ae ((Measure.quasiMeasurePreserving_eval (fun _ : Fin N => (volume : Measure Space)) i).ae
    ((PiLp.volume_preserving_ofLp (Fin 3)).quasiMeasurePreserving.ae (Measure.ae_eval_ne (fun _ : Fin 3 => (volume : Measure ℝ)) k 0)))
lemma nv_has {z : Y N} {i} (hz : z.1 i ≠ 0) (κ k j l) : HasDerivAt (fun t : ℝ => nv (z + t • tw κ (i, k)) j l)
    (if j = i then ((if l = k then 1 else 0) - nv z i l * nv z i k) * ‖z.1 i‖⁻¹ else 0) 0 := by
  by_cases h : j = i
  --> h : j = i
  · subst h
    --> hz : z.1 j ≠ 0
    --> ⊢ HasDerivAt (fun t => nv (z + t • tw κ (j, k)) j l) (if j = j then ((if l = k then 1 else 0) - nv z j l * nv z j k) * ‖z.1 j‖⁻¹ else 0) 0
    have hx := norm_ne_zero_iff.2 hz
    --> hx : ‖z.1 j‖ ≠ 0
    have n := (((hasDerivAt_id (0 : ℝ)).smul_const (ax k)).const_add (z.1 j)).norm_sq.sqrt (by simpa using hx)
    --> n : HasDerivAt (fun y => √(‖z.1 j + id y • ax k‖ ^ 2)) (2 * ⟪z.1 j + id 0 • ax k, 1 • ax k⟫ / (2 * √(‖z.1 j + id 0 • ax k‖ ^ 2))) 0
    simp only [Real.sqrt_sq (norm_nonneg _)] at n
    --> n : HasDerivAt (fun y => ‖z.1 j + id y • ax k‖) (2 * ⟪z.1 j + id 0 • ax k, 1 • ax k⟫ / (2 * ‖z.1 j + id 0 • ax k‖)) 0
    refine (((co_has (z.1 j) k l).mul (n.inv (by simpa using hx))).congr_deriv ?_).congr_of_eventuallyEq (.of_forall fun t => ?_)
    --> ⊢ (if l = k then 1 else 0) * (fun y => ‖z.1 j + id y • ax k‖)⁻¹ 0 + (z.1 j + 0 • ax k).ofLp l * (-(2 * ⟪z.1 j + id 0 • ax k, 1 • ax k⟫ / (2 * ‖z.1 j + id 0 • ax k‖)) / ‖z.1 j + id 0 • ax k‖ ^ 2) = if j = j then … else 0
    · generalize (if l = k then (1 : ℝ) else 0) = d; simp [nv, ax, EuclideanSpace.inner_single_right]; /-> d : ℝ  ⊢ d * ‖z.1 j‖⁻¹ + (z.1 j).ofLp l * (-(2 * (z.1 j).ofLp k / (2 * ‖z.1 j‖)) / ‖z.1 j‖ ^ 2) = (d - (z.1 j).ofLp l * ‖z.1 j‖⁻¹ * ((z.1 j).ofLp k * ‖z.1 j‖⁻¹)) * ‖z.1 j‖⁻¹ -/ ring
    --> t : ℝ  ⊢ … t = ((fun t => (z.1 j + t • ax k).ofLp l) * (fun y => ‖z.1 j + id y • ax k‖)⁻¹) t
    · simp [nv, tw]
  --> h : ¬j = i
  · simpa [nv, tw, h] using hasDerivAt_const (0 : ℝ) _
def sosE (N ω p κ' μ α β ε g : ℝ) : ℝ := (μ * g - ω - p * N * (κ' * α + 2 * β / 3 + 5 * β ^ 2 / 36 + β ^ 2 / (144 * ε))) / 2
lemma sos {p κ' μ α β ε g δ : ℝ} (hp : 0 < p) (hκ : κ = p * κ') (hμ : μ = 1 + N * κ * (κ - κ')) (μ0 : 0 ≤ μ) (hε : 0 < ε)
    (H : ∀ y C : ℝ, μ * (g * y + δ * C) ^ 2 + p * (2 * (1 + 5 * β / 12) * (α * y - β * C) * C + N * (1 + ε) * (α * y - β * C) ^ 2) ≤ ω ^ 2 * y ^ 2)
    (h : Test ψ) : (1 - p) * form av AV ψ + sosE N ω p κ' μ α β ε g * ⟪L ψ, L ψ⟫ ≤ form (HV κ) (HP ω) ψ := by
  let d (k : Fin 3) : ℝ := if 2 = k then 1 else 0
  let F (i k) (w : ℝ × (Fin N → Fin 3 → ℝ)) := (1 + β / 3 - β / 3 * w.2 i 2 ^ 2) * w.2 i k + d k * (β / 3 * w.2 i 2 + (α * w.1 - β * ∑ j, w.2 j 2))
  let F' (i k) (w : ℝ × (Fin N → Fin 3 → ℝ)) := (1 + β / 3 - β / 3 * w.2 i 2 ^ 2) * (1 - w.2 i k ^ 2) - 2 * β / 3 * (d k + w.2 i 2 * w.2 i k) * (d k - w.2 i 2 * w.2 i k)
  have A (i k) := pos_line h (v := tw κ' (i, k)) (pot_nv (F i k) (by fun_prop))
    ((((inv_pot.eval i).fst (F := ℝ)).nv (F' i k) (by fun_prop)).add (pot_cont (continuous_const (y := -(d k * κ' * α)))))
    {z | z.1 i (k + 1) ≠ 0} (isOpen_ne_fun (by fun_prop) continuous_const).measurableSet (co_ae i _) (fun z t => by simp [tw, ax]) fun z hz => by
      --> i : Fin N;  k : Fin 3;  z : Y N;  hz : z ∈ {z | (z.1 i).ofLp (k + 1) ≠ 0}
      --> ⊢ HasLineDerivAt ℝ (fun z => F i k (z.2, nv z)) (F' i k (z.2, nv z) * ‖z.1 i‖⁻¹ + -(d k * κ' * α)) z (tw κ' (i, k))
      have n := nv_has (z := z) (i := i) (fun e => hz (by simp [e])) κ' k
      --> n : ∀ (j : Fin N) (l : Fin 3), HasDerivAt (fun t => nv (z + t • tw κ' (i, k)) j l) (if j = i then ((if l = k then 1 else 0) - nv z i l * nv z i k) * ‖z.1 i‖⁻¹ else 0) 0
      have y : HasDerivAt (fun t : ℝ => (z + t • tw κ' (i, k)).2) (if 2 = k then -κ' else 0) 0 := (hasDerivAt_mul_const _).const_add _
      refine ((((((n i 2).fun_pow 2).const_mul (β / 3)).const_sub (1 + β / 3)).fun_mul (n i k)).fun_add ((((n i 2).const_mul (β / 3)).fun_add
        ((y.const_mul α).fun_sub ((HasDerivAt.fun_sum (u := univ) fun j _ => n j 2).const_mul β))).const_mul (d k))).congr_deriv ?_
      simp only [F', d, if_true, zero_smul, add_zero, sum_ite_eq', mem_univ]; split_ifs <;> norm_num <;> ring
  --> A : ∀ (i : Fin N) (k : Fin 3), Pos fun z => dv (tw κ' (i, k)) ψ z ^ 2 - (F' i k (z.2, nv z) * ‖z.1 i‖⁻¹ + -(d k * κ' * α) - F i k (z.2, nv z) ^ 2) * ψ z ^ 2
  have B := pos_line h (v := (0, 1)) (pot_nv (fun w => g * w.1 + δ * ∑ j, w.2 j 2) (by fun_prop)) (pot_cont (continuous_const (y := g))) .univ .univ
    (.of_forall fun _ => trivial) (by simp) fun z _ => by
      --> z : Y N;  x✝ : z ∈ Set.univ
      --> ⊢ HasLineDerivAt ℝ (fun z => g * (z.2, nv z).1 + δ * ∑ j, (z.2, nv z).2 j 2) g z (0, 1)
      simpa [HasLineDerivAt, nv] using ((hasDerivAt_id (0 : ℝ)).const_add z.2).const_mul g
  --> B : Pos fun z => dv (0, 1) ψ z ^ 2 - (g - (g * (z.2, nv z).1 + δ * ∑ j, (z.2, nv z).2 j 2) ^ 2) * ψ z ^ 2
  have P := ((Pos.sum univ fun i => (Pos.sum univ (A i)).smul (c := p / 2) (by positivity))).add (B.smul (c := μ / 2) (by positivity))
  --> P : Pos fun z => ∑ i, p / 2 * ∑ i_1, (dv (tw κ' (i, i_1)) ψ z ^ 2 - (F' i i_1 (z.2, nv z) * ‖z.1 i‖⁻¹ + -(d i_1 * κ' * α) - F i i_1 (z.2, nv z) ^ 2) * ψ z ^ 2) + μ / 2 * (dv (0, 1) ψ z ^ 2 - (g - (g * (z.2, nv z).1 + δ * ∑ j, (z.2, nv z).2 j 2) ^ 2) * ψ z ^ 2)
  have i1 := (AV_pot.dens h av).const_mul (1 - p); have i2 := (sq_mul h.sq h.sq).const_mul (sosE N ω p κ' μ α β ε g)
  --> i1 : Integrable (fun x => (1 - p) * dens av AV ψ x) volume
  --> i2 : Integrable (fun x => sosE (↑N) ω p κ' μ α β ε g * (ψ x * ψ x)) volume
  have i3 := (HP_pot (ω := ω)).dens h (HV κ)
  --> i3 : Integrable (dens (HV κ) (HP ω) ψ) volume
  rw [inner_L h.sq h.sq, form, form, ← integral_const_mul, ← integral_const_mul, ← integral_add' i1 i2, ← sub_nonneg, ← integral_sub' i3 (i1.add i2)]
  --> ⊢ 0 ≤ ∫ (a : Y N), (dens (HV κ) (HP ω) ψ - ((fun x => (1 - p) * dens av AV ψ x) + fun x => sosE (↑N) ω p κ' μ α β ε g * (ψ x * ψ x))) a
  refine P.2.trans (integral_mono_ae P.1 (i3.sub (i1.add i2)) ((ae_all_iff.2 fun i => co_ae i 0).mono fun z hz => ?_))
  --> z : Y N;  hz : ∀ (i : Fin N), (z.1 i).ofLp 0 ≠ 0
  --> ⊢ (fun z => ∑ i, p / 2 * ∑ i_1, (dv (tw κ' (i, i_1)) ψ z ^ 2 - (F' i i_1 (z.2, nv z) * ‖z.1 i‖⁻¹ + -(d i_1 * κ' * α) - F i i_1 (z.2, nv z) ^ 2) * ψ z ^ 2) + μ / 2 * (dv (0, 1) ψ z ^ 2 - (g - (g * (z.2, nv z).1 + δ * ∑ j, (z.2, nv z).2 j 2) ^ 2) * ψ z ^ 2)) z ≤ … z
  clear P A B i1 i2 i3
  have H := mul_le_mul_of_nonneg_right (H z.2 (∑ j, nv z j 2)) (sq_nonneg (ψ z))
  --> H : (μ * (g * z.2 + δ * ∑ j, nv z j 2) ^ 2 + p * (2 * (1 + 5 * β / 12) * (α * z.2 - β * ∑ j, nv z j 2) * ∑ j, nv z j 2 + ↑N * (1 + ε) * (α * z.2 - β * ∑ j, nv z j 2) ^ 2)) * ψ z ^ 2 ≤ ω ^ 2 * z.2 ^ 2 * ψ z ^ 2
  simp only [Pi.sub_apply, Pi.add_apply, dens, Fintype.sum_sum_type, HV, Sum.elim_inl, Sum.elim_inr, univ_unique, sum_singleton, Fintype.sum_prod_type, HP, AV, F, F']
  generalize α * z.2 - β * ∑ j, nv z j 2 = u at *
  --> u : ℝ
  --> H : (… + p * (2 * (1 + 5 * β / 12) * u * ∑ j, nv z j 2 + ↑N * (1 + ε) * u ^ 2)) * ψ z ^ 2 ≤ ω ^ 2 * z.2 ^ 2 * ψ z ^ 2
  --> ⊢ (long)
  refine (add_le_add (sum_le_sum (g := fun i => ∑ k, dv (tw κ (i, k)) ψ z ^ 2 / 2 - (1 - p) * ∑ k, dv (av (i, k)) ψ z ^ 2 / 2 + p * ψ z ^ 2 * hyV (z.1 i)
    + p * (1 + 5 * β / 12) * u * ψ z ^ 2 * nv z i 2 + (p / 2 * (κ' * α + 2 * β / 3 + 5 * β ^ 2 / 36 + β ^ 2 / (144 * ε) + (1 + ε) * u ^ 2) * ψ z ^ 2
      - κ * (κ - κ') / 2 * dv (0, 1) ψ z ^ 2)) fun i _ => ?_) le_rfl).trans ?_
  --> i : Fin N;  x✝ : i ∈ univ  ⊢ (long)
  · have e : nv z i 0 ^ 2 = 1 - nv z i 1 ^ 2 - nv z i 2 ^ 2 := by
      have := norm_ne_zero_iff.2 fun e : z.1 i = 0 => hz i (by simp [e])
      --> this : ‖z.1 i‖ ≠ 0
      simp only [nv]; field_simp; /-> ⊢ (z.1 i).ofLp 0 ^ 2 = ‖z.1 i‖ ^ 2 - (z.1 i).ofLp 1 ^ 2 - (z.1 i).ofLp 2 ^ 2 -/ linarith [norm_sq3 (z.1 i)]
    have e1 : 0 ≤ 1 - nv z i 2 ^ 2 := by linarith [sq_nonneg (nv z i 0), sq_nonneg (nv z i 1)]
    simp only [dv_tw, d, Fin.sum_univ_three, Fin.reduceEq, if_true, if_false, hyV]
    generalize nv z i 2 = n at *; generalize ‖z.1 i‖⁻¹ = r
    --> n : ℝ;  e : nv z i 0 ^ 2 = 1 - nv z i 1 ^ 2 - n ^ 2;  e1 : 0 ≤ 1 - n ^ 2;  r : ℝ  ⊢ (long)
    rw [← sub_nonneg]
    refine le_of_le_of_eq (b := p / 2 * ψ z ^ 2 * (β ^ 2 / 9 * (n ^ 2 - 1 / 2) ^ 2 + ((ε * u - β * n * (3 / 4 - n ^ 2) / 3) ^ 2 + β ^ 2 / 144 * (1 - n ^ 2) * (4 * n ^ 2 - 1) ^ 2) / ε)) (by positivity) ?_
    rw [hκ]; field_simp; ring_nf; rw [e]; ring
  · simp only [sum_add_distrib, sum_sub_distrib, sum_const, card_univ, Fintype.card_fin, nsmul_eq_mul, ← mul_sum, sosE]
    subst hμ; /-> μ0 : 0 ≤ 1 + ↑N * κ * (κ - κ');  H✝ : ∀ (y C : ℝ), (1 + ↑N * κ * (κ - κ')) * (g * y + δ * C) ^ 2 + p * (2 * (1 + 5 * β / 12) * (α * y - β * C) * C + ↑N * (1 + ε) * (α * y - β * C) ^ 2) ≤ ω ^ 2 * y ^ 2;  H : ((1 + ↑N * κ * (κ - κ')) * (g * z.2 + δ * ∑ j, nv z j 2) ^ 2 + …) * ψ z ^ 2 ≤ ω ^ 2 * z.2 ^ 2 * ψ z ^ 2  ⊢ (long) -/ linarith
end Cav
end

/-! # The sum of squares, from the numerical facts -/
namespace Cav
open Numerics
open scoped RealInnerProductSpace
lemma link_sos (h : Facts) {n} (hn : n = N) (ψ : Y n → ℝ) (t : Test ψ) : (1 - sp) * form av AV ψ + Esos * ⟪L ψ, L ψ⟫ ≤ form (HV kap) (HP om) ψ := by
  obtain ⟨-, p, e, m, a, b⟩ := h.1
  --> p : 0 < sp;  e : 0 < sep;  m : 0 < smu;  a : 0 < q11;  b : q12 ^ 2 ≤ q11 * q22
  have := sos (κ := kap) (ω := om) (κ' := kap / sp) (α := sal) (β := sbe) (g := sga) (δ := sde) p (by field_simp) (by rw [hn, smu]) m.le e (fun y C => ?_) t
  --> this : (1 - sp) * form av AV ψ + sosE (↑n) om sp (kap / sp) smu sal sbe sep sga * ⟪L ψ, L ψ⟫ ≤ form (HV kap) (HP om) ψ
  · rwa [sosE, show (n : ℝ) = N by rw [hn], ← Esos] at this
  --> y C : ℝ
  --> ⊢ smu * (sga * y + sde * C) ^ 2 + sp * (2 * (1 + 5 * sbe / 12) * (sal * y - sbe * C) * C + ↑n * (1 + sep) * (sal * y - sbe * C) ^ 2) ≤ om ^ 2 * y ^ 2
  · have : 0 ≤ q11 * y ^ 2 - 2 * q12 * y * C + q22 * C ^ 2 := by
      apply le_of_mul_le_mul_left _ a; /-> ⊢ q11 * 0 ≤ q11 * (q11 * y ^ 2 - 2 * q12 * y * C + q22 * C ^ 2) -/ linarith [sq_nonneg (q11 * y - q12 * C), mul_le_mul_of_nonneg_right b (sq_nonneg C)]
    rw [q11, q12, q22] at this; rw [hn]; /-> this : 0 ≤ (om ^ 2 - smu * sga ^ 2 - sp * ↑N * (1 + sep) * sal ^ 2) * y ^ 2 - 2 * (smu * sga * sde + sp * sal * (1 + 5 * sbe / 12 - ↑N * (1 + sep) * sbe)) * y * C + (sp * sbe * (2 * (1 + 5 * sbe / 12) - ↑N * (1 + sep) * sbe) - smu * sde ^ 2) * C ^ 2  ⊢ smu * (sga * y + sde * C) ^ 2 + sp * (… + ↑N * (1 + sep) * (sal * y - sbe * C) ^ 2) ≤ om ^ 2 * y ^ 2 -/ linarith
lemma link_claim (h : Facts) {n} (hn : n = N) (b : ℝ) : Claim b ↔ ∀ ψ : Y n → ℝ, Test ψ → b * ⟪L ψ, L ψ⟫ ≤ form (HV kap) (HP om) ψ := by
  obtain rfl : n = atoms := hn.trans (by norm_num [N, atoms])
  --> ⊢ Claim b ↔ ∀ (ψ : Y atoms → ℝ), Test ψ → b * ⟪L ψ, L ψ⟫ ≤ form (HV kap) (HP om) ψ
  have a : om = frequency := by norm_num [om, frequency]
  have c : lam = coupling := by norm_num [lam, coupling]
  rw [claim_iff b (a ▸ h.1.1.ne'), kap, a, c]
end Cav

/-! # Two modes (the first p orbital and the photon), and their quasi-particles -/
noncomputable section
namespace Cav
open Filter Topology Finset
open scoped RealInnerProductSpace
abbrev V := ℕ → ℕ → ℝ
def lad (a b c d : ℝ) : V →ₗ[ℝ] V where
  toFun f i j := a * f (i + 1) j + b * i * f (i - 1) j + c * f i (j + 1) + d * j * f i (j - 1)
  map_add' f g := by ext i j; simp only [Pi.add_apply]; /-> i j : ℕ  ⊢ a * (f (i + 1) j + g (i + 1) j) + b * ↑i * (f (i - 1) j + g (i - 1) j) + c * (f i (j + 1) + g i (j + 1)) + d * ↑j * (f i (j - 1) + g i (j - 1)) = a * f (i + 1) j + b * ↑i * f (i - 1) j + c * f i (j + 1) + d * ↑j * f i (j - 1) + (a * g (i + 1) j + b * ↑i * g (i - 1) j + c * g i (j + 1) + d * ↑j * g i (j - 1)) -/ ring
  map_smul' f g := by ext i j; simp; /-> i j : ℕ  ⊢ a * (f * g (i + 1) j) + b * ↑i * (f * g (i - 1) j) + c * (f * g i (j + 1)) + d * ↑j * (f * g i (j - 1)) = f * (a * g (i + 1) j + b * ↑i * g (i - 1) j + c * g i (j + 1) + d * ↑j * g i (j - 1)) -/ ring
variable {a b c d : ℝ} {f g h : V} {J D : ℕ}
lemma lad_apply (i j) : lad a b c d f i j = a * f (i + 1) j + b * i * f (i - 1) j + c * f i (j + 1) + d * j * f i (j - 1) := rfl
lemma lad_comm {a' b' c' d'} (x : ℝ) (e : a * b' - b * a' + c * d' - d * c' = x) (f) :
    lad a b c d (lad a' b' c' d' f) = lad a' b' c' d' (lad a b c d f) + x • f := by
  subst e; ext i j; /-> i j : ℕ  ⊢ (lad a b c d) ((lad a' b' c' d') f) i j = ((lad a' b' c' d') ((lad a b c d) f) + (a * b' - b * a' + c * d' - d * c') • f) i j -/ cases i <;> cases j <;> simp [lad_apply] <;> ring
def ff (n m : ℕ) : ℝ := n.factorial * m.factorial
lemma ff_pos (n m) : 0 < ff n m := by unfold ff; /-> ⊢ 0 < ↑n.factorial * ↑m.factorial -/ positivity
lemma ff_succ (n m) : ff (n + 1) m = (n + 1) * ff n m := by simp [ff, Nat.factorial_succ, mul_assoc]
lemma ff_comm (n m) : ff n m = ff m n := mul_comm _ _
def Supp (D : ℕ) : Submodule ℝ V where
  carrier := {f | ∀ i j, D ≤ i + j → f i j = 0}
  add_mem' a b i j h := by simp [a i j h, b i j h]
  zero_mem' _ _ _ := rfl
  smul_mem' _ _ a i j h := by simp [a i j h]
lemma supp_mono {D'} (s : f ∈ Supp D) (h : D ≤ D' := by omega) : f ∈ Supp D' := fun i j k => s i j (h.trans k)
lemma supp_lad (s : f ∈ Supp D) : lad a b c d f ∈ Supp (D + 1) := fun i j k => by
  --> ⊢ (lad a b c d) f i j = 0
  rw [lad_apply, s (i + 1) j (by omega), s (i - 1) j (by omega), s i (j + 1) (by omega), s i (j - 1) (by omega)]; /-> ⊢ a * 0 + b * ↑i * 0 + c * 0 + d * ↑j * 0 = 0 -/ simp
def dot (J : ℕ) : V →ₗ[ℝ] V →ₗ[ℝ] ℝ := LinearMap.mk₂ ℝ (fun f g => ∑ i ∈ range J, ∑ j ∈ range J, f i j * g i j / ff i j)
  (by simp [add_mul, add_div, sum_add_distrib]) (by simp [mul_sum, mul_assoc, mul_div_assoc])
  (by simp [mul_add, add_div, sum_add_distrib]) (by simp [mul_sum, mul_left_comm, mul_div_assoc])
lemma dot_apply : dot J f g = ∑ i ∈ range J, ∑ j ∈ range J, f i j * g i j / ff i j := rfl
lemma dot_comm : dot J f g = dot J g f := by simp only [dot_apply, mul_comm]
lemma dot_nonneg : 0 ≤ dot J f f := by rw [dot_apply]; /-> ⊢ 0 ≤ ∑ i ∈ range J, ∑ j ∈ range J, f i j * f i j / ff i j -/ exact sum_nonneg fun _ _ => sum_nonneg fun _ _ => div_nonneg (mul_self_nonneg _) (ff_pos _ _).le
lemma lad_split : lad a b c d f = a • lad 1 0 0 0 f + b • lad 0 1 0 0 f + c • flip (lad 1 0 0 0 (flip f)) + d • flip (lad 0 1 0 0 (flip f)) := by
  ext i j; simp [lad_apply, flip]; /-> i j : ℕ  ⊢ a * f (i + 1) j + b * ↑i * f (i - 1) j + c * f i (j + 1) + d * ↑j * f i (j - 1) = a * f (i + 1) j + b * (↑i * f (i - 1) j) + c * f i (j + 1) + d * (↑j * f i (j - 1)) -/ ring
lemma dot_lad (s : f ∈ Supp D) (hJ : D < J) (g) : dot J (lad a b c d f) g = dot J f (lad b a d c g) := by
  obtain ⟨J, rfl⟩ : ∃ K, J = K + 1 := ⟨J - 1, by omega⟩
  --> ⊢ ((dot (J + 1)) ((lad a b c d) f)) g = ((dot (J + 1)) f) ((lad b a d c) g)
  have A (f g : V) (z : ∀ j, f (J + 1) j * g J j = 0) : dot (J + 1) (lad 1 0 0 0 f) g = dot (J + 1) f (lad 0 1 0 0 g) := by
    rw [dot_apply, dot_apply, sum_range_succ, sum_range_succ' (fun i => ∑ j ∈ _, _)]; congr 1
    --> ⊢ ∑ x ∈ range J, ∑ j ∈ range (J + 1), (lad 1 0 0 0) f x j * g x j / ff x j = ∑ k ∈ range J, ∑ j ∈ range (J + 1), f (k + 1) j * (lad 0 1 0 0) g (k + 1) j / ff (k + 1) j
    · refine sum_congr rfl fun i _ => sum_congr rfl fun j _ => ?_
      --> i : ℕ;  x✝¹ : i ∈ range J;  j : ℕ;  x✝ : j ∈ range (J + 1)
      --> ⊢ (lad 1 0 0 0) f i j * g i j / ff i j = f (i + 1) j * (lad 0 1 0 0) g (i + 1) j / ff (i + 1) j
      simp [lad_apply, ff_succ]; /-> ⊢ f (i + 1) j * g i j / ff i j = f (i + 1) j * ((↑i + 1) * g i j) / ((↑i + 1) * ff i j) -/ field_simp
    --> ⊢ ∑ j ∈ range (J + 1), (lad 1 0 0 0) f J j * g J j / ff J j = ∑ j ∈ range (J + 1), f 0 j * (lad 0 1 0 0) g 0 j / ff 0 j
    · simp [lad_apply, z]
  have T (f g : V) : dot (J + 1) (flip f) g = dot (J + 1) f (flip g) := by rw [dot_apply, dot_apply, sum_comm]; /-> ⊢ ∑ y ∈ range (J + 1), ∑ x ∈ range (J + 1), flip f x y * g x y / ff x y = ∑ i ∈ range (J + 1), ∑ j ∈ range (J + 1), f i j * flip g i j / ff i j -/ simp only [flip, ff_comm]
  rw [lad_split, lad_split (a := b)]; simp only [map_add, map_smul, LinearMap.add_apply, LinearMap.smul_apply]
  --> ⊢ a • ((dot (J + 1)) ((lad 1 0 0 0) f)) g + b • ((dot (J + 1)) ((lad 0 1 0 0) f)) g + c • ((dot (J + 1)) (flip ((lad 1 0 0 0) (flip f)))) g + d • ((dot (J + 1)) (flip ((lad 0 1 0 0) (flip f)))) g = b • ((dot (J + 1)) f) ((lad 1 0 0 0) g) + a • ((dot (J + 1)) f) ((lad 0 1 0 0) g) + d • ((dot (J + 1)) f) (flip ((lad 1 0 0 0) (flip g))) + c • ((dot (J + 1)) f) (flip ((lad 0 1 0 0) (flip g)))
  rw [A f g fun j => by simp [s (J + 1) j (by omega)], dot_comm (f := lad 0 1 0 0 f), ← A g f fun j => by simp [s J j (by omega)], dot_comm (g := f),
    T, T, A (flip f) (flip g) fun j => by simp [flip, s j (J + 1) (by omega)], T, dot_comm (g := flip g),
    ← A (flip g) (flip f) fun j => by simp [flip, s j J (by omega)], dot_comm (g := flip f), T]
  --> ⊢ … + b • ((dot (J + 1)) f) ((lad 1 0 0 0) g) + … + d • ((dot (J + 1)) f) (flip ((lad 1 0 0 0) (flip g))) = b • ((dot (J + 1)) f) ((lad 1 0 0 0) g) + a • ((dot (J + 1)) f) ((lad 0 1 0 0) g) + d • ((dot (J + 1)) f) (flip ((lad 1 0 0 0) (flip g))) + c • ((dot (J + 1)) f) (flip ((lad 0 1 0 0) (flip g)))
  abel

/-- Rapidly decreasing states. -/
def Dec : Submodule ℝ V where
  carrier := {g | ∀ p : ℕ, ∃ C, ∀ n m : ℕ, (n + m + 1) ^ p * g n m ^ 2 ≤ C * ff n m}
  add_mem' {f g} a b p := by
    --> ⊢ ∃ C, ∀ (n m : ℕ), (↑n + ↑m + 1) ^ p * (f + g) n m ^ 2 ≤ C * ff n m
    obtain ⟨C, a⟩ := a p; obtain ⟨D, b⟩ := b p
    --> C : ℝ;  a : ∀ (n m : ℕ), (↑n + ↑m + 1) ^ p * f n m ^ 2 ≤ C * ff n m;  D : ℝ
    --> b : ∀ (n m : ℕ), (↑n + ↑m + 1) ^ p * g n m ^ 2 ≤ D * ff n m
    refine ⟨2 * C + 2 * D, fun n m => ?_⟩
    --> n m : ℕ  ⊢ (↑n + ↑m + 1) ^ p * (f + g) n m ^ 2 ≤ (2 * C + 2 * D) * ff n m
    simp only [Pi.add_apply]; /-> ⊢ (↑n + ↑m + 1) ^ p * (f n m + g n m) ^ 2 ≤ (2 * C + 2 * D) * ff n m -/ linarith [a n m, b n m, show 0 ≤ (n + m + 1) ^ p * (f n m - g n m) ^ 2 by positivity]
  zero_mem' _ := ⟨0, by simp⟩
  smul_mem' c f a p := by
    --> ⊢ ∃ C, ∀ (n m : ℕ), (↑n + ↑m + 1) ^ p * (c • f) n m ^ 2 ≤ C * ff n m
    obtain ⟨C, a⟩ := a p
    --> C : ℝ;  a : ∀ (n m : ℕ), (↑n + ↑m + 1) ^ p * f n m ^ 2 ≤ C * ff n m
    exact ⟨c ^ 2 * C, fun n m => by simp only [Pi.smul_apply, smul_eq_mul]; /-> n m : ℕ  ⊢ (↑n + ↑m + 1) ^ p * (c * f n m) ^ 2 ≤ c ^ 2 * C * ff n m -/ linarith [mul_le_mul_of_nonneg_left (a n m) (sq_nonneg c)]⟩
lemma dec_lad (s : f ∈ Dec) : lad a b c d f ∈ Dec := by
  have T {f} (s : f ∈ Dec) : flip f ∈ Dec := fun p => (s p).imp fun C h n m => by rw [ff_comm, add_comm (n : ℝ)]; /-> s✝ : f✝ ∈ Dec;  p : ℕ;  C : ℝ;  h : ∀ (n m : ℕ), (↑n + ↑m + 1) ^ p * f n m ^ 2 ≤ C * ff n m;  n m : ℕ  ⊢ (↑m + ↑n + 1) ^ p * flip f n m ^ 2 ≤ C * ff m n -/ exact h m n
  have A {f} (s : f ∈ Dec) : lad 1 0 0 0 f ∈ Dec := fun p => (s (p + 1)).imp fun C h n m => by
    --> s✝ : f✝ ∈ Dec;  p : ℕ;  C : ℝ;  h : ∀ (n m : ℕ), (↑n + ↑m + 1) ^ (p + 1) * f n m ^ 2 ≤ C * ff n m
    --> n m : ℕ  ⊢ (↑n + ↑m + 1) ^ p * (lad 1 0 0 0) f n m ^ 2 ≤ C * ff n m
    have := h (n + 1) m
    --> this : (↑(n + 1) + ↑m + 1) ^ (p + 1) * f (n + 1) m ^ 2 ≤ C * ff (n + 1) m
    rw [ff_succ, mul_left_comm, pow_succ', mul_assoc] at this
    --> this : (↑(n + 1) + ↑m + 1) * ((↑(n + 1) + ↑m + 1) ^ p * f (n + 1) m ^ 2) ≤ (↑n + 1) * (C * ff n m)
    refine le_of_mul_le_mul_left (le_trans ?_ this) (by positivity)
    --> ⊢ (↑n + 1) * ((↑n + ↑m + 1) ^ p * (lad 1 0 0 0) f n m ^ 2) ≤ (↑(n + 1) + ↑m + 1) * ((↑(n + 1) + ↑m + 1) ^ p * f (n + 1) m ^ 2)
    simp only [lad_apply, one_mul, zero_mul, add_zero]; push_cast; /-> ⊢ (↑n + 1) * ((↑n + ↑m + 1) ^ p * f (n + 1) m ^ 2) ≤ (↑n + 1 + ↑m + 1) * ((↑n + 1 + ↑m + 1) ^ p * f (n + 1) m ^ 2) -/ gcongr <;> linarith [Nat.cast_nonneg (α := ℝ) m]
  have B {f} (s : f ∈ Dec) : lad 0 1 0 0 f ∈ Dec := fun p => by
    --> s✝ : f✝ ∈ Dec;  p : ℕ  ⊢ ∃ C, ∀ (n m : ℕ), (↑n + ↑m + 1) ^ p * (lad 0 1 0 0) f n m ^ 2 ≤ C * ff n m
    obtain ⟨C, h⟩ := s (p + 1)
    --> C : ℝ;  h : ∀ (n m : ℕ), (↑n + ↑m + 1) ^ (p + 1) * f n m ^ 2 ≤ C * ff n m
    have : 0 ≤ C := nonneg_of_mul_nonneg_left (le_trans (by positivity) (h 0 0)) (ff_pos _ _)
    refine ⟨2 ^ p * C, fun n m => ?_⟩
    --> n m : ℕ  ⊢ (↑n + ↑m + 1) ^ p * (lad 0 1 0 0) f n m ^ 2 ≤ 2 ^ p * C * ff n m
    cases n with
    --> ⊢ (↑0 + ↑m + 1) ^ p * (lad 0 1 0 0) f 0 m ^ 2 ≤ 2 ^ p * C * ff 0 m
    | zero => have := ff_pos 0 m; simp only [lad_apply, Nat.cast_zero, zero_mul, mul_zero, add_zero, zero_pow two_ne_zero]; /-> this : 0 < ff 0 m  ⊢ 0 ≤ 2 ^ p * C * ff 0 m -/ positivity
    | succ n =>
      --> ⊢ (↑(n + 1) + ↑m + 1) ^ p * (lad 0 1 0 0) f (n + 1) m ^ 2 ≤ 2 ^ p * C * ff (n + 1) m
      have := Nat.cast_nonneg (α := ℝ) m; have := Nat.cast_nonneg (α := ℝ) n
      --> this✝ : 0 ≤ ↑m;  this : 0 ≤ ↑n
      calc _ = (n + 1) * ((n + m + 2 : ℝ) ^ p * (n + 1) * f n m ^ 2) := by simp [lad_apply]; /-> ⊢ (↑n + 1 + ↑m + 1) ^ p * ((↑n + 1) * f n m) ^ 2 = (↑n + 1) * ((↑n + ↑m + 2) ^ p * (↑n + 1) * f n m ^ 2) -/ ring
        _ ≤ (n + 1) * ((2 * (n + m + 1 : ℝ)) ^ p * (n + m + 1) * f n m ^ 2) := by gcongr <;> linarith
        _ = (n + 1) * 2 ^ p * ((n + m + 1 : ℝ) ^ (p + 1) * f n m ^ 2) := by rw [mul_pow]; /-> ⊢ (↑n + 1) * (2 ^ p * (↑n + ↑m + 1) ^ p * (↑n + ↑m + 1) * f n m ^ 2) = … -/ ring
        _ ≤ _ := by grw [h n m]; rw [ff_succ]; /-> ⊢ (↑n + 1) * 2 ^ p * (C * ff n m) ≤ 2 ^ p * C * ((↑n + 1) * ff n m) -/ linarith
  rw [lad_split]
  --> ⊢ a • (lad 1 0 0 0) f + b • (lad 0 1 0 0) f + c • flip ((lad 1 0 0 0) (flip f)) + d • flip ((lad 0 1 0 0) (flip f)) ∈ Dec
  exact add_mem (add_mem (add_mem (Dec.smul_mem _ (A s)) (Dec.smul_mem _ (B s))) (Dec.smul_mem _ (T (A (T s))))) (Dec.smul_mem _ (T (B (T s))))
def ip (g h : V) : ℝ := ∑' z : ℕ × ℕ, g z.1 z.2 * h z.1 z.2 / ff z.1 z.2
lemma summable_inv2 : Summable fun n : ℕ => 1 / ((n : ℝ) + 1) ^ 2 := by
  simpa using (summable_nat_add_iff 1).2 (Real.summable_one_div_nat_pow.2 one_lt_two)
lemma ip_has (s : f ∈ Dec) (t : g ∈ Dec) : HasSum (fun z : ℕ × ℕ => f z.1 z.2 * g z.1 z.2 / ff z.1 z.2) (ip f g) := by
  obtain ⟨C, a⟩ := s 4; obtain ⟨D, b⟩ := t 4
  --> C : ℝ;  a : ∀ (n m : ℕ), (↑n + ↑m + 1) ^ 4 * f n m ^ 2 ≤ C * ff n m;  D : ℝ
  --> b : ∀ (n m : ℕ), (↑n + ↑m + 1) ^ 4 * g n m ^ 2 ≤ D * ff n m
  refine (((summable_inv2.mul_of_nonneg summable_inv2 (fun _ => by simp only [Pi.zero_apply]; positivity) fun _ => by simp only [Pi.zero_apply]; positivity).mul_left (C + D)).of_norm_bounded fun ⟨n, m⟩ => ?_).hasSum
  --> x✝ : ℕ × ℕ;  n m : ℕ
  --> ⊢ ‖f (n, m).1 (n, m).2 * g (n, m).1 (n, m).2 / ff (n, m).1 (n, m).2‖ ≤ (C + D) * (1 / (↑(n, m).1 + 1) ^ 2 * (1 / (↑(n, m).2 + 1) ^ 2))
  dsimp only
  --> ⊢ ‖f n m * g n m / ff n m‖ ≤ (C + D) * (1 / (↑n + 1) ^ 2 * (1 / (↑m + 1) ^ 2))
  rw [norm_div, Real.norm_of_nonneg (ff_pos _ _).le, one_div_mul_one_div, mul_one_div, div_le_div_iff₀ (ff_pos _ _) (by positivity)]
  --> ⊢ ‖f n m * g n m‖ * ((↑n + 1) ^ 2 * (↑m + 1) ^ 2) ≤ (C + D) * ff n m
  calc _ ≤ (f n m ^ 2 + g n m ^ 2) * ((n + m + 1) ^ 2 * (n + m + 1) ^ 2) := by
        gcongr
        --> ⊢ ‖f n m * g n m‖ ≤ f n m ^ 2 + g n m ^ 2
        · exact abs_le.2 ⟨by nlinarith [sq_nonneg (f n m + g n m)], by nlinarith [sq_nonneg (f n m - g n m)]⟩
        --> ⊢ ↑n ≤ ↑n + ↑m
        all_goals simp
    _ ≤ _ := by linarith [a n m, b n m]
lemma ip_comm : ip f g = ip g f := by simp only [ip, mul_comm]
lemma ip_smul : ip (a • f) g = a * ip f g := by simp [ip, ← tsum_mul_left, mul_assoc, mul_div_assoc]
lemma ip_add (s : f ∈ Dec) (t : g ∈ Dec) (u : h ∈ Dec) : ip (f + g) h = ip f h + ip g h :=
  (ip_has (add_mem s t) u).unique (by simpa [add_mul, add_div] using (ip_has s u).add (ip_has t u))
lemma ip_sum {ι} (S : Finset ι) {f : ι → V} (s : ∀ i, f i ∈ Dec) (u : h ∈ Dec) : ip (∑ i ∈ S, f i) h = ∑ i ∈ S, ip (f i) h :=
  (ip_has (sum_mem fun i _ => s i) u).unique (by simpa [sum_mul, sum_div] using hasSum_sum (s := S) fun i _ => ip_has (s i) u)
lemma ip_lad (s : f ∈ Dec) (t : g ∈ Dec) : ip (lad a b c d f) g = ip (lad b a d c g) f := by
  have A (f g : V) : ip (lad 1 0 0 0 f) g = ip (lad 0 1 0 0 g) f := by
    refine Eq.trans ?_ (Function.Injective.tsum_eq (g := fun z : ℕ × ℕ => (z.1 + 1, z.2)) (fun x y e => by simpa [Prod.ext_iff] using e) ?_)
    --> ⊢ ip ((lad 1 0 0 0) f) g = ∑' (c : ℕ × ℕ), (lad 0 1 0 0) g (c.1 + 1, c.2).1 (c.1 + 1, c.2).2 * f (c.1 + 1, c.2).1 (c.1 + 1, c.2).2 / ff (c.1 + 1, c.2).1 (c.1 + 1, c.2).2
    · refine tsum_congr fun z => ?_; simp [lad_apply, ff_succ]; /-> z : ℕ × ℕ  ⊢ f (z.1 + 1) z.2 * g z.1 z.2 / ff z.1 z.2 = (↑z.1 + 1) * g z.1 z.2 * f (z.1 + 1) z.2 / ((↑z.1 + 1) * ff z.1 z.2) -/ field_simp
    --> ⊢ (Function.support fun z => (lad 0 1 0 0) g z.1 z.2 * f z.1 z.2 / ff z.1 z.2) ⊆ Set.range fun z => (z.1 + 1, z.2)
    · rintro ⟨_ | n, m⟩ k
      --> m : ℕ;  k : (0, m) ∈ Function.support fun z => (lad 0 1 0 0) g z.1 z.2 * f z.1 z.2 / ff z.1 z.2
      --> ⊢ (0, m) ∈ Set.range fun z => (z.1 + 1, z.2)
      · simp [lad_apply] at k
      --> m n : ℕ;  k : (n + 1, m) ∈ Function.support fun z => (lad 0 1 0 0) g z.1 z.2 * f z.1 z.2 / ff z.1 z.2
      --> ⊢ (n + 1, m) ∈ Set.range fun z => (z.1 + 1, z.2)
      · exact ⟨(n, m), rfl⟩
  have B (f g : V) : ip (lad 0 0 1 0 f) g = ip (lad 0 0 0 1 g) f := by
    have T (f g : V) : ip f g = ip (flip f) (flip g) := ((Equiv.prodComm ℕ ℕ).tsum_eq _).symm.trans (tsum_congr fun z => by simp [flip, ff_comm])
    rw [T, T _ f]; /-> ⊢ ip (flip ((lad 0 0 1 0) f)) (flip g) = ip (flip ((lad 0 0 0 1) g)) (flip f) -/ convert A (flip f) (flip g) using 2 <;> ext <;> simp [flip, lad_apply]
  have S {f g} (s : f ∈ Dec) (t : g ∈ Dec) (a b c d) : ip (lad a b c d f) g =
      a * ip (lad 1 0 0 0 f) g + b * ip (lad 0 1 0 0 f) g + c * ip (lad 0 0 1 0 f) g + d * ip (lad 0 0 0 1 f) g := by
    refine (ip_has (dec_lad s) t).unique (HasSum.congr_fun (((((ip_has (dec_lad s) t).mul_left a).add ((ip_has (dec_lad s) t).mul_left b)).add
      ((ip_has (dec_lad s) t).mul_left c)).add ((ip_has (dec_lad s) t).mul_left d)) fun z => ?_)
    --> z : ℕ × ℕ
    --> ⊢ (lad a b c d) f z.1 z.2 * g z.1 z.2 / ff z.1 z.2 = a * ((lad 1 0 0 0) f z.1 z.2 * g z.1 z.2 / ff z.1 z.2) + b * ((lad 0 1 0 0) f z.1 z.2 * g z.1 z.2 / ff z.1 z.2) + c * ((lad 0 0 1 0) f z.1 z.2 * g z.1 z.2 / ff z.1 z.2) + d * ((lad 0 0 0 1) f z.1 z.2 * g z.1 z.2 / ff z.1 z.2)
    simp only [lad_apply]; ring
  rw [S s t, S t s, A f g, A g f, B f g, B g f]; /-> ⊢ a * ip ((lad 0 1 0 0) g) f + b * ip ((lad 0 1 0 0) f) g + c * ip ((lad 0 0 0 1) g) f + d * ip ((lad 0 0 0 1) f) g = b * ip ((lad 0 1 0 0) f) g + a * ip ((lad 0 1 0 0) g) f + d * ip ((lad 0 0 0 1) f) g + c * ip ((lad 0 0 0 1) g) f -/ ring

def gau (p q r : ℝ) (n m : ℕ) : ℝ :=
  if n = 0 then if m = 0 then 1 else r * (m - 1 : ℕ) * gau p q r n (m - 2)
  else p * (n - 1 : ℕ) * gau p q r (n - 2) m + q * m * gau p q r (n - 1) (m - 1)
termination_by n + m
lemma gau_a (p q r n m) : gau p q r (n + 1) m = p * n * gau p q r (n - 1) m + q * m * gau p q r n (m - 1) := by rw [gau]; /-> ⊢ (if n + 1 = 0 then if m = 0 then 1 else r * ↑(m - 1) * gau p q r (n + 1) (m - 2) else p * ↑(n + 1 - 1) * gau p q r (n + 1 - 2) m + q * ↑m * gau p q r (n + 1 - 1) (m - 1)) = … -/ simp
lemma gau_b (p q r n) : ∀ m, gau p q r n (m + 1) = q * n * gau p q r (n - 1) m + r * m * gau p q r n (m - 1) := by
  induction n using Nat.strong_induction_on with | _ n ih =>
  --> ih : ∀ m < n, ∀ (m_1 : ℕ), gau p q r m (m_1 + 1) = q * ↑m * gau p q r (m - 1) m_1 + r * ↑m_1 * gau p q r m (m_1 - 1)
  intro m
  --> m : ℕ
  rcases n with _ | n
  --> ih : ∀ m < 0, ∀ (m_1 : ℕ), gau p q r m (m_1 + 1) = q * ↑m * gau p q r (m - 1) m_1 + r * ↑m_1 * gau p q r m (m_1 - 1)
  --> ⊢ gau p q r 0 (m + 1) = q * ↑0 * gau p q r (0 - 1) m + r * ↑m * gau p q r 0 (m - 1)
  · rw [gau]; /-> ⊢ (if 0 = 0 then if m + 1 = 0 then 1 else r * ↑(m + 1 - 1) * gau p q r 0 (m + 1 - 2) else p * ↑(0 - 1) * gau p q r (0 - 2) (m + 1) + q * ↑(m + 1) * gau p q r (0 - 1) (m + 1 - 1)) = … -/ simp
  --> ih : ∀ m < n + 1, …
  --> ⊢ gau p q r (n + 1) (m + 1) = q * ↑(n + 1) * gau p q r (n + 1 - 1) m + r * ↑m * gau p q r (n + 1) (m - 1)
  rw [gau_a, ih (n - 1) (by omega), gau_a p q r n (m - 1), Nat.add_sub_cancel, Nat.add_sub_cancel]
  --> ⊢ p * ↑n * (q * ↑(n - 1) * gau p q r (n - 1 - 1) m + r * ↑m * gau p q r (n - 1) (m - 1)) + q * ↑(m + 1) * gau p q r n m = q * ↑(n + 1) * gau p q r n m + r * ↑m * (p * ↑n * gau p q r (n - 1) (m - 1) + q * ↑(m - 1) * gau p q r n (m - 1 - 1))
  have A : n * gau p q r n m = n * (p * (n - 1 : ℕ) * gau p q r (n - 1 - 1) m + q * m * gau p q r (n - 1) (m - 1)) := by cases n <;> simp [gau_a]
  have B : m * gau p q r n m = m * (q * n * gau p q r (n - 1) (m - 1) + r * (m - 1 : ℕ) * gau p q r n (m - 1 - 1)) := by cases m <;> simp [ih n]
  push_cast; /-> ⊢ … + q * (↑m + 1) * gau p q r n m = q * (↑n + 1) * gau p q r n m + … -/ linear_combination q * B - q * A
lemma gau_le {p q r ρ : ℝ} (h1 : |p| + |q| ≤ ρ) (h2 : |r| + |q| ≤ ρ) (n m) : gau p q r n m ^ 2 ≤ ρ ^ (n + m) * ff n m := by
  have ρ0 : 0 ≤ ρ := le_trans (by positivity) h1
  have key (G : V) (p : ℝ) (n m : ℕ) (h : |p| + |q| ≤ ρ) (l : m ≤ n + 1) (ih : ∀ i j, i + j < n + 1 + m → G i j ^ 2 ≤ ρ ^ (i + j) * ff i j) :
      (p * n * G (n - 1) m + q * m * G n (m - 1)) ^ 2 ≤ ρ ^ (n + 1 + m) * ff (n + 1) m := by
    have F := ff_pos (n + 1) m
    --> F : 0 < ff (n + 1) m
    rcases Nat.eq_zero_or_pos (n + m) with z | z
    --> z : n + m = 0
    · obtain ⟨rfl, rfl⟩ : n = 0 ∧ m = 0 := by omega
      --> ⊢ (p * ↑0 * G (0 - 1) 0 + q * ↑0 * G 0 (0 - 1)) ^ 2 ≤ ρ ^ (0 + 1 + 0) * ff (0 + 1) 0
      simpa [ff]
    --> z : n + m > 0
    have A : |n * G (n - 1) m| ≤ √(ρ ^ (n + m - 1) * ff (n + 1) m) := by
      rcases n with _ | n; /-> l : m ≤ 0 + 1;  ih : ∀ (i j : ℕ), i + j < 0 + 1 + m → G i j ^ 2 ≤ ρ ^ (i + j) * ff i j;  F : 0 < ff (0 + 1) m;  z : 0 + m > 0  ⊢ |↑0 * G (0 - 1) m| ≤ √(ρ ^ (0 + m - 1) * ff (0 + 1) m) -/ simp
      --> l : m ≤ n + 1 + 1;  ih : ∀ (i j : ℕ), i + j < n + 1 + 1 + m → G i j ^ 2 ≤ ρ ^ (i + j) * ff i j
      --> F : 0 < ff (n + 1 + 1) m;  z : n + 1 + m > 0
      --> ⊢ |↑(n + 1) * G (n + 1 - 1) m| ≤ √(ρ ^ (n + 1 + m - 1) * ff (n + 1 + 1) m)
      refine Real.abs_le_sqrt ?_
      --> ⊢ (↑(n + 1) * G (n + 1 - 1) m) ^ 2 ≤ ρ ^ (n + 1 + m - 1) * ff (n + 1 + 1) m
      have := ff_pos n m
      --> this : 0 < ff n m
      rw [mul_pow, Nat.add_sub_cancel, show n + 1 + m - 1 = n + m by omega, ff_succ, ff_succ]; grw [ih n m (by omega)]
      --> ⊢ ↑(n + 1) ^ 2 * (ρ ^ (n + m) * ff n m) ≤ ρ ^ (n + m) * ((↑(n + 1) + 1) * ((↑n + 1) * ff n m))
      push_cast; /-> ⊢ (↑n + 1) ^ 2 * (ρ ^ (n + m) * ff n m) ≤ ρ ^ (n + m) * ((↑n + 1 + 1) * ((↑n + 1) * ff n m)) -/ linarith [show 0 ≤ ρ ^ (n + m) * ff n m * (n + 1) by positivity]
    have B : |m * G n (m - 1)| ≤ √(ρ ^ (n + m - 1) * ff (n + 1) m) := by
      rcases m with _ | m; /-> l : 0 ≤ n + 1;  ih : ∀ (i j : ℕ), i + j < n + 1 + 0 → G i j ^ 2 ≤ ρ ^ (i + j) * ff i j;  F : 0 < ff (n + 1) 0;  z : n + 0 > 0;  A : |↑n * G (n - 1) 0| ≤ √(ρ ^ (n + 0 - 1) * ff (n + 1) 0)  ⊢ |↑0 * G n (0 - 1)| ≤ √(ρ ^ (n + 0 - 1) * ff (n + 1) 0) -/ simp
      --> l : m + 1 ≤ n + 1;  ih : ∀ (i j : ℕ), i + j < n + 1 + (m + 1) → G i j ^ 2 ≤ ρ ^ (i + j) * ff i j
      --> F : 0 < ff (n + 1) (m + 1);  z : n + (m + 1) > 0
      --> A : |↑n * G (n - 1) (m + 1)| ≤ √(ρ ^ (n + (m + 1) - 1) * ff (n + 1) (m + 1))
      --> ⊢ |↑(m + 1) * G n (m + 1 - 1)| ≤ √(ρ ^ (n + (m + 1) - 1) * ff (n + 1) (m + 1))
      refine Real.abs_le_sqrt ?_
      --> ⊢ (↑(m + 1) * G n (m + 1 - 1)) ^ 2 ≤ ρ ^ (n + (m + 1) - 1) * ff (n + 1) (m + 1)
      have := ff_pos n m
      --> this : 0 < ff n m
      have : (0 : ℝ) ≤ n - m := by simp; /-> ⊢ m ≤ n -/ omega
      rw [mul_pow, Nat.add_sub_cancel, show n + (m + 1) - 1 = n + m by omega, ff_succ, ff_comm n (m + 1), ff_succ, ff_comm m]; grw [ih n m (by omega)]
      --> ⊢ ↑(m + 1) ^ 2 * (ρ ^ (n + m) * ff n m) ≤ ρ ^ (n + m) * ((↑n + 1) * ((↑m + 1) * ff n m))
      push_cast; /-> ⊢ (↑m + 1) ^ 2 * (ρ ^ (n + m) * ff n m) ≤ ρ ^ (n + m) * ((↑n + 1) * ((↑m + 1) * ff n m)) -/ linarith [show 0 ≤ ρ ^ (n + m) * ff n m * (m + 1) * (n - m) by positivity]
    have : |p * n * G (n - 1) m + q * m * G n (m - 1)| ≤ ρ * √(ρ ^ (n + m - 1) * ff (n + 1) m) := by
      rw [mul_assoc, mul_assoc]; grw [abs_add_le]; rw [abs_mul p, abs_mul q]; grw [A, B]; rw [← add_mul]; /-> ⊢ (|p| + |q|) * √(ρ ^ (n + m - 1) * ff (n + 1) m) ≤ ρ * √(ρ ^ (n + m - 1) * ff (n + 1) m) -/ gcongr
    rw [← sq_abs]; grw [this]
    --> ⊢ (ρ * √(ρ ^ (n + m - 1) * ff (n + 1) m)) ^ 2 ≤ ρ ^ (n + 1 + m) * ff (n + 1) m
    rw [mul_pow, Real.sq_sqrt (by positivity), ← mul_assoc, ← pow_add, show 2 + (n + m - 1) = n + 1 + m by omega]
  induction hk : n + m using Nat.strong_induction_on generalizing n m with | _ k ih =>
  --> k : ℕ;  ih : ∀ m < k, ∀ (n m_1 : ℕ), n + m_1 = m → gau p q r n m_1 ^ 2 ≤ ρ ^ m * ff n m_1
  --> hk : n + m = k  ⊢ gau p q r n m ^ 2 ≤ ρ ^ k * ff n m
  subst hk
  --> ih : ∀ m_1 < n + m, ∀ (n m : ℕ), n + m = m_1 → gau p q r n m ^ 2 ≤ ρ ^ m_1 * ff n m
  --> ⊢ gau p q r n m ^ 2 ≤ ρ ^ (n + m) * ff n m
  by_cases l : m ≤ n
  --> l : m ≤ n
  · rcases n with _ | n
    --> ih : ∀ m_1 < 0 + m, ∀ (n m : ℕ), n + m = m_1 → gau p q r n m ^ 2 ≤ ρ ^ m_1 * ff n m;  l : m ≤ 0
    --> ⊢ gau p q r 0 m ^ 2 ≤ ρ ^ (0 + m) * ff 0 m
    · obtain rfl : m = 0 := by omega
      --> ⊢ gau p q r 0 0 ^ 2 ≤ ρ ^ (0 + 0) * ff 0 0
      rw [gau]; /-> ⊢ (if 0 = 0 then if 0 = 0 then 1 else r * ↑(0 - 1) * gau p q r 0 (0 - 2) else p * ↑(0 - 1) * gau p q r (0 - 2) 0 + q * ↑0 * gau p q r (0 - 1) (0 - 1)) ^ 2 ≤ ρ ^ (0 + 0) * ff 0 0 -/ simp [ff]
    --> ih : ∀ m_1 < n + 1 + m, ∀ (n m : ℕ), n + m = m_1 → gau p q r n m ^ 2 ≤ ρ ^ m_1 * ff n m
    --> l : m ≤ n + 1  ⊢ gau p q r (n + 1) m ^ 2 ≤ ρ ^ (n + 1 + m) * ff (n + 1) m
    · rw [gau_a]; /-> ⊢ (p * ↑n * gau p q r (n - 1) m + q * ↑m * gau p q r n (m - 1)) ^ 2 ≤ ρ ^ (n + 1 + m) * ff (n + 1) m -/ exact key _ p n m h1 l fun i j h => ih _ h i j rfl
  --> l : ¬m ≤ n
  · obtain ⟨m, rfl⟩ : ∃ k, m = k + 1 := ⟨m - 1, by omega⟩
    --> ⊢ gau p q r n (m + 1) ^ 2 ≤ ρ ^ (n + (m + 1)) * ff n (m + 1)
    rw [gau_b, add_comm, add_comm n, ff_comm]
    --> ⊢ (r * ↑m * gau p q r n (m - 1) + q * ↑n * gau p q r (n - 1) m) ^ 2 ≤ ρ ^ (m + 1 + n) * ff (m + 1) n
    exact key (flip (gau p q r)) r m n h2 (by omega) fun i j h => by rw [ff_comm, add_comm]; /-> i j : ℕ;  h : i + j < m + 1 + n  ⊢ flip (gau p q r) i j ^ 2 ≤ ρ ^ (j + i) * ff j i -/ exact ih _ (by omega) j i rfl

/-- A Bogoliubov transformation: a = Σ ua c + va c†, b = Σ ub c + vb c†.  Its vacuum is exp(p a†²/2 + q a†b† + r b†²/2). -/
structure Bog where
  (ua1 va1 ua2 va2 ub1 vb1 ub2 vb2 p q r σ : ℝ)
  c11 : ua1 * ua1 - va1 * va1 + ub1 * ub1 - vb1 * vb1 = 1
  c22 : ua2 * ua2 - va2 * va2 + ub2 * ub2 - vb2 * vb2 = 1
  c12 : ua1 * ua2 - va1 * va2 + ub1 * ub2 - vb1 * vb2 = 0
  c21 : ua1 * va2 - va1 * ua2 + ub1 * vb2 - vb1 * ub2 = 0
  raa : ua1 * ua1 - va1 * va1 + ua2 * ua2 - va2 * va2 = 1
  rbb : ub1 * ub1 - vb1 * vb1 + ub2 * ub2 - vb2 * vb2 = 1
  rab : ua1 * ub1 - va1 * vb1 + ua2 * ub2 - va2 * vb2 = 0
  rba : ua1 * vb1 - va1 * ub1 + ua2 * vb2 - va2 * ub2 = 0
  ta1 : va1 = p * ua1 + q * ub1
  ta2 : va2 = p * ua2 + q * ub2
  tb1 : vb1 = q * ua1 + r * ub1
  tb2 : vb2 = q * ua2 + r * ub2
  s0 : 0 < σ
  s1 : σ < 1
  sp : |p| + |q| ≤ σ ^ 2
  sr : |r| + |q| ≤ σ ^ 2
namespace Bog
variable (B : Bog)
def la := lad B.ua1 B.va1 B.ua2 B.va2
def lA := lad B.va1 B.ua1 B.va2 B.ua2
def lb := lad B.ub1 B.vb1 B.ub2 B.vb2
def lB := lad B.vb1 B.ub1 B.vb2 B.ub2
def G : V := gau B.p B.q B.r
def e (B : Bog) : ℕ → ℕ → V
  | 0, 0 => B.G
  | 0, j + 1 => lad (-B.va2) B.ua2 (-B.vb2) B.ub2 (B.e 0 j)
  | i + 1, j => lad (-B.va1) B.ua1 (-B.vb1) B.ub1 (B.e i j)
def Z : ℝ := ip B.G B.G
lemma G_dec : B.G ∈ Dec := fun p => by
  --> ⊢ ∃ C, ∀ (n m : ℕ), (↑n + ↑m + 1) ^ p * B.G n m ^ 2 ≤ C * ff n m
  have := B.s0
  --> this : 0 < B.σ
  obtain ⟨C, h⟩ := (tendsto_pow_const_mul_const_pow_of_lt_one p (sq_nonneg B.σ) (pow_lt_one₀ B.s0.le B.s1 two_ne_zero)).bddAbove_range
  --> C : ℝ;  h : C ∈ upperBounds (Set.range fun n => ↑n ^ p * (B.σ ^ 2) ^ n)
  refine ⟨C / B.σ ^ 2, fun n m => ?_⟩
  --> n m : ℕ  ⊢ (↑n + ↑m + 1) ^ p * B.G n m ^ 2 ≤ C / B.σ ^ 2 * ff n m
  unfold G; grw [gau_le B.sp B.sr]; rw [← mul_assoc]; refine mul_le_mul_of_nonneg_right ?_ (ff_pos _ _).le
  --> ⊢ (↑n + ↑m + 1) ^ p * (B.σ ^ 2) ^ (n + m) ≤ C / B.σ ^ 2
  rw [le_div_iff₀ (by positivity), mul_assoc, ← pow_succ]; /-> ⊢ (↑n + ↑m + 1) ^ p * (B.σ ^ 2) ^ (n + m + 1) ≤ C -/ exact_mod_cast h ⟨n + m + 1, by simp⟩
lemma e_dec (i j) : B.e i j ∈ Dec := by fun_induction e; exact B.G_dec; /-> ih1✝ : B.e 0 j✝ ∈ Dec  ⊢ (lad (-B.va2) B.ua2 (-B.vb2) B.ub2) (B.e 0 j✝) ∈ Dec -/ all_goals exact dec_lad ‹_›
lemma up1 (i j) : lad (-B.va1) B.ua1 (-B.vb1) B.ub1 (B.e i j) = B.e (i + 1) j := by rw [e]
lemma up2 (i j) : lad (-B.va2) B.ua2 (-B.vb2) B.ub2 (B.e i j) = B.e i (j + 1) := by
  induction i with
  --> ⊢ (lad (-B.va2) B.ua2 (-B.vb2) B.ub2) (B.e 0 j) = B.e 0 (j + 1)
  | zero => rw [e]
  --> ih : (lad (-B.va2) B.ua2 (-B.vb2) B.ub2) (B.e i j) = B.e i (j + 1)
  --> ⊢ (lad (-B.va2) B.ua2 (-B.vb2) B.ub2) (B.e (i + 1) j) = B.e (i + 1) (j + 1)
  | succ i ih => rw [e, lad_comm 0 (by linarith [B.c21]), ih, up1]; /-> ⊢ B.e (i + 1) (j + 1) + 0 • B.e i j = B.e (i + 1) (j + 1) -/ simp
lemma down {a b c d : ℝ} (x y : ℝ) (z : lad a b c d B.G = 0) (hx : a * B.ua1 - b * -B.va1 + c * B.ub1 - d * -B.vb1 = x)
    (hy : a * B.ua2 - b * -B.va2 + c * B.ub2 - d * -B.vb2 = y) (i j) : lad a b c d (B.e i j) = (x * i) • B.e (i - 1) j + (y * j) • B.e i (j - 1) := by
  induction i with
  --> ⊢ (lad a b c d) (B.e 0 j) = (x * ↑0) • B.e (0 - 1) j + (y * ↑j) • B.e 0 (j - 1)
  | zero => induction j with
    --> ⊢ (lad a b c d) (B.e 0 0) = (x * ↑0) • B.e (0 - 1) 0 + (y * ↑0) • B.e 0 (0 - 1)
    | zero => simpa [e] using z
    --> ih : (lad a b c d) (B.e 0 j) = (x * ↑0) • B.e (0 - 1) j + (y * ↑j) • B.e 0 (j - 1)
    --> ⊢ (lad a b c d) (B.e 0 (j + 1)) = (x * ↑0) • B.e (0 - 1) (j + 1) + (y * ↑(j + 1)) • B.e 0 (j + 1 - 1)
    | succ j ih => rw [← up2, lad_comm y hy, ih]; simp only [map_add, map_smul, up2]; cases j <;> simp; /-> ih : (lad a b c d) (B.e 0 (n✝ + 1)) = (x * ↑0) • B.e (0 - 1) (n✝ + 1) + (y * ↑(n✝ + 1)) • B.e 0 (n✝ + 1 - 1)  ⊢ (y * (↑n✝ + 1)) • B.e 0 (n✝ + 1) + y • B.e 0 (n✝ + 1) = (y * (↑n✝ + 1 + 1)) • B.e 0 (n✝ + 1) -/ module
  --> ih : (lad a b c d) (B.e i j) = (x * ↑i) • B.e (i - 1) j + (y * ↑j) • B.e i (j - 1)
  --> ⊢ (lad a b c d) (B.e (i + 1) j) = (x * ↑(i + 1)) • B.e (i + 1 - 1) j + (y * ↑j) • B.e (i + 1) (j - 1)
  | succ i ih => rw [← up1, lad_comm x hx, ih]; simp only [map_add, map_smul, up1]; /-> ⊢ (x * ↑i) • B.e (i - 1 + 1) j + (y * ↑j) • B.e (i + 1) (j - 1) + x • B.e i j = … -/ cases i <;> simp <;> module
lemma dn1 (i j) : lad B.ua1 (-B.va1) B.ub1 (-B.vb1) (B.e i j) = (i : ℝ) • B.e (i - 1) j := by
  rw [B.down 1 0 (by ext n m; simp [lad_apply, G, gau_a _ _ _ n m, gau_b _ _ _ n m, B.ta1, B.tb1]; ring) (by linarith [B.c11]) (by linarith [B.c12])]; /-> ⊢ (1 * ↑i) • B.e (i - 1) j + (0 * ↑j) • B.e i (j - 1) = ↑i • B.e (i - 1) j -/ simp
lemma dn2 (i j) : lad B.ua2 (-B.va2) B.ub2 (-B.vb2) (B.e i j) = (j : ℝ) • B.e i (j - 1) := …  -- left out, as it's much like another proof
lemma e_ip (i j) : ∀ k l, ip (B.e i j) (B.e k l) = if i = k then if j = l then B.Z * ff i j else 0 else 0 := by
  have A (i j k l) : ip (B.e (i + 1) j) (B.e k l) = k * ip (B.e i j) (B.e (k - 1) l) := by rw [← up1, ip_lad (B.e_dec _ _) (B.e_dec _ _), dn1, ip_smul, ip_comm]
  have C (i j k l) : ip (B.e i (j + 1)) (B.e k l) = l * ip (B.e i j) (B.e k (l - 1)) := by rw [← up2, ip_lad (B.e_dec _ _) (B.e_dec _ _), dn2, ip_smul, ip_comm]
  induction i with
  --> ⊢ ∀ (k l : ℕ), ip (B.e 0 j) (B.e k l) = if 0 = k then if j = l then B.Z * ff 0 j else 0 else 0
  | zero => induction j with
    | zero =>
      --> ⊢ ∀ (k l : ℕ), ip (B.e 0 0) (B.e k l) = if 0 = k then if 0 = l then B.Z * ff 0 0 else 0 else 0
      rintro (_ | k) l
      --> l : ℕ  ⊢ ip (B.e 0 0) (B.e 0 l) = if 0 = 0 then if 0 = l then B.Z * ff 0 0 else 0 else 0
      · rcases l with _ | l
        --> ⊢ ip (B.e 0 0) (B.e 0 0) = if 0 = 0 then if 0 = 0 then B.Z * ff 0 0 else 0 else 0
        · simp [e, Z, ff]
        --> ⊢ ip (B.e 0 0) (B.e 0 (l + 1)) = if 0 = 0 then if 0 = l + 1 then B.Z * ff 0 0 else 0 else 0
        · rw [ip_comm, C]; /-> ⊢ ↑0 * ip (B.e 0 l) (B.e 0 (0 - 1)) = if 0 = 0 then if 0 = l + 1 then B.Z * ff 0 0 else 0 else 0 -/ simp
      --> k l : ℕ  ⊢ ip (B.e 0 0) (B.e (k + 1) l) = if 0 = k + 1 then if 0 = l then B.Z * ff 0 0 else 0 else 0
      · rw [ip_comm, A]; /-> ⊢ ↑0 * ip (B.e k l) (B.e (0 - 1) 0) = if 0 = k + 1 then if 0 = l then B.Z * ff 0 0 else 0 else 0 -/ simp
    --> ih : ∀ (k l : ℕ), ip (B.e 0 j) (B.e k l) = if 0 = k then if j = l then B.Z * ff 0 j else 0 else 0
    --> ⊢ ∀ (k l : ℕ), ip (B.e 0 (j + 1)) (B.e k l) = if 0 = k then if j + 1 = l then B.Z * ff 0 (j + 1) else 0 else 0
    | succ j ih => rintro k (_ | l) <;> rw [C, ih] <;> simp; split_ifs <;> simp [*, ff, Nat.factorial_succ]; /-> k l : ℕ;  h✝¹ : 0 = k;  h✝ : j = l  ⊢ (↑l + 1) * (B.Z * (↑k.factorial * ↑l.factorial)) = B.Z * (↑k.factorial * ((↑l + 1) * ↑l.factorial)) -/ ring
  --> ih : ∀ (k l : ℕ), ip (B.e i j) (B.e k l) = if i = k then if j = l then B.Z * ff i j else 0 else 0
  --> ⊢ ∀ (k l : ℕ), ip (B.e (i + 1) j) (B.e k l) = if i + 1 = k then if j = l then B.Z * ff (i + 1) j else 0 else 0
  | succ i ih => rintro (_ | k) l <;> rw [A, ih] <;> simp; split_ifs <;> simp [*, ff_succ]; /-> k l : ℕ;  h✝¹ : i = k;  h✝ : j = l  ⊢ (↑k + 1) * (B.Z * ff k l) = B.Z * ((↑k + 1) * ff k l) -/ ring
/-- The state, in the basis of the bare modes, that has the given amplitudes of quasi-particles. -/
def Φ (J : ℕ) : V →ₗ[ℝ] V := LinearMap.pi fun n => LinearMap.pi fun m => (dot J).flip fun i j => B.e i j n m
lemma Φ_apply (n m) : B.Φ J f n m = dot J f fun i j => B.e i j n m := rfl
lemma Φ_sum : B.Φ J f = ∑ z ∈ range J ×ˢ range J, (f z.1 z.2 / ff z.1 z.2) • B.e z.1 z.2 := by
  ext n m; /-> n m : ℕ  ⊢ (B.Φ J) f n m = (∑ z ∈ range J ×ˢ range J, (f z.1 z.2 / ff z.1 z.2) • B.e z.1 z.2) n m -/ simp [Φ_apply, dot_apply, sum_product, div_mul_eq_mul_div]
lemma Φ_dec (J f) : B.Φ J f ∈ Dec := by rw [Φ_sum]; /-> ⊢ ∑ z ∈ range J ×ˢ range J, (f z.1 z.2 / ff z.1 z.2) • B.e z.1 z.2 ∈ Dec -/ exact sum_mem fun _ _ => Dec.smul_mem _ (B.e_dec _ _)
lemma Φ_ip (J f g) : ip (B.Φ J f) (B.Φ J g) = B.Z * dot J f g := by
  have S (f : V) (z : ℕ × ℕ) := Dec.smul_mem (f z.1 z.2 / ff z.1 z.2) (B.e_dec z.1 z.2)
  --> S : ∀ (f : V) (z : ℕ × ℕ), (f z.1 z.2 / ff z.1 z.2) • B.e z.1 z.2 ∈ Dec
  rw [Φ_sum, ip_sum _ (S f) (B.Φ_dec _ _), dot_apply, ← sum_product', mul_sum]
  --> ⊢ ∑ i ∈ range J ×ˢ range J, ip ((f i.1 i.2 / ff i.1 i.2) • B.e i.1 i.2) ((B.Φ J) g) = ∑ i ∈ range J ×ˢ range J, B.Z * (f i.1 i.2 * g i.1 i.2 / ff i.1 i.2)
  refine sum_congr rfl fun z hz => ?_
  --> z : ℕ × ℕ;  hz : z ∈ range J ×ˢ range J
  --> ⊢ ip ((f z.1 z.2 / ff z.1 z.2) • B.e z.1 z.2) ((B.Φ J) g) = B.Z * (f z.1 z.2 * g z.1 z.2 / ff z.1 z.2)
  rw [ip_smul, ip_comm, Φ_sum, ip_sum _ (S g) (B.e_dec _ _), sum_eq_single_of_mem z hz]
  --> ⊢ f z.1 z.2 / ff z.1 z.2 * ip ((g z.1 z.2 / ff z.1 z.2) • B.e z.1 z.2) (B.e z.1 z.2) = …
  · have := ff_pos z.1 z.2; simp only [ip_smul, e_ip, if_true]; /-> this : 0 < ff z.1 z.2  ⊢ f z.1 z.2 / ff z.1 z.2 * (g z.1 z.2 / ff z.1 z.2 * (B.Z * ff z.1 z.2)) = … -/ field_simp
  --> ⊢ ∀ b ∈ range J ×ˢ range J, b ≠ z → ip ((g b.1 b.2 / ff b.1 b.2) • B.e b.1 b.2) (B.e z.1 z.2) = 0
  · intro y _ h; simp only [ip_smul, e_ip]; split_ifs with a b; exact (h (Prod.ext a b)).elim; /-> y : ℕ × ℕ;  a✝ : y ∈ range J ×ˢ range J;  h : y ≠ z;  a : y.1 = z.1;  b : ¬y.2 = z.2  ⊢ g y.1 y.2 / ff y.1 y.2 * 0 = 0 -/ all_goals simp
lemma Φ_lad (s : f ∈ Supp D) (hJ : D < J) (a' b' c' d' : ℝ)
    (ha : a * B.ua1 - b * B.va1 + c * B.ua2 - d * B.va2 = a') (hb : b * B.ua1 - a * B.va1 + d * B.ua2 - c * B.va2 = b')
    (hc : a * B.ub1 - b * B.vb1 + c * B.ub2 - d * B.vb2 = c') (hd : b * B.ub1 - a * B.vb1 + d * B.ub2 - c * B.vb2 = d') :
    B.Φ J (lad a b c d f) = lad a' b' c' d' (B.Φ J f) := by
  ext n m; rw [Φ_apply, dot_lad s hJ, lad_apply]; simp only [Φ_apply, dot_apply, mul_sum, ← sum_add_distrib]
  --> n m : ℕ
  --> ⊢ ∑ i ∈ range J, ∑ j ∈ range J, f i j * (lad b a d c) (fun i j => B.e i j n m) i j / ff i j = ∑ x ∈ range J, ∑ x_1 ∈ range J, (a' * (f x x_1 * B.e x x_1 (n + 1) m / ff x x_1) + b' * ↑n * (f x x_1 * B.e x x_1 (n - 1) m / ff x x_1) + c' * (f x x_1 * B.e x x_1 n (m + 1) / ff x x_1) + d' * ↑m * (f x x_1 * B.e x x_1 n (m - 1) / ff x x_1))
  refine sum_congr rfl fun i _ => sum_congr rfl fun j _ => ?_
  --> i : ℕ;  x✝¹ : i ∈ range J;  j : ℕ;  x✝ : j ∈ range J
  --> ⊢ … = a' * (f i j * B.e i j (n + 1) m / ff i j) + b' * ↑n * (f i j * B.e i j (n - 1) m / ff i j) + c' * (f i j * B.e i j n (m + 1) / ff i j) + d' * ↑m * (f i j * B.e i j n (m - 1) / ff i j)
  have h1 := congrFun₂ (B.dn1 i j) n m; have h2 := congrFun₂ (B.dn2 i j) n m
  --> h1 : (lad B.ua1 (-B.va1) B.ub1 (-B.vb1)) (B.e i j) n m = (↑i • B.e (i - 1) j) n m
  --> h2 : (lad B.ua2 (-B.va2) B.ub2 (-B.vb2)) (B.e i j) n m = (↑j • B.e i (j - 1)) n m
  simp only [Pi.smul_apply, smul_eq_mul] at h1 h2
  --> h1 : (lad B.ua1 (-B.va1) B.ub1 (-B.vb1)) (B.e i j) n m = ↑i * B.e (i - 1) j n m
  --> h2 : (lad B.ua2 (-B.va2) B.ub2 (-B.vb2)) (B.e i j) n m = ↑j * B.e i (j - 1) n m
  rw [lad_apply, mul_assoc a, mul_assoc c, ← h1, ← h2, ← up1, ← up2]; subst ha hb hc hd; simp only [lad_apply]; ring
lemma Φ_all (s : f ∈ Supp D) (hJ : D < J) : B.Φ J (B.la f) = lad 1 0 0 0 (B.Φ J f) ∧ B.Φ J (B.lA f) = lad 0 1 0 0 (B.Φ J f) ∧
    B.Φ J (B.lb f) = lad 0 0 1 0 (B.Φ J f) ∧ B.Φ J (B.lB f) = lad 0 0 0 1 (B.Φ J f) := by
  refine ⟨?_, ?_, ?_, ?_⟩ <;> apply B.Φ_lad s hJ <;> linarith [B.raa, B.rbb, B.rab, B.rba]
lemma Z_nonneg : 0 ≤ B.Z := tsum_nonneg fun _ => div_nonneg (mul_self_nonneg _) (ff_pos _ _).le
lemma box_has (K : ℕ) (F : V) : HasSum (fun z : ℕ × ℕ => if z.1 + z.2 < K then F z.1 z.2 else 0) (∑ n ∈ range K, ∑ m ∈ range (K - n), F n m) := by
  convert hasSum_sum_of_ne_finset_zero (s := range K ×ˢ range K) (L := .unconditional _) (f := fun z : ℕ × ℕ => if z.1 + z.2 < K then F z.1 z.2 else 0) fun z hz => if_neg (by simp at hz; omega) using 1
  --> ⊢ ∑ n ∈ range K, ∑ m ∈ range (K - n), F n m = ∑ b ∈ range K ×ˢ range K, if b.1 + b.2 < K then F b.1 b.2 else 0
  rw [sum_product]; refine sum_congr rfl fun n _ => ?_
  --> n : ℕ;  x✝ : n ∈ range K
  --> ⊢ ∑ m ∈ range (K - n), F n m = ∑ y ∈ range K, if (n, y).1 + (n, y).2 < K then F (n, y).1 (n, y).2 else 0
  rw [← sum_filter]; congr 1; ext m; simp; /-> m : ℕ  ⊢ m < K - n ↔ m < K ∧ n + m < K -/ omega
lemma Z_le (K : ℕ) : B.Z ≤ ∑ n ∈ range K, ∑ m ∈ range (K - n), B.G n m * B.G n m / ff n m + B.σ ^ K / (1 - B.σ) ^ 2 := by
  have s := B.s0
  --> s : 0 < B.σ
  have g := hasSum_geometric_of_lt_one s.le B.s1
  --> g : HasSum (fun n => B.σ ^ n) (1 - B.σ)⁻¹
  have := (box_has K fun n m => B.G n m * B.G n m / ff n m).add ((g.mul g (g.summable.mul_of_nonneg g.summable (fun _ => pow_nonneg s.le _) fun _ => pow_nonneg s.le _)).mul_left (B.σ ^ K))
  --> this : HasSum (fun b => (if b.1 + b.2 < K then B.G b.1 b.2 * B.G b.1 b.2 / ff b.1 b.2 else 0) + B.σ ^ K * (B.σ ^ b.1 * B.σ ^ b.2)) (∑ n ∈ range K, ∑ m ∈ range (K - n), B.G n m * B.G n m / ff n m + B.σ ^ K * ((1 - B.σ)⁻¹ * (1 - B.σ)⁻¹))
  refine (hasSum_le (fun z => ?_) (ip_has B.G_dec B.G_dec) this).trans_eq (by rw [← mul_inv, ← pow_two]; /-> ⊢ … + B.σ ^ K * ((1 - B.σ) ^ 2)⁻¹ = ∑ n ∈ range K, ∑ m ∈ range (K - n), B.G n m * B.G n m / ff n m + B.σ ^ K / (1 - B.σ) ^ 2 -/ rfl)
  --> z : ℕ × ℕ
  --> ⊢ B.G z.1 z.2 * B.G z.1 z.2 / ff z.1 z.2 ≤ (if z.1 + z.2 < K then B.G z.1 z.2 * B.G z.1 z.2 / ff z.1 z.2 else 0) + B.σ ^ K * (B.σ ^ z.1 * B.σ ^ z.2)
  split_ifs with h
  --> h : z.1 + z.2 < K  ⊢ … ≤ … + B.σ ^ K * (B.σ ^ z.1 * B.σ ^ z.2)
  · exact le_add_of_nonneg_right (by positivity)
  --> h : ¬z.1 + z.2 < K  ⊢ B.G z.1 z.2 * B.G z.1 z.2 / ff z.1 z.2 ≤ 0 + B.σ ^ K * (B.σ ^ z.1 * B.σ ^ z.2)
  · rw [zero_add, div_le_iff₀ (ff_pos _ _), ← pow_two, ← pow_add]; refine (gau_le B.sp B.sr _ _).trans (mul_le_mul_of_nonneg_right ?_ (ff_pos _ _).le)
    --> ⊢ (B.σ ^ 2) ^ (z.1 + z.2) ≤ B.σ ^ K * B.σ ^ (z.1 + z.2)
    rw [← pow_mul, ← pow_add]; /-> ⊢ B.σ ^ (2 * (z.1 + z.2)) ≤ B.σ ^ (K + (z.1 + z.2)) -/ exact pow_le_pow_of_le_one s.le B.s1.le (by omega)
/-- The inner product with a weight that depends on the number of atoms in the first p orbital. -/
def wip (J : ℕ) (w : ℕ → ℝ) (f g : V) : ℝ := ip (fun n m => w n * B.Φ J f n m) (B.Φ J g)
def box (J K : ℕ) (w : ℕ → ℝ) (f g : V) : ℝ := ∑ n ∈ range K, ∑ m ∈ range (K - n), w n * B.Φ J f n m * B.Φ J g n m / ff n m
variable {w : ℕ → ℝ}
lemma wip_has (hw : ∀ n, 0 ≤ w n ∧ w n ≤ 1) (J f g) : HasSum (fun z : ℕ × ℕ => w z.1 * B.Φ J f z.1 z.2 * B.Φ J g z.1 z.2 / ff z.1 z.2) (B.wip J w f g) :=
  ip_has (f := fun n m => w n * B.Φ J f n m) (fun p => (B.Φ_dec J f p).imp fun C h n m => le_trans (by
    --> ⊢ (↑n + ↑m + 1) ^ p * (fun n m => w n * (B.Φ J) f n m) n m ^ 2 ≤ (↑n + ↑m + 1) ^ p * (B.Φ J) f n m ^ 2
    rw [mul_pow]; gcongr; exact mul_le_of_le_one_left (sq_nonneg _) (pow_le_one₀ (hw n).1 (hw n).2)) (h n m)) (B.Φ_dec J g)
lemma dot_has (J f g) : HasSum (fun z : ℕ × ℕ => B.Φ J f z.1 z.2 * B.Φ J g z.1 z.2 / ff z.1 z.2) (B.Z * dot J f g) :=
  B.Φ_ip J f g ▸ ip_has (B.Φ_dec _ _) (B.Φ_dec _ _)
lemma box_le (hw : ∀ n, 0 ≤ w n ∧ w n ≤ 1) (J K f) : B.box J K w f f ≤ B.wip J w f f := by
  refine hasSum_le (fun z => ?_) (box_has K _) (B.wip_has hw J f f)
  --> z : ℕ × ℕ
  --> ⊢ (if z.1 + z.2 < K then w z.1 * (B.Φ J) f z.1 z.2 * (B.Φ J) f z.1 z.2 / ff z.1 z.2 else 0) ≤ w z.1 * (B.Φ J) f z.1 z.2 * (B.Φ J) f z.1 z.2 / ff z.1 z.2
  split_ifs; rfl; rw [mul_assoc]; /-> h✝ : ¬z.1 + z.2 < K  ⊢ 0 ≤ w z.1 * ((B.Φ J) f z.1 z.2 * (B.Φ J) f z.1 z.2) / ff z.1 z.2 -/ exact div_nonneg (mul_nonneg (hw _).1 (mul_self_nonneg _)) (ff_pos _ _).le
def leak (J K : ℕ) (Z : ℝ) (w : ℕ → ℝ) (f g : V) : ℝ :=
  B.box J K (fun n => w n ^ 2 - 2) f f - 2 * B.box J K w g f - B.box J K (fun _ => 1) g g + 2 * Z * (dot J f f + dot J g g)
lemma leak_le (hw : ∀ n, 0 ≤ w n ∧ w n ≤ 1) {Z} (hZ : B.Z ≤ Z) (J K f g h) (x : ℝ) :
    2 * x * (B.wip J w f h - B.Z * dot J g h) ≤ x ^ 2 * B.leak J K Z w f g + Z * dot J h h := by
  have := @dot_nonneg f J; have := @dot_nonneg g J; have := @dot_nonneg h J
  --> this✝¹ : 0 ≤ ((dot J) f) f;  this✝ : 0 ≤ ((dot J) g) g;  this : 0 ≤ ((dot J) h) h
  refine (hasSum_le (fun z => ?_) (((B.wip_has hw J f h).sub (B.dot_has J g h)).mul_left (2 * x))
    ((((((box_has K fun n m => (w n ^ 2 - 2) * B.Φ J f n m * B.Φ J f n m / ff n m).sub ((box_has K fun n m => w n * B.Φ J g n m * B.Φ J f n m / ff n m).mul_left 2)).sub
      (box_has K fun n m => 1 * B.Φ J g n m * B.Φ J g n m / ff n m)).add (((B.dot_has J f f).add (B.dot_has J g g)).mul_left 2)).mul_left (x ^ 2)).add (B.dot_has J h h))).trans ?_
  --> z : ℕ × ℕ  ⊢ (long)
  · have F := inv_pos.2 (ff_pos z.1 z.2); have W := sub_nonneg.2 (pow_le_one₀ (n := 2) (hw z.1).1 (hw z.1).2)
    --> F : 0 < (ff z.1 z.2)⁻¹;  W : 0 ≤ 1 - w z.1 ^ 2  ⊢ (long)
    simp only [div_eq_mul_inv]
    generalize B.Φ J f z.1 z.2 = a; generalize B.Φ J g z.1 z.2 = b; generalize B.Φ J h z.1 z.2 = c; generalize (ff z.1 z.2)⁻¹ = t at F
    --> a b c t : ℝ;  F : 0 < t
    --> ⊢ 2 * x * (w z.1 * a * c * t - b * c * t) ≤ x ^ 2 * ((((if z.1 + z.2 < K then (w z.1 ^ 2 - 2) * a * a * t else 0) - 2 * if z.1 + z.2 < K then w z.1 * b * a * t else 0) - if z.1 + z.2 < K then 1 * b * b * t else 0) + 2 * (a * a * t + b * b * t)) + c * c * t
    split_ifs
    --> h✝ : z.1 + z.2 < K
    --> ⊢ … ≤ x ^ 2 * ((w z.1 ^ 2 - 2) * a * a * t - 2 * (w z.1 * b * a * t) - 1 * b * b * t + 2 * (a * a * t + b * b * t)) + c * c * t
    · linarith [show 0 ≤ t * (x * (w z.1 * a - b) - c) ^ 2 by positivity]
    --> h✝ : ¬z.1 + z.2 < K
    --> ⊢ 2 * x * (w z.1 * a * c * t - b * c * t) ≤ x ^ 2 * (0 - 2 * 0 - 0 + 2 * (a * a * t + b * b * t)) + c * c * t
    · linarith [show 0 ≤ t * ((x * (w z.1 * a - b) - c) ^ 2 + x ^ 2 * ((w z.1 * a + b) ^ 2 + 2 * (1 - w z.1 ^ 2) * a ^ 2)) by positivity]
  --> ⊢ x ^ 2 * (∑ n ∈ range K, ∑ m ∈ range (K - n), (w n ^ 2 - 2) * (B.Φ J) f n m * (B.Φ J) f n m / ff n m - 2 * ∑ n ∈ range K, ∑ m ∈ range (K - n), w n * (B.Φ J) g n m * (B.Φ J) f n m / ff n m - ∑ n ∈ range K, ∑ m ∈ range (K - n), 1 * (B.Φ J) g n m * (B.Φ J) g n m / ff n m + 2 * (B.Z * ((dot J) f) f + B.Z * ((dot J) g) g)) + B.Z * ((dot J) h) h ≤ …
  · unfold leak box; rw [← mul_add, ← mul_assoc 2]; gcongr
end Bog
end Cav
end

/-! # Symmetric states of the atoms -/
noncomputable section
namespace Cav
open Filter Topology Finset
open scoped RealInnerProductSpace
section Hilbert
variable {H : Type*} [NormedAddCommGroup H] [InnerProductSpace ℝ H]
lemma eq_of_inner {a b : H} (h : ⟪a, a⟫ - 2 * ⟪a, b⟫ + ⟪b, b⟫ = 0) : a = b := by
  rwa [← real_inner_sub_sub_self, inner_self_eq_zero, sub_eq_zero] at h
lemma cont_of_inner {X} [TopologicalSpace X] {F : X → H} (h : Continuous fun z : X × X => ⟪F z.1, F z.2⟫) : Continuous F := by
  refine continuous_iff_continuousAt.2 fun x => tendsto_iff_norm_sub_tendsto_zero.2 ?_
  --> x : X  ⊢ Tendsto (fun e => ‖F e - F x‖) (𝓝 x) (𝓝 0)
  simp only [norm_eq_sqrt_real_inner, real_inner_sub_sub_self]
  --> ⊢ Tendsto (fun e => √(⟪F e, F e⟫ - 2 * ⟪F e, F x⟫ + ⟪F x, F x⟫)) (𝓝 x) (𝓝 0)
  refine Continuous.tendsto' (((h.comp (continuous_id.prodMk continuous_id)).sub ((h.comp (continuous_id.prodMk continuous_const)).const_mul 2)).add continuous_const).sqrt _ _ ?_
  --> ⊢ √(((((fun z => ⟪F z.1, F z.2⟫) ∘ fun x => (id x, id x)) - fun x_1 => 2 * ((fun z => ⟪F z.1, F z.2⟫) ∘ fun x_2 => (id x_2, x)) x_1) + fun x_1 => ⟪F x, F x⟫) x) = 0
  exact Real.sqrt_eq_zero_of_nonpos (by simp only [Pi.add_apply, Pi.sub_apply, Function.comp, id]; /-> ⊢ ⟪F x, F x⟫ - 2 * ⟪F x, F x⟫ + ⟪F x, F x⟫ ≤ 0 -/ linarith)
end Hilbert
variable {N n M : ℕ} {κ ω : ℝ}
abbrev Tri (E) [MeasureSpace E] := HS E × HS E × HS E
def pf (f : Fin N → Space → ℝ) (g : ℝ → ℝ) (z : Y N) : ℝ := (∏ i, f i (z.1 i)) * g z.2
lemma pf_sq {f : Fin N → Space → ℝ} {g} (a : ∀ i, Sq (f i)) (b : Sq g) : Sq (pf f g) := sq_tens (sq_pi a) b
lemma pf_inner {f f' : Fin N → Space → ℝ} {g g'} (a : ∀ i, Sq (f i)) (b : Sq g) (a' : ∀ i, Sq (f' i)) (b' : Sq g') :
    ⟪L (pf f g), L (pf f' g')⟫ = (∏ i, ⟪L (f i), L (f' i)⟫) * ⟪L g, L g'⟫ := by
  simp only [inner_L (pf_sq a b) (pf_sq a' b'), inner_L (a _) (a' _), inner_L b b', ← int_pi, ← int_tens, pf]
def tens (f : Fin N → HS Space) (g : HS ℝ) : HS (Y N) := L (pf (fun i => f i) g)
lemma tens_inner (f f' : Fin N → HS Space) (g g') : ⟪tens f g, tens f' g'⟫ = (∏ i, ⟪f i, f' i⟫) * ⟪g, g'⟫ := by
  rw [tens, tens, pf_inner (fun _ => Lp.memLp _) (Lp.memLp _) (fun _ => Lp.memLp _) (Lp.memLp _)]; /-> ⊢ (∏ i, ⟪L ↑↑(f i), L ↑↑(f' i)⟫) * ⟪L ↑↑g, L ↑↑g'⟫ = (∏ i, ⟪f i, f' i⟫) * ⟪g, g'⟫ -/ simp only [L_coe]
lemma tens_L {f : Fin N → Space → ℝ} {g} (a : ∀ i, Sq (f i)) (b : Sq g) : L (pf f g) = tens (fun i => L (f i)) (L g) := by
  apply eq_of_inner
  --> ⊢ ⟪L (pf f g), L (pf f g)⟫ - 2 * ⟪L (pf f g), tens (fun i => L (f i)) (L g)⟫ + ⟪tens (fun i => L (f i)) (L g), tens (fun i => L (f i)) (L g)⟫ = 0
  rw [tens_inner, tens, pf_inner a b a b, pf_inner a b (fun _ => Lp.memLp _) (Lp.memLp _)]; simp only [L_coe]; /-> ⊢ (∏ i, ⟪L (f i), L (f i)⟫) * ⟪L g, L g⟫ - 2 * ((∏ i, ⟪L (f i), L (f i)⟫) * ⟪L g, L g⟫) + (∏ i, ⟪L (f i), L (f i)⟫) * ⟪L g, L g⟫ = 0 -/ ring
@[fun_prop] lemma tens_cont {X} [TopologicalSpace X] {f : X → Fin N → HS Space} {g : X → HS ℝ} (a : Continuous f) (b : Continuous g) : Continuous fun x => tens (f x) (g x) :=
  cont_of_inner (by simp only [tens_inner]; /-> ⊢ Continuous[instTopologicalSpaceProd, _] fun z => (∏ i, ⟪f z.1 i, f z.2 i⟫) * ⟪g z.1, g z.2⟫ -/ fun_prop)
lemma pf_test {f : Fin N → Space → ℝ} {g} (a : ∀ i, Test (f i)) (b : Test g) : Test (pf f g) := by
  refine ⟨(contDiff_prod fun i _ => (a i).1.comp (by fun_prop)).mul (b.1.comp contDiff_snd), .intro ((isCompact_univ_pi fun i => (a i).2).prod b.2) fun z hz => ?_⟩
  --> z : Y N;  hz : z ∉ (Set.univ.pi fun i => tsupport (f i)) ×ˢ tsupport g  ⊢ pf f g z = 0
  contrapose! hz
  --> hz : pf f g z ≠ 0  ⊢ z ∈ (Set.univ.pi fun i => tsupport (f i)) ×ˢ tsupport g
  rw [pf, mul_ne_zero_iff, prod_ne_zero_iff] at hz
  --> hz : (∀ a ∈ univ, f a (z.1 a) ≠ 0) ∧ g z.2 ≠ 0
  exact ⟨fun i _ => subset_tsupport _ (hz.1 i (mem_univ _)), subset_tsupport _ hz.2⟩
lemma pf_update (f : Fin N → Space → ℝ) (g i u z) : pf (Function.update f i u) g z = u (z.1 i) * ((∏ j ∈ univ.erase i, f j (z.1 j)) * g z.2) := by
  rw [pf, ← mul_prod_erase _ _ (mem_univ i), Function.update_self, mul_assoc]; congr 2
  --> ⊢ ∏ x ∈ univ.erase i, Function.update f i u x (z.1 x) = ∏ j ∈ univ.erase i, f j (z.1 j)
  exact prod_congr rfl fun j hj => by rw [Function.update_of_ne (ne_of_mem_erase hj)]
lemma all_update {T} {P : T → Prop} {f : Fin N → T} {u} (a : ∀ i, P (f i)) (b : P u) (i j) : P (Function.update f i u j) := by
  rw [Function.update_apply]; split_ifs; /-> h✝ : j = i  ⊢ P u -/ exacts [b, a j]
lemma pf_dx {f : Fin N → Space → ℝ} {g} (a : ∀ i, Test (f i)) (b : Test g) (i k) : dv (av (i, k)) (pf f g) = pf (Function.update f i (dv (ax k) (f i))) g := by
  ext z; refine dv_eq (pf_test a b).1 ?_
  --> z : Y N
  --> ⊢ HasDerivAt (fun t => pf f g (z + t • av (i, k))) (pf (Function.update f i (dv (ax k) (f i))) g z) 0
  rw [pf_update]; refine ((dv_has (a i).1 _ _).mul_const _).congr_of_eventuallyEq (.of_forall fun t => ?_)
  --> t : ℝ  ⊢ … t = (fun y => f i (z.1 i + y • ax k) * ((∏ j ∈ univ.erase i, f j (z.1 j)) * g z.2)) t
  have := pf_update f g i (f i) (z + t • av (i, k))
  --> this : pf (Function.update f i (f i)) g (z + t • av (i, k)) = f i ((z + t • av (i, k)).1 i) * ((∏ j ∈ univ.erase i, f j ((z + t • av (i, k)).1 j)) * g (z + t • av (i, k)).2)
  rw [Function.update_eq_self] at this; dsimp only; rw [this, prod_congr rfl (g := fun j => f j (z.1 j)) fun j hj => by simp [av, ne_of_mem_erase hj]]; /-> this : pf f g (z + t • av (i, k)) = …  ⊢ f i ((z + t • av (i, k)).1 i) * ((∏ j ∈ univ.erase i, f j (z.1 j)) * g (z + t • av (i, k)).2) = f i (z.1 i + t • ax k) * … -/ simp [av]
lemma pf_dy {f : Fin N → Space → ℝ} {g} (a : ∀ i, Test (f i)) (b : Test g) : dv (0, 1) (pf f g) = pf f (dv 1 g) := by
  ext z; refine dv_eq (pf_test a b).1 ?_; /-> z : (Fin N → Space) × ℝ  ⊢ HasDerivAt (fun t => pf f g (z + t • (0, 1))) (pf f (dv 1 g) z) 0 -/ simpa [pf] using (dv_has b.1 1 z.2).const_mul (∏ i, f i (z.1 i))
lemma pf_sch {s m : ℝ} (hm : m ^ 2 = 1 + N * κ ^ 2) (hs : ω = m * s ^ 2 / 2) {f : Fin N → Space → ℝ} {g} (a : ∀ i, Test (f i)) (b : Test g) :
    sch (HV κ) (HP ω) (pf f g) = fun z => ∑ i, (pf (Function.update f i (sch ax hyV (f i))) g z + κ * pf (Function.update f i (dv (ax 2) (f i))) (dv 1 g) z) +
      (pf f (sch (fun _ : Unit => m) (oscV s m) g) z + (m * ω - ω) / 2 * pf f g z) := by
  have T (p) (ψ : Y N → ℝ) : dv (tw κ p) ψ = fun z => 1 * dv (av p) ψ z + (if 2 = p.2 then -κ else 0) * dv (0, 1) ψ z := by ext z; /-> z : Y N  ⊢ dv (tw κ p) ψ z = 1 * dv (av p) ψ z + (if 2 = p.2 then -κ else 0) * dv (0, 1) ψ z -/ rw [dv_tw, one_mul]
  have U (i k) := all_update a ((a i).dv (ax k)) i
  --> U : ∀ (i : Fin N) (k : Fin 3) (j : Fin N), Test (Function.update f i (dv (ax k) (f i)) j)
  have D (g : ℝ → ℝ) : dv m g = fun y => m * dv 1 g y := by ext y; /-> y : ℝ  ⊢ dv m g y = m * dv 1 g y -/ simp [dv]
  ext z
  --> z : Y N  ⊢ sch (HV κ) (HP ω) (pf f g) z = …
  have A (i) : pf (Function.update f i (sch ax hyV (f i))) g z + κ * pf (Function.update f i (dv (ax 2) (f i))) (dv 1 g) z =
      ∑ k, -(1 / 2) * dv (tw κ (i, k)) (dv (tw κ (i, k)) (pf f g)) z + hyV (z.1 i) * pf f g z + κ ^ 2 / 2 * pf f (dv 1 (dv 1 g)) z := by
    have := pf_update f g i (f i) z
    --> this : pf (Function.update f i (f i)) g z = f i (z.1 i) * ((∏ j ∈ univ.erase i, f j (z.1 j)) * g z.2)
    rw [Function.update_eq_self] at this
    --> this : pf f g z = f i (z.1 i) * ((∏ j ∈ univ.erase i, f j (z.1 j)) * g z.2)
    simp only [T _ (pf f g), pf_dx a b, pf_dy a b]
    --> ⊢ … = ∑ x, -(1 / 2) * dv (tw κ (i, x)) (fun z => 1 * pf (Function.update f i (dv (ax x) (f i))) g z + (if 2 = x then -κ else 0) * pf f (dv 1 g) z) z + hyV (z.1 i) * pf f g z + κ ^ 2 / 2 * pf f (dv 1 (dv 1 g)) z
    simp only [dv_lin (pf_test (U _ _) b).1 (pf_test a (b.dv 1)).1]
    --> ⊢ … = ∑ x, -(1 / 2) * (1 * dv (tw κ (i, x)) (pf … g) z + (if 2 = x then -κ else 0) * dv (tw κ (i, x)) (pf f (dv 1 g)) z) + hyV (z.1 i) * pf f g z + κ ^ 2 / 2 * pf f (dv 1 (dv 1 g)) z
    simp only [T, pf_dx (U _ _) b, pf_dy (U _ _) b, pf_dx a (b.dv 1), pf_dy a (b.dv 1), Function.update_idem, Function.update_self]
    --> ⊢ … = ∑ x, -(1 / 2) * (1 * (1 * pf (Function.update f i (dv (ax x) (dv (ax x) (f i)))) g z + (if 2 = x then -κ else 0) * pf … (dv 1 g) z) + (if 2 = x then -κ else 0) * (1 * pf (Function.update f i (dv (ax x) (f i))) (dv 1 g) z + (if 2 = x then -κ else 0) * pf f (dv 1 (dv 1 g)) z)) + hyV (z.1 i) * pf f g z + κ ^ 2 / 2 * pf f (dv 1 (dv 1 g)) z
    simp only [pf_update, this, sch, Fin.sum_univ_three, Fin.reduceEq, if_true, if_false]
    have := pf_update f (dv 1 (dv 1 g)) i (f i) z
    --> this : pf (Function.update f i (f i)) (dv 1 (dv 1 g)) z = f i (z.1 i) * ((∏ j ∈ univ.erase i, f j (z.1 j)) * dv 1 (dv 1 g) z.2)
    --> ⊢ (long)
    rw [Function.update_eq_self] at this; rw [this]; /-> this : pf f (dv 1 (dv 1 g)) z = f i (z.1 i) * ((∏ j ∈ univ.erase i, f j (z.1 j)) * dv 1 (dv 1 g) z.2)  ⊢ (long) -/ ring
  simp only [A]
  --> ⊢ sch (HV κ) (HP ω) (pf f g) z = ∑ x, (∑ k, -(1 / 2) * dv (tw κ (x, k)) (dv (tw κ (x, k)) (pf f g)) z + hyV (z.1 x) * pf f g z + κ ^ 2 / 2 * pf f (dv 1 (dv 1 g)) z) + …
  simp only [sch, Fintype.sum_sum_type, HV, Sum.elim_inl, Sum.elim_inr, univ_unique, sum_singleton, Fintype.sum_prod_type, sum_add_distrib, ← sum_mul,
    sum_const, card_univ, Fintype.card_fin, nsmul_eq_mul, pf_dy a b, pf_dy a (b.dv 1), HP, AV]
  --> ⊢ ∑ x, ∑ y, -(1 / 2) * dv (tw κ (x, y)) (dv (tw κ (x, y)) (pf f g)) z + ↑(#{default}) * -(1 / 2) * pf f (dv 1 (dv 1 g)) z + (∑ i, hyV (z.1 i) + (ω ^ 2 * z.2 ^ 2 / 2 - ω / 2)) * pf f g z = ∑ x, … + (∑ i, hyV (z.1 i)) * pf f g z + ↑N * (κ ^ 2 / 2) * pf f (dv 1 (dv 1 g)) z + …
  simp only [pf, sch, univ_unique, sum_singleton, D, dv_smul (b.dv 1).1, oscV, hs, card_singleton, Nat.cast_one]
  linear_combination (∏ i, f i (z.1 i)) * dv 1 (dv 1 g) z.2 / 2 * hm
lemma tens_mem {s m : ℝ} (hm : m ^ 2 = 1 + N * κ ^ 2) (hs : ω = m * s ^ 2 / 2) {p : Fin N → Tri Space} {q : Tri ℝ}
    (a : ∀ i, p i ∈ gr ax hyV (ax 2)) (b : q ∈ gr (fun _ : Unit => m) (oscV s m) 1) :
    (tens (fun j => (p j).1) q.1, 0, ∑ i, (tens (Function.update (fun j => (p j).1) i (p i).2.2) q.1 + κ • tens (Function.update (fun j => (p j).1) i (p i).2.1) q.2.1) +
      (tens (fun j => (p j).1) q.2.2 + ((m * ω - ω) / 2) • tens (fun j => (p j).1) q.1)) ∈ gr (HV κ) (HP ω) (0 : Y N) := by
  let F (x : (Fin N → Tri Space) × Tri ℝ) : Tri (Y N) := (tens (fun j => (x.1 j).1) x.2.1, 0, ∑ i, (tens (Function.update (fun j => (x.1 j).1) i (x.1 i).2.2) x.2.1 +
    κ • tens (Function.update (fun j => (x.1 j).1) i (x.1 i).2.1) x.2.2.1) + (tens (fun j => (x.1 j).1) x.2.2.2 + ((m * ω - ω) / 2) • tens (fun j => (x.1 j).1) x.2.1))
  have c : Continuous F := by fun_prop
  have k : (p, q) ∈ closure ((Set.univ.pi fun _ => pt ax hyV (ax 2) '' {f | Test f}) ×ˢ (pt (fun _ : Unit => m) (oscV s m) 1 '' {f | Test f})) := by
    rw [closure_prod_eq, closure_pi_set]; /-> ⊢ (p, q) ∈ (Set.univ.pi fun i => closure (pt ax hyV (ax 2) '' {f | Test f})) ×ˢ closure … -/ exact ⟨fun i _ => gr_sub hyV_pot (a i), gr_sub oscV_pot b⟩
  --> k : (p, q) ∈ closure ((Set.univ.pi fun x => pt ax hyV (ax 2) '' {f | Test f}) ×ˢ (pt (fun x => m) (oscV s m) 1 '' {f | Test f}))
  suffices h : _ ⊆ F ⁻¹' gr (HV κ) (HP ω) (0 : Y N) by simpa only [Set.mem_preimage, F, SetLike.mem_coe] using closure_minimal h (gr_closed.preimage c) k
  --> ⊢ (Set.univ.pi fun x => pt ax hyV (ax 2) '' {f | Test f}) ×ˢ (pt (fun x => m) (oscV s m) 1 '' {f | Test f}) ⊆ F ⁻¹' ↑(gr (HV κ) (HP ω) 0)
  rintro ⟨p, _⟩ ⟨h, g, b, rfl⟩
  --> a : ∀ (i : Fin N), p✝ i ∈ gr ax hyV (ax 2)
  --> k : (p✝, q) ∈ closure ((Set.univ.pi fun x => pt ax hyV (ax 2) '' {f | Test f}) ×ˢ (pt (fun x => m) (oscV s m) 1 '' {f | Test f}))
  --> g : ℝ → ℝ;  b : g ∈ {f | Test f}
  --> h : (p, pt (fun x => m) (oscV s m) 1 g).1 ∈ Set.univ.pi fun x => pt ax hyV (ax 2) '' {f | Test f}
  --> ⊢ (p, pt (fun x => m) (oscV s m) 1 g) ∈ F ⁻¹' ↑(gr (HV κ) (HP ω) 0)
  choose f a e using fun i => h i trivial
  --> f : Fin N → Space → ℝ;  a : ∀ (i : Fin N), f i ∈ {f | Test f}
  --> e : ∀ (i : Fin N), pt ax hyV (ax 2) (f i) = (p, pt (fun x => m) (oscV s m) 1 g).1 i
  obtain rfl : (fun i => pt ax hyV (ax 2) (f i)) = p := funext e
  --> ⊢ (fun i => pt ax hyV (ax 2) (f i), pt (fun x => m) (oscV s m) 1 g) ∈ F ⁻¹' ↑(gr (HV κ) (HP ω) 0)
  have a : ∀ i, Test (f i) := a; have b : Test g := b
  have S (i) := (a i).sq
  --> S : ∀ (i : Fin N), Sq (f i)
  have S1 (i) := all_update (P := Sq) S (hyV_pot.sch (a i) ax) i; have S2 (i) := all_update (P := Sq) S ((a i).dv (ax 2)).sq i
  --> S1 : ∀ (i j : Fin N), Sq (Function.update f i (sch ax hyV (f i)) j)
  --> S2 : ∀ (i j : Fin N), Sq (Function.update f i (dv (ax 2) (f i)) j)
  have S3 := (oscV_pot (s := s) (m := m)).sch b fun _ : Unit => m
  --> S3 : Sq (sch (fun x => m) (oscV s m) g)
  have U (i u) : (fun j => L (Function.update f i u j)) = Function.update (fun j => L (f j)) i (L u) := Function.comp_update L f i u
  have z : dv 0 (pf f g) = fun _ => 0 := by ext; /-> x✝ : Y N  ⊢ dv 0 (pf f g) x✝ = 0 -/ simp [dv]
  --> z : dv 0 (pf f g) = fun x => 0
  have := pt_mem (v := HV κ) (V := HP ω) (d := 0) (pf_test a b)
  --> this : pt (HV κ) (HP ω) 0 (pf f g) ∈ gr (HV κ) (HP ω) 0
  have S4 (i) := sq_add (pf_sq (S1 i) b.sq) ((pf_sq (S2 i) (b.dv 1).sq).const_mul κ)
  --> S4 : ∀ (i : Fin N), Sq fun x => pf (Function.update f i (sch ax hyV (f i))) g x + κ * pf (Function.update f i (dv (ax 2) (f i))) (dv 1 g) x
  rw [pt, pf_sch hm hs a b, z, L_zero, L_add (sq_sum _ S4) (sq_add (pf_sq S S3) ((pf_sq S b.sq).const_mul _)), L_sum _ S4,
    L_add (pf_sq S S3) ((pf_sq S b.sq).const_mul _), L_smul (pf_sq S b.sq), tens_L S S3, tens_L S b.sq] at this
  --> this : (tens (fun i => L (f i)) (L g), 0, (∑ i, L fun x => pf (Function.update f i (sch ax hyV (f i))) g x + κ * pf (Function.update f i (dv (ax 2) (f i))) (dv 1 g) x) + (tens (fun i => L (f i)) (L (sch (fun x => m) (oscV s m) g)) + ((m * ω - ω) / 2) • tens (fun i => L (f i)) (L g))) ∈ gr (HV κ) (HP ω) 0
  simp only [L_add (pf_sq (S1 _) b.sq) ((pf_sq (S2 _) (b.dv 1).sq).const_mul κ), L_smul (pf_sq (S2 _) (b.dv 1).sq), tens_L (S1 _) b.sq, tens_L (S2 _) (b.dv 1).sq, U] at this
  --> this : (tens (fun i => L (f i)) (L g), 0, ∑ x, (tens (Function.update (fun i => L (f i)) x (L (sch ax hyV (f x)))) (L g) + κ • tens (Function.update (fun i => L (f i)) x (L (dv (ax 2) (f x)))) (L (dv 1 g))) + …) ∈ gr (HV κ) (HP ω) 0
  simpa only [Set.mem_preimage, F, pt, SetLike.mem_coe] using this

def cutAt (i : Fin (n + 1)) : (Y n × Space) ≃L[ℝ] Y (n + 1) :=
  ((((ContinuousLinearEquiv.prodAssoc ℝ _ _ _).trans ((ContinuousLinearEquiv.refl ℝ _).prodCongr (.prodComm ℝ ℝ Space))).trans
    (ContinuousLinearEquiv.prodAssoc ℝ _ _ _).symm)).trans ((ins i).prodCongr (.refl ℝ ℝ))
lemma cutAt_apply (i : Fin (n + 1)) (z) : cutAt i z = (ins i (z.1.1, z.2), z.1.2) := rfl
lemma mp_cut (i : Fin (n + 1)) : MP (cutAt i) :=
  (MeasurePreserving.prod (mp_ins (E := Space) i) (.id (volume : Measure ℝ))).comp ((volume_preserving_prodAssoc (α₁ := Fin n → Space) (β₁ := Space) (γ₁ := ℝ)).symm.comp
    (((MeasurePreserving.id (volume : Measure (Fin n → Space))).prod (mp_swap (E := ℝ) (F := Space))).comp volume_preserving_prodAssoc))
def row0 (i : Fin (n + 1)) (Θ : HS (Y n)) (u : HS Space) : HS (Y (n + 1)) := L fun z => Θ ((cutAt i).symm z).1 * u ((cutAt i).symm z).2
lemma row0_L (i : Fin (n + 1)) (Θ u) {f} (h : Sq f) : ⟪row0 i Θ u, L f⟫ = ∫ z : Y n × Space, Θ z.1 * u z.2 * f (cutAt i z) := by
  rw [row0, inner_L ((mp_cut i).symm.sq (sq_tens (Lp.memLp Θ) (Lp.memLp u))) h, ← (mp_cut i).int]; /-> ⊢ ∫ (x : Y n × Space), ↑↑Θ ((cutAt i).symm ((cutAt i) x)).1 * ↑↑u ((cutAt i).symm ((cutAt i) x)).2 * f ((cutAt i) x) = … -/ simp only [ContinuousLinearEquiv.symm_apply_apply]
lemma row0_inner (i : Fin (n + 1)) (Θ u Θ' u') : ⟪row0 i Θ u, row0 i Θ' u'⟫ = ⟪Θ, Θ'⟫ * ⟪u, u'⟫ := by
  rw [row0.eq_1 i Θ', row0_L _ _ _ ((mp_cut i).symm.sq (sq_tens (Lp.memLp Θ') (Lp.memLp u')))]
  --> ⊢ ∫ (z : Y n × Space), ↑↑Θ z.1 * ↑↑u z.2 * (↑↑Θ' ((cutAt i).symm ((cutAt i) z)).1 * ↑↑u' ((cutAt i).symm ((cutAt i) z)).2) = ⟪Θ, Θ'⟫ * ⟪u, u'⟫
  simp only [ContinuousLinearEquiv.symm_apply_apply, int_tens, inner_coe]
def rowv (i : Fin (n + 1)) : HS (Y n) →ₗ[ℝ] HS Space →ₗ[ℝ] HS (Y (n + 1)) := by
  refine LinearMap.mk₂ ℝ (row0 i) ?_ ?_ ?_ ?_ <;> intros <;> apply eq_of_inner <;>
    simp only [inner_add_left, inner_add_right, real_inner_smul_left, real_inner_smul_right, row0_inner] <;> ring
lemma rowv_inner (i : Fin (n + 1)) (Θ u Θ' u') : ⟪rowv i Θ u, rowv i Θ' u'⟫ = ⟪Θ, Θ'⟫ * ⟪u, u'⟫ := row0_inner ..
lemma tens_row (i : Fin (n + 1)) (f g) : tens f g = rowv i (tens (fun j => f (i.succAbove j)) g) (f i) := by
  refine (eq_of_inner ?_).symm
  --> ⊢ ⟪…, ((rowv i) (tens (fun j => f (i.succAbove j)) g)) (f i)⟫ - 2 * ⟪((rowv i) (tens (fun j => f (i.succAbove j)) g)) (f i), tens f g⟫ + ⟪tens f g, tens f g⟫ = 0
  have s := pf_sq (fun j => Lp.memLp (f (i.succAbove j))) (Lp.memLp g)
  --> s : Sq (pf (fun j => ↑↑(f (i.succAbove j))) ↑↑g)
  have : ⟪rowv i (tens (fun j => f (i.succAbove j)) g) (f i), tens f g⟫ = ⟪tens (fun j => f (i.succAbove j)) g, tens (fun j => f (i.succAbove j)) g⟫ * ⟪f i, f i⟫ := by
    refine (row0_L _ _ _ (pf_sq (fun _ => Lp.memLp _) (Lp.memLp _))).trans ?_
    --> ⊢ ∫ (z : Y n × Space), ↑↑… z.1 * ↑↑(f i) z.2 * pf (fun x => ↑↑(f x)) (↑↑g) ((cutAt i) z) = …
    have := inner_L (Lp.memLp (tens (fun j => f (i.succAbove j)) g)) s
    --> this : ⟪L ↑↑(tens (fun j => f (i.succAbove j)) g), L (pf (fun j => ↑↑(f (i.succAbove j))) ↑↑g)⟫ = ∫ (x : Y n), ↑↑(tens (fun j => f (i.succAbove j)) g) x * pf (fun j => ↑↑(f (i.succAbove j))) (↑↑g) x
    rw [L_coe, ← tens] at this
    --> this : ⟪tens (fun j => f (i.succAbove j)) g, tens (fun j => f (i.succAbove j)) g⟫ = …
    rw [this, inner_coe, ← int_tens]; congr 1; ext z; congr 1
    --> z : Y n × Space
    --> ⊢ pf (fun x => ↑↑(f x)) (↑↑g) ((cutAt i) z) = pf (fun j => ↑↑(f (i.succAbove j))) (↑↑g) z.1 * ↑↑(f i) z.2
    simp only [pf, cutAt_apply, ins_apply, Fin.prod_univ_succAbove _ i, Fin.insertNth_apply_same, Fin.insertNth_apply_succAbove]; /-> ⊢ (↑↑(f i) z.2 * ∏ x, ↑↑(f (i.succAbove x)) (z.1.1 x)) * ↑↑g z.1.2 = (∏ x, ↑↑(f (i.succAbove x)) (z.1.1 x)) * ↑↑g z.1.2 * ↑↑(f i) z.2 -/ ring
  rw [this, rowv_inner, tens_inner, tens_inner, Fin.prod_univ_succAbove _ i]; /-> ⊢ (∏ i_1, ⟪f (i.succAbove i_1), f (i.succAbove i_1)⟫) * ⟪g, g⟫ * ⟪f i, f i⟫ - 2 * ((∏ i_1, ⟪f (i.succAbove i_1), f (i.succAbove i_1)⟫) * ⟪g, g⟫ * ⟪f i, f i⟫) + (⟪f i, f i⟫ * ∏ i_1, ⟪f (i.succAbove i_1), f (i.succAbove i_1)⟫) * ⟪g, g⟫ = 0 -/ ring
/-- The matrix `G` bounds the inverse of the atom's Hamiltonian on the vectors `w`. -/
def Dual {ι} (s : Finset ι) (w : ι → HS Space) (G : ι → ι → ℝ) : Prop := ∀ q ∈ gr ax hyV (ax 2), ∀ y : ι → ℝ,
  2 * ∑ b ∈ s, y b * ⟪q.1, w b⟫ ≤ ⟪q.1, q.2.2⟫ + ∑ b ∈ s, ∑ c ∈ s, y b * y c * G b c
lemma Dual.nonneg {ι} {s : Finset ι} {w G} (d : Dual s w G) (y : ι → ℝ) : 0 ≤ ∑ b ∈ s, ∑ c ∈ s, y b * y c * G b c := by simpa using d 0 (zero_mem _) y
lemma Dual.lift {ι} {s : Finset ι} {w G} (d : Dual s w G) (Θ : ι → HS (Y n)) {ψ : Y (n + 1) → ℝ} (h : Test ψ) :
    2 * ⟪L ψ, ∑ b ∈ s, ∑ i, rowv i (Θ b) (w b)⟫ ≤ form av AV ψ + (n + 1) * ∑ b ∈ s, ∑ c ∈ s, ⟪Θ b, Θ c⟫ * G b c := by
  have key (i : Fin (n + 1)) : 2 * ∑ b ∈ s, ⟪L ψ, rowv i (Θ b) (w b)⟫ - ∑ b ∈ s, ∑ c ∈ s, ⟪Θ b, Θ c⟫ * G b c ≤ form (fun k => av (i, k)) (fun z => hyV (z.1 i)) ψ := by
    have t := h.comp (cutAt i)
    --> t : Test fun x => ψ ((cutAt i) x)
    have P (b) := partial_ip t.sq (Lp.memLp (w b))
    --> P : ∀ (b : ι), (Sq fun x => ∫ (t : Space), ↑↑(w b) t * ψ ((cutAt i) (x, t))) ∧ ∀ (g : Y n → ℝ), Sq g → ∫ (z : Y n × Space), g z.1 * ↑↑(w b) z.2 * ψ ((cutAt i) z) = ∫ (x : Y n), g x * ∫ (t : Space), ↑↑(w b) t * ψ ((cutAt i) (x, t))
    have i1 (b) (_ : b ∈ s) := sq_mul (Lp.memLp (Θ b)) (P b).1
    --> i1 : ∀ b ∈ s, Integrable (fun x => ↑↑(Θ b) x * ∫ (t : Space), ↑↑(w b) t * ψ ((cutAt i) (x, t))) volume
    have i2 (b c) (_ : c ∈ s) := (sq_mul (Lp.memLp (Θ b)) (Lp.memLp (Θ c))).mul_const (G b c)
    --> i2 : ∀ (b c : ι), c ∈ s → Integrable (fun x => ↑↑(Θ b) x * ↑↑(Θ c) x * G b c) volume
    have i3 (b) (_ : b ∈ s) := integrable_finsetSum s (i2 b)
    --> i3 : ∀ b ∈ s, Integrable (fun a => ∑ i ∈ s, ↑↑(Θ b) a * ↑↑(Θ i) a * G b i) volume
    have i4 := (integrable_finsetSum s i1).const_mul 2
    --> i4 : Integrable (fun x => 2 * ∑ i_1 ∈ s, ↑↑(Θ i_1) x * ∫ (t : Space), ↑↑(w i_1) t * ψ ((cutAt i) (x, t))) volume
    refine le_trans (le_of_eq ?_) ((form_right (v := ax) hyV_pot t (i4.sub (integrable_finsetSum s i3)) fun x => ?_).trans_eq
      ((mp_cut i).form h _ _ (fun k => by simp [cutAt_apply, ins_single, av]) fun z => by simp [cutAt_apply, ins_apply]))
    --> ⊢ … = ∫ (x : Y n), ((fun x => 2 * ∑ i_1 ∈ s, ↑↑(Θ i_1) x * ∫ (t : Space), ↑↑(w i_1) t * ψ ((cutAt i) (x, t))) - fun a => ∑ i ∈ s, ∑ i_1 ∈ s, ↑↑(Θ i) a * ↑↑(Θ i_1) a * G i i_1) x
    · rw [integral_sub' i4 (integrable_finsetSum s i3), integral_const_mul, integral_finsetSum _ i1, integral_finsetSum _ i3]; congr 2
      --> ⊢ … = ∑ i_1 ∈ s, ∫ (a : Y n), ↑↑(Θ i_1) a * ∫ (t : Space), ↑↑(w i_1) t * ψ ((cutAt i) (a, t))
      · congr 1; ext b; rw [real_inner_comm]; /-> b : ι  ⊢ ⟪((rowv i) (Θ b)) (w b), L ψ⟫ = ∫ (a : Y n), ↑↑(Θ b) a * ∫ (t : Space), ↑↑(w b) t * ψ ((cutAt i) (a, t)) -/ exact (row0_L _ _ _ h.sq).trans ((P b).2 _ (Lp.memLp _))
      --> ⊢ (fun b => ∑ c ∈ s, ⟪Θ b, Θ c⟫ * G b c) = fun i => ∫ (a : Y n), ∑ i_1 ∈ s, ↑↑(Θ i) a * ↑↑(Θ i_1) a * G i i_1
      · ext b; /-> b : ι  ⊢ ∑ c ∈ s, ⟪Θ b, Θ c⟫ * G b c = ∫ (a : Y n), ∑ i ∈ s, ↑↑(Θ b) a * ↑↑(Θ i) a * G b i -/ simp only [integral_finsetSum _ (i2 b), integral_mul_const, inner_coe]
    --> x : Y n
    --> ⊢ ((fun x => 2 * ∑ i_1 ∈ s, ↑↑(Θ i_1) x * ∫ (t : Space), ↑↑(w i_1) t * ψ ((cutAt i) (x, t))) - fun a => ∑ i ∈ s, ∑ i_1 ∈ s, ↑↑(Θ i) a * ↑↑(Θ i_1) a * G i i_1) x ≤ form ax hyV fun t => ψ ((cutAt i) (x, t))
    · have := d _ (pt_mem (t.right x)) fun b => Θ b x
      --> this : 2 * ∑ b ∈ s, ↑↑(Θ b) x * ⟪(pt ax hyV (ax 2) fun t => ψ ((cutAt i) (x, t))).1, w b⟫ ≤ ⟪(pt ax hyV (ax 2) fun t => ψ ((cutAt i) (x, t))).1, (pt ax hyV (ax 2) fun t => ψ ((cutAt i) (x, t))).2.2⟫ + ∑ b ∈ s, ∑ c ∈ s, ↑↑(Θ b) x * ↑↑(Θ c) x * G b c
      have e (b) := inner_L (Lp.memLp (w b)) (t.right x).sq
      --> e : ∀ (b : ι), ⟪L ↑↑(w b), L fun t => ψ ((cutAt i) (x, t))⟫ = ∫ (x_1 : Space), ↑↑(w b) x_1 * ψ ((cutAt i) (x, x_1))
      simp only [L_coe] at e
      --> e : ∀ (b : ι), ⟪w b, L fun t => ψ ((cutAt i) (x, t))⟫ = ∫ (x_1 : Space), ↑↑(w b) x_1 * ψ ((cutAt i) (x, x_1))
      simp only [pt, form_eq hyV_pot (t.right x), real_inner_comm (w _), e] at this
      --> this : 2 * ∑ x_1 ∈ s, ↑↑(Θ x_1) x * ∫ (x_2 : Space), ↑↑(w x_1) x_2 * ψ ((cutAt i) (x, x_2)) ≤ (form ax hyV fun t => ψ ((cutAt i) (x, t))) + …
      simp only [Pi.sub_apply]; /-> ⊢ (2 * …) - ∑ i ∈ s, ∑ i_1 ∈ s, ↑↑(Θ i) x * ↑↑(Θ i_1) x * G i i_1 ≤ … -/ linarith
  have := sum_le_sum fun i (_ : i ∈ univ) => key i
  --> this : ∑ i, (2 * ∑ b ∈ s, ⟪L ψ, ((rowv i) (Θ b)) (w b)⟫ - ∑ b ∈ s, ∑ c ∈ s, ⟪Θ b, Θ c⟫ * G b c) ≤ ∑ i, form (fun k => av (i, k)) (fun z => hyV (z.1 i)) ψ
  have e : ∑ i, form (fun k => av (i, k)) (fun z => hyV (z.1 i)) ψ = form av AV ψ := by
    unfold form; rw [← integral_finsetSum _ fun i _ => (hyV_pot.eval i).fst.dens h _]
    --> ⊢ ∫ (a : (Fin (n + 1) → Space) × ℝ), ∑ i, dens (fun k => av (i, k)) (fun z => hyV (z.1 i)) ψ a = ∫ (x : Y (n + 1)), dens av AV ψ x
    simp only [dens, AV, sum_add_distrib, sum_mul, Fintype.sum_prod_type]
  rw [e, sum_sub_distrib, ← mul_sum, sum_comm] at this
  --> this : 2 * ∑ y ∈ s, ∑ x, ⟪L ψ, ((rowv x) (Θ y)) (w y)⟫ - ∑ x, ∑ b ∈ s, ∑ c ∈ s, ⟪Θ b, Θ c⟫ * G b c ≤ form av AV ψ
  simp only [inner_sum, sum_const, card_univ, Fintype.card_fin, nsmul_eq_mul, Nat.cast_succ] at this ⊢; /-> this : … - (↑n + 1) * … ≤ form av AV ψ  ⊢ 2 * ∑ x ∈ s, ∑ i, ⟪L ψ, ((rowv i) (Θ x)) (w x)⟫ ≤ … -/ linarith

def ms (α : Fin n → Fin M) : Multiset ℕ := ∑ i, {(α i : ℕ)}
lemma ms_card (α : Fin n → Fin M) : (ms α).card = n := by simp [ms]
lemma ms_cons (i) (α : Fin (n + 1) → Fin M) : ms α = (α i : ℕ) ::ₘ ms fun j => α (i.succAbove j) := by rw [ms, Fin.sum_univ_succAbove _ i]; /-> ⊢ {↑(α i)} + ∑ i_1, {↑(α (i.succAbove i_1))} = ↑(α i) ::ₘ ms fun j => α (i.succAbove j) -/ rfl
lemma sum_cut {T} [AddCommMonoid T] (i : Fin (n + 1)) (F : ℕ → (Fin n → Fin M) → T) :
    ∑ α : Fin (n + 1) → Fin M, F (α i) (fun j => α (i.succAbove j)) = ∑ b ∈ range M, ∑ α, F b α := by
  rw [sum_range, ← Fintype.sum_prod_type']; /-> ⊢ (∑ α, F ↑(α i) fun j => α (i.succAbove j)) = ∑ x, F (↑x.1) x.2 -/ exact Fintype.sum_equiv (Fin.insertNthEquiv (fun _ => Fin M) i).symm _ _ fun _ => rfl
def mf (M : ℕ) (A : Multiset ℕ) : ℝ := ∏ a ∈ range M, ((A.count a).factorial : ℝ)
lemma mf_pos (M A) : 0 < mf M A := by unfold mf; /-> ⊢ 0 < ∏ a ∈ range M, ↑(Multiset.count a A).factorial -/ positivity
lemma mf_cons {a} (h : a < M) (A) : mf M (a ::ₘ A) = (A.count a + 1) * mf M A := by
  have this (b) : (((a ::ₘ A).count b).factorial : ℝ) = (if b = a then (A.count b + 1 : ℝ) else 1) * (A.count b).factorial := by
    split_ifs with h <;> simp [h, Nat.factorial_succ]
  simp only [mf, this, prod_mul_distrib]; /-> ⊢ (∏ x ∈ range M, if x = a then ↑(Multiset.count x A) + 1 else 1) * ∏ x ∈ range M, ↑(Multiset.count x A).factorial = (↑(Multiset.count a A) + 1) * ∏ x ∈ range M, ↑(Multiset.count x A).factorial -/ simp [h]
lemma ms_count (A : Multiset ℕ) (h : ∀ a ∈ A, a < M) (c : A.card = n) : (∑ α : Fin n → Fin M, if ms α = A then 1 else 0) * mf M A = n.factorial := by
  induction n generalizing A with
  --> c : A.card = 0  ⊢ (∑ α, if ms α = A then 1 else 0) * mf M A = ↑(Nat.factorial 0)
  | zero => simp [Multiset.card_eq_zero.1 c, ms, mf]
  | succ n ih =>
    --> ih : ∀ (A : Multiset ℕ), (∀ a ∈ A, a < M) → A.card = n → (∑ α, if ms α = A then 1 else 0) * mf M A = ↑n.factorial
    --> c : A.card = n + 1  ⊢ (∑ α, if ms α = A then 1 else 0) * mf M A = ↑(n + 1).factorial
    simp only [ms_cons 0]; rw [sum_cut 0 fun b α => if b ::ₘ ms α = A then (1 : ℝ) else 0, sum_mul, sum_congr rfl (g := fun b => (A.count b : ℝ) * n.factorial)]
    --> ⊢ ∑ b ∈ range M, ↑(Multiset.count b A) * ↑n.factorial = ↑(n + 1).factorial
    · rw [← sum_mul, ← Nat.cast_sum, Multiset.sum_count_eq_card (by simpa using h), c, Nat.factorial_succ, Nat.cast_mul]
    --> ⊢ ∀ x ∈ range M, (∑ α, if x ::ₘ ms α = A then 1 else 0) * mf M A = ↑(Multiset.count x A) * ↑n.factorial
    intro b hb
    --> b : ℕ;  hb : b ∈ range M
    --> ⊢ (∑ α, if b ::ₘ ms α = A then 1 else 0) * mf M A = ↑(Multiset.count b A) * ↑n.factorial
    by_cases k : b ∈ A
    --> k : b ∈ A
    · obtain ⟨A, rfl⟩ := Multiset.exists_cons_of_mem k
      --> h : ∀ a ∈ b ::ₘ A, a < M;  c : (b ::ₘ A).card = n + 1;  k : b ∈ b ::ₘ A
      --> ⊢ (∑ α, if b ::ₘ ms α = b ::ₘ A then 1 else 0) * mf M (b ::ₘ A) = ↑(Multiset.count b (b ::ₘ A)) * ↑n.factorial
      simp only [Multiset.cons_inj_right, mf_cons (mem_range.1 hb), Multiset.count_cons_self]
      --> ⊢ (∑ x, if ms x = A then 1 else 0) * ((↑(Multiset.count b A) + 1) * mf M A) = ↑(Multiset.count b A + 1) * ↑n.factorial
      rw [← ih A (fun a k => h a (Multiset.mem_cons_of_mem k)) (by simpa using c)]; push_cast; /-> ⊢ … = (↑(Multiset.count b A) + 1) * ((∑ x, if ms x = A then 1 else 0) * mf M A) -/ ring
    --> k : b ∉ A
    · rw [sum_eq_zero fun α _ => if_neg fun e : _ = A => k (e ▸ Multiset.mem_cons_self _ _)]; /-> ⊢ 0 * mf M A = ↑(Multiset.count b A) * ↑n.factorial -/ simp [k]
def rest (A : Multiset ℕ) := A.filter (2 ≤ ·)
lemma rest_eq (A : Multiset ℕ) : A = Multiset.replicate (A.count 0) 0 + (Multiset.replicate (A.count 1) 1 + rest A) := by
  ext a; /-> a : ℕ  ⊢ Multiset.count a A = Multiset.count a (… + …) -/ rcases a with _ | _ | a <;> simp [rest, Multiset.count_replicate]
lemma rest_card (A : Multiset ℕ) : A.card = A.count 0 + (A.count 1 + (rest A).card) := by simpa using congrArg Multiset.card (rest_eq A)
lemma ms_sum (B : Multiset ℕ) (h : ∀ a ∈ B, 2 ≤ a ∧ a < M) (hM : 1 < M) (u : ℕ → ℕ → ℝ) :
    (∑ α : Fin n → Fin M, if rest (ms α) = B then u ((ms α).count 0) ((ms α).count 1) else 0) =
    ∑ j ∈ range (n + 1), n.descFactorial (B.card + j) / (j.factorial * mf M B) * u (n - (B.card + j)) j := by
  have z0 : 0 ∉ B := fun k => by have := h _ k; /-> k : 0 ∈ B;  this : 2 ≤ 0 ∧ 0 < M  ⊢ False -/ omega
  have z1 : 1 ∉ B := fun k => by have := h _ k; /-> k : 1 ∈ B;  this : 2 ≤ 1 ∧ 1 < M  ⊢ False -/ omega
  rw [← sum_fiberwise_of_maps_to (t := range (n + 1)) (g := fun α => (ms α).count 1) fun α _ => by have := rest_card (ms α); rw [ms_card] at this; rw [mem_range]; /-> α : Fin n → Fin M;  x✝ : α ∈ univ;  this : n = Multiset.count 0 (ms α) + (Multiset.count 1 (ms α) + (rest (ms α)).card)  ⊢ Multiset.count 1 (ms α) < n + 1 -/ omega]
  --> ⊢ (∑ j ∈ range (n + 1), ∑ i with Multiset.count 1 (ms i) = j, if rest (ms i) = B then u (Multiset.count 0 (ms i)) (Multiset.count 1 (ms i)) else 0) = …
  refine sum_congr rfl fun j _ => ?_
  --> j : ℕ;  x✝ : j ∈ range (n + 1)  ⊢ (∑ i with Multiset.count 1 (ms i) = j, …) = …
  rw [sum_filter]
  --> ⊢ (∑ a, if Multiset.count 1 (ms a) = j then if rest (ms a) = B then u (Multiset.count 0 (ms a)) (Multiset.count 1 (ms a)) else 0 else 0) = …
  rcases lt_or_ge n (B.card + j) with l | l
  --> l : n < B.card + j
  · rw [Nat.descFactorial_of_lt l, sum_eq_zero]; /-> ⊢ 0 = ↑0 / (↑j.factorial * mf M B) * u (n - (B.card + j)) j -/ simp
    --> ⊢ ∀ x ∈ univ, (if Multiset.count 1 (ms x) = j then if rest (ms x) = B then u (Multiset.count 0 (ms x)) (Multiset.count 1 (ms x)) else 0 else 0) = 0
    intro α _; have := rest_card (ms α); rw [ms_card] at this; /-> α : Fin n → Fin M;  a✝ : α ∈ univ;  this : n = Multiset.count 0 (ms α) + (Multiset.count 1 (ms α) + (rest (ms α)).card)  ⊢ (if Multiset.count 1 (ms α) = j then if rest (ms α) = B then u (Multiset.count 0 (ms α)) (Multiset.count 1 (ms α)) else 0 else 0) = 0 -/ split_ifs with a b <;> first | rfl | (rw [b] at this; omega)
  --> l : B.card + j ≤ n
  have k := Nat.factorial_mul_descFactorial l
  --> k : (n - (B.card + j)).factorial * n.descFactorial (B.card + j) = n.factorial
  generalize hr : n - (B.card + j) = r at k
  --> r : ℕ;  hr : n - (B.card + j) = r;  k : r.factorial * n.descFactorial (B.card + j) = n.factorial
  --> ⊢ (∑ a, if Multiset.count 1 (ms a) = j then if rest (ms a) = B then u (Multiset.count 0 (ms a)) (Multiset.count 1 (ms a)) else 0 else 0) = ↑(n.descFactorial (B.card + j)) / (↑j.factorial * mf M B) * u r j
  have c := ms_count (M := M) (n := n) (.replicate r 0 + (.replicate j 1 + B)) (fun a ha => by
    --> a : ℕ;  ha : a ∈ Multiset.replicate r 0 + (Multiset.replicate j 1 + B)  ⊢ a < M
    simp only [Multiset.mem_add, Multiset.mem_replicate] at ha; rcases ha with ha | ha | ha; omega; omega; exact (h a ha).2) (by simp; /-> ⊢ r + (j + B.card) = n -/ omega)
  --> c : (∑ α, if ms α = Multiset.replicate r 0 + (Multiset.replicate j 1 + B) then 1 else 0) * mf M (Multiset.replicate r 0 + (Multiset.replicate j 1 + B)) = ↑n.factorial
  have R (a r A) (l : a < M) (z : a ∉ A) : mf M (.replicate r a + A) = r.factorial * mf M A := by
    induction r with
    --> hr : n - (B.card + j) = r;  k : r.factorial * n.descFactorial (B.card + j) = n.factorial
    --> c : (∑ α, if ms α = Multiset.replicate r 0 + (Multiset.replicate j 1 + B) then 1 else 0) * mf M (Multiset.replicate r 0 + (Multiset.replicate j 1 + B)) = ↑n.factorial
    --> ⊢ mf M (Multiset.replicate 0 a + A) = ↑(Nat.factorial 0) * mf M A
    | zero => simp
    --> ih : mf M (Multiset.replicate r a + A) = ↑r.factorial * mf M A
    --> ⊢ mf M (Multiset.replicate (r + 1) a + A) = ↑(r + 1).factorial * mf M A
    | succ r ih => simp [mf_cons l, ih, z, Nat.factorial_succ, mul_assoc]
  have := mf_pos M B
  --> this : 0 < mf M B
  rw [R _ _ _ (by omega) (by simp [z0, Multiset.mem_replicate]), R _ _ _ hM z1, ← k, ← eq_div_iff (by positivity), Nat.cast_mul, mul_div_mul_left _ _ (by positivity)] at c
  --> c : … = ↑(n.descFactorial (B.card + j)) / (↑j.factorial * mf M B)
  rw [← c, sum_mul]; refine sum_congr rfl fun α _ => ?_
  --> α : Fin n → Fin M;  x✝ : α ∈ univ
  --> ⊢ (if Multiset.count 1 (ms α) = j then if rest (ms α) = B then u (Multiset.count 0 (ms α)) (Multiset.count 1 (ms α)) else 0 else 0) = (if ms α = Multiset.replicate r 0 + (Multiset.replicate j 1 + B) then 1 else 0) * u r j
  have c := rest_card (ms α); rw [ms_card] at c; generalize ms α = A at c
  --> A : Multiset ℕ;  c : n = Multiset.count 0 A + (Multiset.count 1 A + (rest A).card)
  --> ⊢ (if Multiset.count 1 A = j then if rest A = B then u (Multiset.count 0 A) (Multiset.count 1 A) else 0 else 0) = (if A = … then 1 else 0) * u r j
  by_cases e : A = .replicate r 0 + (.replicate j 1 + B)
  --> e : A = Multiset.replicate r 0 + (Multiset.replicate j 1 + B)
  · have : rest A = B := by ext a; /-> a : ℕ  ⊢ Multiset.count a (rest A) = Multiset.count a B -/ rcases a with _ | _ | a <;> simp [e, rest, z0, z1, Multiset.count_replicate, Multiset.count_filter]
    rw [this]; /-> ⊢ (if Multiset.count 1 A = j then if B = B then … else 0 else 0) = … -/ simp [e, z0, z1, Multiset.count_replicate]
  --> e : ¬A = Multiset.replicate r 0 + (Multiset.replicate j 1 + B)
  · rw [if_neg e, zero_mul]; split_ifs with a b <;> try rfl
    --> a : Multiset.count 1 A = j;  b : rest A = B  ⊢ u (Multiset.count 0 A) (Multiset.count 1 A) = 0
    refine (e ((rest_eq A).trans ?_)).elim; rw [b] at c; rw [a, b]; congr 2; /-> c : n = Multiset.count 0 A + (Multiset.count 1 A + B.card)  ⊢ Multiset.count 0 A = r -/ omega

def tensL (f : Fin N → HS Space) : HS ℝ →ₗ[ℝ] HS (Y N) := by
  refine ⟨⟨tens f, ?_⟩, ?_⟩ <;> intros <;> apply eq_of_inner <;>
    simp only [inner_add_left, inner_add_right, real_inner_smul_left, real_inner_smul_right, tens_inner, RingHom.id_apply] <;> ring
def full (M : ℕ) (φ : ℕ → HS Space) (n : ℕ) : (Multiset ℕ → HS ℝ) →ₗ[ℝ] HS (Y n) := ∑ α : Fin n → Fin M, tensL (fun i => φ (α i)) ∘ₗ LinearMap.proj (ms α)
variable {φ : ℕ → HS Space}
lemma full_apply (C) : full M φ n C = ∑ α : Fin n → Fin M, tens (fun i => φ (α i)) (C (ms α)) := LinearMap.sum_apply _ _ _
lemma full_congr {C C'} (h : ∀ A : Multiset ℕ, A.card = n → C A = C' A) : full M φ n C = full M φ n C' := by simp only [full_apply, h _ (ms_card _)]
lemma full_update (i : Fin (n + 1)) (u : ℕ → HS Space) (C : Multiset ℕ → HS ℝ) : ∑ α : Fin (n + 1) → Fin M, tens (Function.update (fun j => φ (α j)) i (u (α i))) (C (ms α)) =
    ∑ b ∈ range M, rowv i (full M φ n fun A => C (b ::ₘ A)) (u b) := by
  simp only [full_apply, map_sum, LinearMap.sum_apply, tens_row i, ms_cons i, Function.update_self, Function.update_of_ne (i.succAbove_ne _), ← sum_cut i]
lemma full_succ (i : Fin (n + 1)) (C) : full M φ (n + 1) C = ∑ b ∈ range M, rowv i (full M φ n fun A => C (b ::ₘ A)) (φ b) := by
  rw [← full_update, full_apply]; /-> ⊢ ∑ α, tens (fun i => φ ↑(α i)) (C (ms α)) = ∑ α, tens (Function.update (fun j => φ ↑(α j)) i (φ ↑(α i))) (C (ms α)) -/ simp only [Function.update_eq_self]
lemma full_cre {a} (h : a < M) (C) : ∑ i, rowv i (full M φ n C) (φ a) = full M φ (n + 1) fun A => (A.count a : ℝ) • C (A.erase a) := by
  have this (i : Fin (n + 1)) : rowv i (full M φ n C) (φ a) = ∑ α : Fin (n + 1) → Fin M, if a = α i then tens (fun i => φ (α i)) (C ((ms α).erase a)) else 0 := by
    simp only [tens_row i, ms_cons i]
    --> ⊢ ((rowv i) ((full M φ n) C)) (φ a) = ∑ x, if a = ↑(x i) then ((rowv i) (tens (fun j => φ ↑(x (i.succAbove j))) (C ((↑(x i) ::ₘ ms fun j => x (i.succAbove j)).erase a)))) (φ ↑(x i)) else 0
    rw [sum_cut i fun b α => if a = b then rowv i (tens (fun j => φ (α j)) (C ((b ::ₘ ms α).erase a))) (φ b) else 0]; /-> ⊢ ((rowv i) ((full M φ n) C)) (φ a) = ∑ b ∈ range M, ∑ α, if a = b then ((rowv i) (tens (fun j => φ ↑(α j)) (C ((b ::ₘ ms α).erase a)))) (φ b) else 0 -/ simp [h, full_apply]
  simp only [this]; rw [sum_comm, full_apply]; refine sum_congr rfl fun α _ => Eq.trans ?_ ((tensL _).map_smul _ _).symm
  --> α : Fin (n + 1) → Fin M;  x✝ : α ∈ univ
  --> ⊢ (∑ x, if a = ↑(α x) then tens (fun i => φ ↑(α i)) (C ((ms α).erase a)) else 0) = ↑(Multiset.count a (ms α)) • (tensL fun i => φ ↑(α i)) (C ((ms α).erase a))
  generalize C _ = x
  --> x : ↥(HS ℝ)
  --> ⊢ (∑ x_1, if a = ↑(α x_1) then tens (fun i => φ ↑(α i)) x else 0) = ↑(Multiset.count a (ms α)) • (tensL fun i => φ ↑(α i)) x
  simp only [ms, Multiset.count_sum', Multiset.count_singleton, Nat.cast_sum, sum_smul]; congr 1; funext i; /-> i : Fin (n + 1)  ⊢ (if a = ↑(α i) then tens (fun i => φ ↑(α i)) x else 0) = ↑(if a = ↑(α i) then 1 else 0) • (tensL fun i => φ ↑(α i)) x -/ split_ifs <;> simp [tensL]
def Orth (M : ℕ) (φ : ℕ → HS Space) : Prop := ∀ a < M, ∀ b < M, ⟪φ a, φ b⟫ = if a = b then 1 else 0
lemma full_inner (o : Orth M φ) (C C') : ⟪full M φ n C, full M φ n C'⟫ = ∑ α : Fin n → Fin M, ⟪C (ms α), C' (ms α)⟫ := by
  rw [full_apply, full_apply, sum_inner]; refine sum_congr rfl fun α _ => ?_
  --> α : Fin n → Fin M;  x✝ : α ∈ univ
  --> ⊢ ⟪tens (fun i => φ ↑(α i)) (C (ms α)), ∑ α, tens (fun i => φ ↑(α i)) (C' (ms α))⟫ = ⟪C (ms α), C' (ms α)⟫
  simp only [inner_sum, tens_inner, o _ (Fin.is_lt _) _ (Fin.is_lt _), Fin.val_inj, Fintype.prod_boole, ← funext_iff]; /-> ⊢ ∑ x, (if α = x then 1 else 0) * ⟪C (ms α), C' (ms x)⟫ = ⟪C (ms α), C' (ms α)⟫ -/ simp
lemma full_proj (o : Orth M φ) (C i Θ u) : ⟪full M φ (n + 1) C, rowv i Θ u⟫ = ∑ a ∈ range M, ⟪φ a, u⟫ * ⟪full M φ (n + 1) C, rowv i Θ (φ a)⟫ := by
  simp only [full_succ i, sum_inner, rowv_inner]; refine sum_congr rfl fun a ha => ?_
  --> a : ℕ;  ha : a ∈ range M
  --> ⊢ ⟪(full M φ n) fun A => C (a ::ₘ A), Θ⟫ * ⟪φ a, u⟫ = ⟪φ a, u⟫ * ∑ x ∈ range M, ⟪(full M φ n) fun A => C (x ::ₘ A), Θ⟫ * ⟪φ x, φ a⟫
  rw [sum_eq_single_of_mem a ha fun b hb h => by rw [o b (mem_range.1 hb) a (mem_range.1 ha), if_neg h, mul_zero], o a (mem_range.1 ha) a (mem_range.1 ha), if_pos rfl]; /-> ⊢ ⟪(full M φ n) fun A => C (a ::ₘ A), Θ⟫ * ⟪φ a, u⟫ = ⟪φ a, u⟫ * (⟪(full M φ n) fun A => C (a ::ₘ A), Θ⟫ * 1) -/ ring
end Cav
end

/-! # States labelled by a multiset of outer orbitals and a state of the quasi-particles -/
noncomputable section
namespace Cav
open Filter Topology Finset
open scoped RealInnerProductSpace
structure Sys extends Bog where
  (n M J : ℕ)
  (κ ω s m ρ : ℝ)
  o : ℕ → Tri Space
  hs : 0 < s
  hm : m ^ 2 = 1 + (n + 1 : ℕ) * κ ^ 2
  hω : ω = m * s ^ 2 / 2
  hρ : ρ ^ 2 = n + 1
  ρ0 : 0 < ρ
  hM : 1 < M
  mem : ∀ a, o a ∈ gr ax hyV (ax 2)
  orth : Orth M fun a => (o a).1
  zero : (o 0).2.2 = 0
namespace Sys
variable (Q : Sys) {f g : V} {D : ℕ} {B B' : Multiset ℕ}
def φ (a : ℕ) := (Q.o a).1
lemma ph_summable (j f) : Summable fun m : ℕ => (Q.Φ Q.J f j m / m.factorial) • L (chi Q.s m) := by
  obtain ⟨C, h⟩ := Q.Φ_dec Q.J f 4
  --> C : ℝ;  h : ∀ (n m : ℕ), (↑n + ↑m + 1) ^ 4 * (Q.Φ Q.J) f n m ^ 2 ≤ C * ff n m
  refine (summable_inv2.mul_left √(C * j.factorial)).of_norm_bounded fun m => ?_
  --> m : ℕ
  --> ⊢ ‖((Q.Φ Q.J) f j m / ↑m.factorial) • L (chi Q.s m)‖ ≤ √(C * ↑j.factorial) * (1 / (↑m + 1) ^ 2)
  rw [mul_one_div, le_div_iff₀ (by positivity)]; apply Real.le_sqrt_of_sq_le
  --> ⊢ (‖((Q.Φ Q.J) f j m / ↑m.factorial) • L (chi Q.s m)‖ * (↑m + 1) ^ 2) ^ 2 ≤ C * ↑j.factorial
  rw [mul_pow, ← real_inner_self_eq_norm_sq, real_inner_smul_left, real_inner_smul_right, chi_inner Q.hs, if_pos rfl]
  --> ⊢ (Q.Φ Q.J) f j m / ↑m.factorial * ((Q.Φ Q.J) f j m / ↑m.factorial * ↑m.factorial) * ((↑m + 1) ^ 2) ^ 2 ≤ C * ↑j.factorial
  calc _ = (m + 1) ^ 4 * Q.Φ Q.J f j m ^ 2 / m.factorial := by field_simp
    _ ≤ (j + m + 1) ^ 4 * Q.Φ Q.J f j m ^ 2 / m.factorial := by gcongr; /-> ⊢ ↑m ≤ ↑j + ↑m -/ simp
    _ ≤ _ := by rw [div_le_iff₀ (by positivity), mul_assoc]; /-> ⊢ (↑j + ↑m + 1) ^ 4 * (Q.Φ Q.J) f j m ^ 2 ≤ C * (↑j.factorial * ↑m.factorial) -/ exact h j m
def ph (j : ℕ) : V →ₗ[ℝ] HS ℝ where
  toFun f := ∑' m : ℕ, (Q.Φ Q.J f j m / m.factorial) • L (chi Q.s m)
  map_add' f g := by rw [← (Q.ph_summable j f).tsum_add (Q.ph_summable j g)]; /-> ⊢ ∑' (m : ℕ), ((Q.Φ Q.J) (f + g) j m / ↑m.factorial) • L (chi Q.s m) = ∑' (b : ℕ), (((Q.Φ Q.J) f j b / ↑b.factorial) • L (chi Q.s b) + ((Q.Φ Q.J) g j b / ↑b.factorial) • L (chi Q.s b)) -/ simp only [map_add, Pi.add_apply, add_div, add_smul]
  map_smul' c f := by rw [← (Q.ph_summable j f).tsum_const_smul]; /-> ⊢ ∑' (m : ℕ), ((Q.Φ Q.J) (c • f) j m / ↑m.factorial) • L (chi Q.s m) = ∑' (i : ℕ), (RingHom.id ℝ) c • ((Q.Φ Q.J) f j i / ↑i.factorial) • L (chi Q.s i) -/ simp only [map_smul, Pi.smul_apply, smul_eq_mul, mul_div_assoc, mul_smul, RingHom.id_apply]
lemma ph_has (j f) : HasSum (fun m : ℕ => (Q.Φ Q.J f j m / m.factorial) • L (chi Q.s m)) (Q.ph j f) := (Q.ph_summable j f).hasSum
lemma ph_la (s : f ∈ Supp D) (h : D < Q.J) (j) : Q.ph j (Q.la f) = Q.ph (j + 1) f :=
  (Q.ph_has _ _).unique (by simpa [(Q.Φ_all s h).1, lad_apply] using Q.ph_has (j + 1) f)
lemma ph_lA (s : f ∈ Supp D) (h : D < Q.J) (j) : Q.ph j (Q.lA f) = (j : ℝ) • Q.ph (j - 1) f :=
  (Q.ph_has _ _).unique (by simpa [(Q.Φ_all s h).2.1, lad_apply, mul_div_assoc, mul_smul] using (Q.ph_has (j - 1) f).const_smul (j : ℝ))
lemma ph_inner (j f g) : HasSum (fun m : ℕ => Q.Φ Q.J f j m * Q.Φ Q.J g j m / m.factorial) ⟪Q.ph j f, Q.ph j g⟫ := by
  refine ((innerSL ℝ (Q.ph j f)).hasSum (Q.ph_has j g)).congr_fun fun m => ?_
  --> m : ℕ  ⊢ … = ((innerSL ℝ) ((Q.ph j) f)) (((Q.Φ Q.J) g j m / ↑m.factorial) • L (chi Q.s m))
  have := ((innerSL ℝ (L (chi Q.s m))).hasSum (Q.ph_has j f)).tsum_eq
  --> this : ∑' (b : ℕ), ((innerSL ℝ) (L (chi Q.s m))) (((Q.Φ Q.J) f j b / ↑b.factorial) • L (chi Q.s b)) = ((innerSL ℝ) (L (chi Q.s m))) ((Q.ph j) f)
  simp only [innerSL_apply_apply, real_inner_smul_right, chi_inner Q.hs] at this ⊢
  --> this : (∑' (b : ℕ), (Q.Φ Q.J) f j b / ↑b.factorial * if m = b then ↑m.factorial else 0) = ⟪L (chi Q.s m), (Q.ph j) f⟫
  --> ⊢ … = (Q.Φ Q.J) g j m / ↑m.factorial * ⟪(Q.ph j) f, L (chi Q.s m)⟫
  rw [real_inner_comm, ← this, tsum_eq_single m fun b h => by simp [h.symm], if_pos rfl]; /-> ⊢ … = (Q.Φ Q.J) g j m / ↑m.factorial * ((Q.Φ Q.J) f j m / ↑m.factorial * ↑m.factorial) -/ field_simp
lemma ph_mem (s : f ∈ Supp D) (h : D + 1 < Q.J) (j) :
    (Q.ph j f, Q.ph j ((Q.s / 2) • (Q.lb f - Q.lB f)), Q.ph j ((Q.m * Q.ω) • Q.lB (Q.lb f))) ∈ gr (fun _ : Unit => Q.m) (oscV Q.s Q.m) 1 := by
  have a := Q.ph_has j (Q.lb f); have b := (hasSum_nat_add_iff' 1).2 (Q.ph_has j (Q.lB f)); have c := Q.ph_has j (Q.lB (Q.lb f))
  --> a : HasSum (fun m => ((Q.Φ Q.J) (Q.lb f) j m / ↑m.factorial) • L (chi Q.s m)) ((Q.ph j) (Q.lb f))
  --> b : HasSum (fun n => ((Q.Φ Q.J) (Q.lB f) j (n + 1) / ↑(n + 1).factorial) • L (chi Q.s (n + 1))) ((Q.ph j) (Q.lB f) - ∑ i ∈ range 1, ((Q.Φ Q.J) (Q.lB f) j i / ↑i.factorial) • L (chi Q.s i))
  --> c : HasSum (fun m => ((Q.Φ Q.J) (Q.lB (Q.lb f)) j m / ↑m.factorial) • L (chi Q.s m)) ((Q.ph j) (Q.lB (Q.lb f)))
  rw [(Q.Φ_all (f := Q.lb f) (supp_lad s) h).2.2.2] at c
  --> c : HasSum (fun m => ((lad 0 0 0 1) ((Q.Φ Q.J) (Q.lb f)) j m / ↑m.factorial) • L (chi Q.s m)) ((Q.ph j) (Q.lB (Q.lb f)))
  simp only [(Q.Φ_all (J := Q.J) s (by omega)).2.2, lad_apply, zero_mul, one_mul, zero_add, add_zero, sum_range_one, Nat.cast_zero, zero_div, zero_smul, sub_zero] at a b c
  --> a : HasSum (fun m => ((Q.Φ Q.J) f j (m + 1) / ↑m.factorial) • L (chi Q.s m)) ((Q.ph j) (Q.lb f))
  --> b : HasSum (fun n => (↑(n + 1) * (Q.Φ Q.J) f j (n + 1 - 1) / ↑(n + 1).factorial) • L (chi Q.s (n + 1))) ((Q.ph j) (Q.lB f))
  --> c : HasSum (fun m => (↑m * (Q.Φ Q.J) f j (m - 1 + 1) / ↑m.factorial) • L (chi Q.s m)) ((Q.ph j) (Q.lB (Q.lb f)))
  have d := Q.ph_has j f
  --> d : HasSum (fun m => ((Q.Φ Q.J) f j m / ↑m.factorial) • L (chi Q.s m)) ((Q.ph j) f)
  generalize Q.Φ Q.J f j = F at a b c d
  --> F : ℕ → ℝ;  a : HasSum (fun m => (F (m + 1) / ↑m.factorial) • L (chi Q.s m)) ((Q.ph j) (Q.lb f))
  --> b : HasSum (fun n => (↑(n + 1) * F (n + 1 - 1) / ↑(n + 1).factorial) • L (chi Q.s (n + 1))) ((Q.ph j) (Q.lB f))
  --> c : HasSum (fun m => (↑m * F (m - 1 + 1) / ↑m.factorial) • L (chi Q.s m)) ((Q.ph j) (Q.lB (Q.lb f)))
  --> d : HasSum (fun m => (F m / ↑m.factorial) • L (chi Q.s m)) ((Q.ph j) f)
  replace a : HasSum (fun m => (F m / m.factorial * m) • L (chi Q.s (m - 1))) (Q.ph j (Q.lb f)) := by
    refine (hasSum_nat_add_iff' 1).1 ?_
    --> ⊢ HasSum (fun n => (F (n + 1) / ↑(n + 1).factorial * ↑(n + 1)) • L (chi Q.s (n + 1 - 1))) ((Q.ph j) (Q.lb f) - ∑ i ∈ range 1, (F i / ↑i.factorial * ↑i) • L (chi Q.s (i - 1)))
    simp only [sum_range_one, Nat.cast_zero, mul_zero, zero_smul, sub_zero]
    --> ⊢ HasSum (fun n => (F (n + 1) / ↑(n + 1).factorial * ↑(n + 1)) • L (chi Q.s (n + 1 - 1))) ((Q.ph j) (Q.lb f))
    refine a.congr_fun fun m => ?_; congr 1; rw [Nat.factorial_succ]; push_cast; /-> m : ℕ  ⊢ F (m + 1) / ((↑m + 1) * ↑m.factorial) * (↑m + 1) = F (m + 1) / ↑m.factorial -/ field_simp
  simp only [map_smul, map_sub]
  --> ⊢ ((Q.ph j) f, (Q.s / 2) • ((Q.ph j) (Q.lb f) - (Q.ph j) (Q.lB f)), (Q.m * Q.ω) • (Q.ph j) (Q.lB (Q.lb f))) ∈ gr (fun x => Q.m) (oscV Q.s Q.m) 1
  refine gr_closed.mem_of_tendsto (d.prodMk (((a.sub b).const_smul (Q.s / 2)).prodMk (c.const_smul (Q.m * Q.ω)))) (.of_forall fun t => sum_mem fun m _ => ?_)
  --> t : Finset ℕ;  m : ℕ;  x✝ : m ∈ t
  --> ⊢ ((F m / ↑m.factorial) • L (chi Q.s m), (Q.s / 2) • ((F m / ↑m.factorial * ↑m) • L (chi Q.s (m - 1)) - (↑(m + 1) * F (m + 1 - 1) / ↑(m + 1).factorial) • L (chi Q.s (m + 1))), (Q.m * Q.ω) • (↑m * F (m - 1 + 1) / ↑m.factorial) • L (chi Q.s m)) ∈ gr (fun x => Q.m) (oscV Q.s Q.m) 1
  convert Submodule.smul_mem _ (F m / m.factorial) (chi_mem Q.hs Q.m m) using 1
  --> ⊢ … = (F m / ↑m.factorial) • (L (chi Q.s m), (Q.s / 2) • (↑m • L (chi Q.s (m - 1)) - L (chi Q.s (m + 1))), (Q.m ^ 2 * Q.s ^ 2 / 2 * ↑m) • L (chi Q.s m))
  simp only [Prod.smul_mk, Prod.mk.injEq, true_and, Nat.add_sub_cancel, Nat.factorial_succ]
  --> ⊢ (Q.s / 2) • (… - (↑(m + 1) * F m / ↑((m + 1) * m.factorial)) • L (chi Q.s (m + 1))) = (F m / ↑m.factorial) • … ∧ (Q.m * Q.ω) • (↑m * F (m - 1 + 1) / ↑m.factorial) • L (chi Q.s m) = (F m / ↑m.factorial) • …
  constructor
  --> ⊢ (Q.s / 2) • ((F m / ↑m.factorial * ↑m) • L (chi Q.s (m - 1)) - (↑(m + 1) * F m / ↑((m + 1) * m.factorial)) • L (chi Q.s (m + 1))) = (F m / ↑m.factorial) • (Q.s / 2) • (↑m • L (chi Q.s (m - 1)) - L (chi Q.s (m + 1)))
  · push_cast; /-> ⊢ (Q.s / 2) • (… - ((↑m + 1) * F m / ((↑m + 1) * ↑m.factorial)) • L (chi Q.s (m + 1))) = … -/ match_scalars <;> field_simp
  --> ⊢ (Q.m * Q.ω) • (↑m * F (m - 1 + 1) / ↑m.factorial) • L (chi Q.s m) = (F m / ↑m.factorial) • (Q.m ^ 2 * Q.s ^ 2 / 2 * ↑m) • L (chi Q.s m)
  · simp only [smul_smul]; congr 1; rw [Q.hω]; cases m <;> simp; /-> x✝ : n✝ + 1 ∈ t  ⊢ Q.m * (Q.m * Q.s ^ 2 / 2) * ((↑n✝ + 1) * F (n✝ + 1) / ↑(n✝ + 1).factorial) = F (n✝ + 1) / ↑(n✝ + 1).factorial * (Q.m ^ 2 * Q.s ^ 2 / 2 * (↑n✝ + 1)) -/ ring
def emb (B : Multiset ℕ) : V →ₗ[ℝ] Multiset ℕ → HS ℝ := LinearMap.pi fun A => (if rest A = B then Q.ρ ^ A.count 0 else 0) • Q.ph (A.count 1)
lemma emb_apply (A) : Q.emb B f A = (if rest A = B then Q.ρ ^ A.count 0 else 0) • Q.ph (A.count 1) f := rfl
def st (n : ℕ) (B : Multiset ℕ) : V →ₗ[ℝ] HS (Y n) := full Q.M Q.φ n ∘ₗ Q.emb B
lemma st_apply (n) : Q.st n B f = full Q.M Q.φ n (Q.emb B f) := rfl
def ket (B : Multiset ℕ) := Q.st (Q.n + 1) B
def kr (B : Multiset ℕ) : V →ₗ[ℝ] HS Space →ₗ[ℝ] HS (Y (Q.n + 1)) := ∑ i, rowv i ∘ₗ Q.st Q.n B
lemma kr_apply (u) : Q.kr B f u = ∑ i, rowv i (Q.st Q.n B f) u := by simp only [kr, LinearMap.sum_apply, LinearMap.comp_apply]
lemma rest_cons (a A) : rest (a ::ₘ A) = if 2 ≤ a then a ::ₘ rest A else rest A := by unfold rest; /-> ⊢ Multiset.filter (fun x => 2 ≤ x) (a ::ₘ A) = if 2 ≤ a then a ::ₘ Multiset.filter (fun x => 2 ≤ x) A else Multiset.filter (fun x => 2 ≤ x) A -/ split_ifs with h <;> simp [h]
lemma kr_cre {a} (h : a < Q.M) (h0 : ∀ A : Multiset ℕ, A.card = Q.n + 1 → a ∉ A → Q.emb B' g A = 0)
    (h1 : ∀ A : Multiset ℕ, A.card = Q.n → (A.count a + 1 : ℝ) • Q.emb B f A = Q.emb B' g (a ::ₘ A)) : Q.kr B f (Q.φ a) = Q.ket B' g := by
  rw [kr_apply, st_apply, full_cre h, ket, st_apply]; refine full_congr fun A c => ?_
  --> A : Multiset ℕ;  c : A.card = Q.n + 1
  --> ⊢ ↑(Multiset.count a A) • (Q.emb B) f (A.erase a) = (Q.emb B') g A
  by_cases k : a ∈ A
  --> k : a ∈ A
  · obtain ⟨A, rfl⟩ := Multiset.exists_cons_of_mem k; /-> c : (a ::ₘ A).card = Q.n + 1;  k : a ∈ a ::ₘ A  ⊢ ↑(Multiset.count a (a ::ₘ A)) • (Q.emb B) f ((a ::ₘ A).erase a) = (Q.emb B') g (a ::ₘ A) -/ simpa using h1 A (by simpa using c)
  --> k : a ∉ A
  · simp [h0 A c k, k]
lemma kr0 (s : f ∈ Supp D) (h : D + 1 < Q.J) : Q.kr B f (Q.φ 0) = Q.ket B (Q.ρ⁻¹ • (((Q.n + 1 : ℕ) - B.card : ℝ) • f - Q.lA (Q.la f))) := by
  have e (A : Multiset ℕ) (c : A.card = Q.n + 1) : Q.emb B (Q.ρ⁻¹ • (((Q.n + 1 : ℕ) - B.card : ℝ) • f - Q.lA (Q.la f))) A = (A.count 0 / Q.ρ) • Q.emb B f A := by
    have this (j) : Q.ph j (Q.lA (Q.la f)) = (j : ℝ) • Q.ph j f := by rw [Q.ph_lA (f := Q.la f) (supp_lad s) h, Q.ph_la s (by omega)]; /-> ⊢ ↑j • (Q.ph (j - 1 + 1)) f = ↑j • (Q.ph j) f -/ cases j <;> simp
    rw [emb_apply, emb_apply]; simp only [map_smul, map_sub, this]
    --> ⊢ (if rest A = B then Q.ρ ^ Multiset.count 0 A else 0) • Q.ρ⁻¹ • ((↑(Q.n + 1) - ↑B.card) • (Q.ph (Multiset.count 1 A)) f - ↑(Multiset.count 1 A) • (Q.ph (Multiset.count 1 A)) f) = (↑(Multiset.count 0 A) / Q.ρ) • (if rest A = B then Q.ρ ^ Multiset.count 0 A else 0) • (Q.ph (Multiset.count 1 A)) f
    split_ifs with k
    --> k : rest A = B
    --> ⊢ Q.ρ ^ Multiset.count 0 A • … = (↑(Multiset.count 0 A) / Q.ρ) • Q.ρ ^ Multiset.count 0 A • (Q.ph (Multiset.count 1 A)) f
    · rw [← c, rest_card A, k]; push_cast; /-> ⊢ Q.ρ ^ Multiset.count 0 A • Q.ρ⁻¹ • ((↑(Multiset.count 0 A) + (↑(Multiset.count 1 A) + ↑B.card) - ↑B.card) • (Q.ph (Multiset.count 1 A)) f - …) = … -/ module
    --> k : ¬rest A = B  ⊢ 0 • … = (↑(Multiset.count 0 A) / Q.ρ) • 0 • (Q.ph (Multiset.count 1 A)) f
    · simp
  refine Q.kr_cre (by have := Q.hM; omega) (fun A c k => by rw [e A c]; simp [k]) fun A c => ?_
  --> A : Multiset ℕ;  c : A.card = Q.n
  --> ⊢ (↑(Multiset.count 0 A) + 1) • (Q.emb B) f A = (Q.emb B) … (0 ::ₘ A)
  rw [e _ (by simpa using c)]; simp only [emb_apply, smul_smul]; have := Q.ρ0
  --> this : 0 < Q.ρ
  --> ⊢ ((↑(Multiset.count 0 A) + 1) * if rest A = B then Q.ρ ^ Multiset.count 0 A else 0) • (Q.ph (Multiset.count 1 A)) f = (↑(Multiset.count 0 (0 ::ₘ A)) / Q.ρ * if rest (0 ::ₘ A) = B then Q.ρ ^ Multiset.count 0 (0 ::ₘ A) else 0) • (Q.ph (Multiset.count 1 (0 ::ₘ A))) f
  congr 1 <;> simp [rest_cons]; split_ifs <;> field_simp; /-> h✝ : rest A = B  ⊢ Q.ρ ^ Multiset.count 0 A * Q.ρ = Q.ρ ^ (Multiset.count 0 A + 1) -/ ring
lemma kr1 (s : f ∈ Supp D) (h : D < Q.J) : Q.kr B f (Q.φ 1) = Q.ket B (Q.lA f) := by
  refine Q.kr_cre Q.hM (fun A c k => by simp [emb_apply, Q.ph_lA s h, k]) fun A c => ?_
  --> A : Multiset ℕ;  c : A.card = Q.n
  --> ⊢ (↑(Multiset.count 1 A) + 1) • (Q.emb B) f A = (Q.emb B) (Q.lA f) (1 ::ₘ A)
  rw [emb_apply, emb_apply, Q.ph_lA s h, smul_comm]; /-> ⊢ (if rest A = B then Q.ρ ^ Multiset.count 0 A else 0) • (↑(Multiset.count 1 A) + 1) • (Q.ph (Multiset.count 1 A)) f = (if rest (1 ::ₘ A) = B then Q.ρ ^ Multiset.count 0 (1 ::ₘ A) else 0) • ↑(Multiset.count 1 (1 ::ₘ A)) • (Q.ph (Multiset.count 1 (1 ::ₘ A) - 1)) f -/ simp [rest_cons]
lemma kr2 {a} (h2 : 2 ≤ a) (h : a < Q.M) : Q.kr B f (Q.φ a) = Q.ket (a ::ₘ B) ((B.count a + 1 : ℝ) • f) := by
  refine Q.kr_cre h (fun A c k => ?_) fun A c => ?_
  --> A : Multiset ℕ;  c : A.card = Q.n + 1;  k : a ∉ A
  --> ⊢ (Q.emb (a ::ₘ B)) ((↑(Multiset.count a B) + 1) • f) A = 0
  · rw [emb_apply, if_neg fun e => k (Multiset.mem_of_mem_filter (show a ∈ rest A by simp [e])), zero_smul]
  --> A : Multiset ℕ;  c : A.card = Q.n
  --> ⊢ (↑(Multiset.count a A) + 1) • (Q.emb B) f A = (Q.emb (a ::ₘ B)) ((↑(Multiset.count a B) + 1) • f) (a ::ₘ A)
  · rw [emb_apply, emb_apply, rest_cons, if_pos h2, Multiset.count_cons_of_ne (by omega), Multiset.count_cons_of_ne (by omega), map_smul, smul_comm]
    --> ⊢ (if rest A = B then Q.ρ ^ Multiset.count 0 A else 0) • (↑(Multiset.count a A) + 1) • (Q.ph (Multiset.count 1 A)) f = (if a ::ₘ rest A = a ::ₘ B then Q.ρ ^ Multiset.count 0 A else 0) • (↑(Multiset.count a B) + 1) • (Q.ph (Multiset.count 1 A)) f
    simp only [Multiset.cons_inj_right]; split_ifs with k; simp [← k, rest, h2]; /-> k : ¬rest A = B  ⊢ 0 • (↑(Multiset.count a A) + 1) • (Q.ph (Multiset.count 1 A)) f = 0 • (↑(Multiset.count a B) + 1) • (Q.ph (Multiset.count 1 A)) f -/ simp
def ann (b : ℕ) (B : Multiset ℕ) (f : V) (u : HS Space) : HS (Y (Q.n + 1)) :=
  if b = 0 then Q.kr B (Q.ρ • f) u else if b = 1 then Q.kr B (Q.la f) u else if b ∈ B then Q.kr (B.erase b) f u else 0
lemma ann_eq (s : f ∈ Supp D) (h : D < Q.J) (b u) : Q.ann b B f u = ∑ i, rowv i (full Q.M Q.φ Q.n fun A => Q.emb B f (b ::ₘ A)) u := by
  have K {B' g} (e : ∀ A, Q.emb B f (b ::ₘ A) = Q.emb B' g A) : Q.kr B' g u = ∑ i, rowv i (full Q.M Q.φ Q.n fun A => Q.emb B f (b ::ₘ A)) u := by
    rw [funext e, kr_apply]; /-> ⊢ ∑ i, ((rowv i) ((Q.st Q.n B') g)) u = ∑ i, ((rowv i) ((full Q.M Q.φ Q.n) ((Q.emb B') g))) u -/ rfl
  unfold ann; split_ifs with h0 h1 h2
  --> h0 : b = 0
  --> ⊢ ((Q.kr B) (Q.ρ • f)) u = ∑ i, ((rowv i) ((full Q.M Q.φ Q.n) fun A => (Q.emb B) f (b ::ₘ A))) u
  · refine K fun A => ?_; rw [emb_apply, emb_apply, map_smul, smul_smul]; /-> A : Multiset ℕ  ⊢ (if rest (b ::ₘ A) = B then Q.ρ ^ Multiset.count 0 (b ::ₘ A) else 0) • (Q.ph (Multiset.count 1 (b ::ₘ A))) f = ((if rest A = B then Q.ρ ^ Multiset.count 0 A else 0) * Q.ρ) • (Q.ph (Multiset.count 1 A)) f -/ simp [h0, rest_cons, pow_succ]
  --> h0 : ¬b = 0;  h1 : b = 1
  --> ⊢ ((Q.kr B) (Q.la f)) u = ∑ i, ((rowv i) ((full Q.M Q.φ Q.n) fun A => (Q.emb B) f (b ::ₘ A))) u
  · refine K fun A => ?_; rw [emb_apply, emb_apply, Q.ph_la s h]; /-> A : Multiset ℕ  ⊢ (if rest (b ::ₘ A) = B then Q.ρ ^ Multiset.count 0 (b ::ₘ A) else 0) • (Q.ph (Multiset.count 1 (b ::ₘ A))) f = (if rest A = B then Q.ρ ^ Multiset.count 0 A else 0) • (Q.ph (Multiset.count 1 A + 1)) f -/ simp [h1, rest_cons]
  --> h0 : ¬b = 0;  h1 : ¬b = 1;  h2 : b ∈ B
  --> ⊢ ((Q.kr (B.erase b)) f) u = ∑ i, ((rowv i) ((full Q.M Q.φ Q.n) fun A => (Q.emb B) f (b ::ₘ A))) u
  · obtain ⟨B, rfl⟩ := Multiset.exists_cons_of_mem h2
    --> K : ∀ {B' : Multiset ℕ} {g : V}, (∀ (A : Multiset ℕ), (Q.emb (b ::ₘ B)) f (b ::ₘ A) = (Q.emb B') g A) → ((Q.kr B') g) u = ∑ i, ((rowv i) ((full Q.M Q.φ Q.n) fun A => (Q.emb (b ::ₘ B)) f (b ::ₘ A))) u
    --> h2 : b ∈ b ::ₘ B
    --> ⊢ ((Q.kr ((b ::ₘ B).erase b)) f) u = ∑ i, ((rowv i) ((full Q.M Q.φ Q.n) fun A => (Q.emb (b ::ₘ B)) f (b ::ₘ A))) u
    refine K fun A => ?_; /-> A : Multiset ℕ  ⊢ (Q.emb (b ::ₘ B)) f (b ::ₘ A) = (Q.emb ((b ::ₘ B).erase b)) f A -/ simp [emb_apply, rest_cons, show 2 ≤ b by omega, Ne.symm h0, Ne.symm h1]
  --> h0 : ¬b = 0;  h1 : ¬b = 1;  h2 : b ∉ B
  --> ⊢ 0 = ∑ i, ((rowv i) ((full Q.M Q.φ Q.n) fun A => (Q.emb B) f (b ::ₘ A))) u
  · refine Eq.trans (by simp) (K (B' := B) (g := 0) fun A => ?_)
    --> A : Multiset ℕ  ⊢ (Q.emb B) f (b ::ₘ A) = (Q.emb B) 0 A
    rw [emb_apply, rest_cons, if_pos (show 2 ≤ b by omega), if_neg fun e : _ = B => h2 (by simp [← e])]; /-> ⊢ 0 • (Q.ph (Multiset.count 1 (b ::ₘ A))) f = (Q.emb B) 0 A -/ simp
def fld (f : V) : V := Q.κ • (Q.s / 2) • (Q.lb f - Q.lB f)
lemma fld_supp (s : f ∈ Supp D) : Q.fld f ∈ Supp (D + 1) := Submodule.smul_mem _ _ (Submodule.smul_mem _ _ (sub_mem (supp_lad s) (supp_lad s)))
def free (f : V) : V := (Q.m * Q.ω) • Q.lB (Q.lb f) + ((Q.m * Q.ω - Q.ω) / 2) • f
lemma ket_mem (s : f ∈ Supp D) (h : D + 1 < Q.J) (B) :
    (Q.ket B f, 0, ∑ b ∈ range Q.M, (Q.ann b B f (Q.o b).2.2 + Q.ann b B (Q.fld f) (Q.o b).2.1) + Q.ket B (Q.free f)) ∈ gr (HV Q.κ) (HP Q.ω) (0 : Y (Q.n + 1)) := by
  have m (A) : (Q.emb B f A, Q.emb B ((Q.s / 2) • (Q.lb f - Q.lB f)) A, Q.emb B ((Q.m * Q.ω) • Q.lB (Q.lb f)) A) ∈ gr (fun _ : Unit => Q.m) (oscV Q.s Q.m) 1 := by
    simpa only [emb_apply, Prod.smul_mk] using Submodule.smul_mem _ _ (Q.ph_mem s h (A.count 1))
  --> m : ∀ (A : Multiset ℕ), ((Q.emb B) f A, (Q.emb B) ((Q.s / 2) • (Q.lb f - Q.lB f)) A, (Q.emb B) ((Q.m * Q.ω) • Q.lB (Q.lb f)) A) ∈ gr (fun x => Q.m) (oscV Q.s Q.m) 1
  have := sum_mem (t := univ) fun (α : Fin (Q.n + 1) → Fin Q.M) _ => tens_mem Q.hm Q.hω (fun i => Q.mem (α i)) (m (ms α))
  rw [← prod_mk_sum, ← prod_mk_sum, sum_const_zero, sum_add_distrib, sum_comm] at this
  simp only [← φ.eq_1, sum_add_distrib, ← smul_sum, ← full_apply, full_update _ fun b => (Q.o b).2.2, full_update _ fun b => (Q.o b).2.1] at this
  rw [sum_comm, sum_comm (s := univ)] at this
  simp only [Q.ann_eq s (by omega), Q.ann_eq (Q.fld_supp s) h, sum_add_distrib]
  --> ⊢ ((Q.ket B) f, 0, ∑ x ∈ range Q.M, ∑ i, ((rowv i) ((full Q.M Q.φ Q.n) fun A => (Q.emb B) f (x ::ₘ A))) (Q.o x).2.2 + ∑ x ∈ range Q.M, ∑ i, ((rowv i) ((full Q.M Q.φ Q.n) fun A => (Q.emb B) (Q.fld f) (x ::ₘ A))) (Q.o x).2.1 + (Q.ket B) (Q.free f)) ∈ gr (HV Q.κ) (HP Q.ω) 0
  have e (b) : (fun A => Q.emb B (Q.fld f) (b ::ₘ A)) = Q.κ • fun A => Q.emb B ((Q.s / 2) • (Q.lb f - Q.lB f)) (b ::ₘ A) := by rw [fld, map_smul]; /-> ⊢ (fun A => (Q.κ • (Q.emb B) ((Q.s / 2) • (Q.lb f - Q.lB f))) (b ::ₘ A)) = … -/ rfl
  rw [free, map_add, map_smul _ (_ / 2)]
  --> ⊢ ((Q.ket B) f, 0, … + ((Q.ket B) ((Q.m * Q.ω) • Q.lB (Q.lb f)) + ((Q.m * Q.ω - Q.ω) / 2) • (Q.ket B) f)) ∈ gr (HV Q.κ) (HP Q.ω) 0
  simp only [e, map_smul _ Q.κ, LinearMap.smul_apply, ← smul_sum]; /-> ⊢ ((Q.ket B) f, 0, … + Q.κ • ∑ x ∈ range Q.M, ∑ x_1, ((rowv x_1) ((full Q.M Q.φ Q.n) fun A => (Q.emb B) ((Q.s / 2) • (Q.lb f - Q.lB f)) (x ::ₘ A))) (Q.o x).2.1 + …) ∈ gr (HV Q.κ) (HP Q.ω) 0 -/ exact this
def wgt (n N k j : ℕ) : ℝ := n.descFactorial (k + j) / N ^ (k + j)
lemma wgt_le {n N} (h : n ≤ N) (k j) : 0 ≤ wgt n N k j ∧ wgt n N k j ≤ 1 :=
  ⟨by unfold wgt; positivity, div_le_one_of_le₀ (by exact_mod_cast (Nat.descFactorial_le_pow _ _).trans (Nat.pow_le_pow_left h _)) (by positivity)⟩
lemma st_inner {n} (hn : n ≤ Q.n + 1) (h : ∀ a ∈ B, 2 ≤ a ∧ a < Q.M) (B' f g) :
    ⟪Q.st n B f, Q.st n B' g⟫ = if B = B' then (Q.n + 1) ^ n * (Q.wip Q.J (wgt n (Q.n + 1) B.card) f g / mf Q.M B) else 0 := by
  rw [st_apply, st_apply, full_inner (φ := Q.φ) Q.orth]; simp only [emb_apply, real_inner_smul_left, real_inner_smul_right]
  --> ⊢ ∑ α, (if rest (ms α) = B' then Q.ρ ^ Multiset.count 0 (ms α) else 0) * ((if rest (ms α) = B then Q.ρ ^ Multiset.count 0 (ms α) else 0) * ⟪(Q.ph (Multiset.count 1 (ms α))) f, (Q.ph (Multiset.count 1 (ms α))) g⟫) = …
  split_ifs with e
  swap; /-> e : ¬B = B'  ⊢ ∑ α, (if rest (ms α) = B' then Q.ρ ^ Multiset.count 0 (ms α) else 0) * ((if rest (ms α) = B then Q.ρ ^ Multiset.count 0 (ms α) else 0) * ⟪(Q.ph (Multiset.count 1 (ms α))) f, (Q.ph (Multiset.count 1 (ms α))) g⟫) = 0 -/ exact sum_eq_zero fun α _ => by split_ifs with a b; exact (e (b.symm.trans a)).elim; /-> α : Fin n → Fin Q.M;  x✝ : α ∈ univ;  a : rest (ms α) = B';  b : ¬rest (ms α) = B  ⊢ Q.ρ ^ Multiset.count 0 (ms α) * (0 * …) = 0 -/ all_goals simp
  --> e : B = B'
  --> ⊢ ∑ α, (if rest (ms α) = B' then Q.ρ ^ Multiset.count 0 (ms α) else 0) * ((if rest (ms α) = B then Q.ρ ^ Multiset.count 0 (ms α) else 0) * ⟪(Q.ph (Multiset.count 1 (ms α))) f, (Q.ph (Multiset.count 1 (ms α))) g⟫) = (↑Q.n + 1) ^ n * (Q.wip Q.J (wgt n (Q.n + 1) B.card) f g / mf Q.M B)
  subst e
  --> ⊢ ∑ α, … * ((if rest (ms α) = B then Q.ρ ^ Multiset.count 0 (ms α) else 0) * …) = …
  refine Eq.trans (sum_congr rfl fun α _ => by split_ifs <;> ring) ((ms_sum (n := n) B h Q.hM fun r j => (Q.ρ ^ 2) ^ r * ⟪Q.ph j f, Q.ph j g⟫).trans ?_)
  --> ⊢ ∑ j ∈ range (n + 1), ↑(n.descFactorial (B.card + j)) / (↑j.factorial * mf Q.M B) * ((Q.ρ ^ 2) ^ (n - (B.card + j)) * ⟪(Q.ph j) f, (Q.ph j) g⟫) = …
  have := (Q.wip_has (wgt_le hn B.card) Q.J f g).prod_fiberwise fun j => ((Q.ph_inner j f g).mul_left (wgt n (Q.n + 1) B.card j / j.factorial)).congr_fun fun m => by simp only [ff]; /-> j m : ℕ  ⊢ wgt n (Q.n + 1) B.card j * (Q.Φ Q.J) f j m * (Q.Φ Q.J) g j m / (↑j.factorial * ↑m.factorial) = wgt n (Q.n + 1) B.card j / ↑j.factorial * ((Q.Φ Q.J) f j m * (Q.Φ Q.J) g j m / ↑m.factorial) -/ ring
  --> this : HasSum (fun j => wgt n (Q.n + 1) B.card j / ↑j.factorial * ⟪(Q.ph j) f, (Q.ph j) g⟫) (Q.wip Q.J (wgt n (Q.n + 1) B.card) f g)
  rw [← this.tsum_eq, tsum_eq_sum (s := range (n + 1)) fun j hj => by rw [wgt, Nat.descFactorial_of_lt (by simp at hj; omega)]; simp, sum_div, mul_sum]
  --> ⊢ … = ∑ i ∈ range (n + 1), (↑Q.n + 1) ^ n * (wgt n (Q.n + 1) B.card i / ↑i.factorial * ⟪(Q.ph i) f, (Q.ph i) g⟫ / mf Q.M B)
  refine sum_congr rfl fun j _ => ?_
  --> j : ℕ;  x✝ : j ∈ range (n + 1)
  --> ⊢ … = (↑Q.n + 1) ^ n * (wgt n (Q.n + 1) B.card j / ↑j.factorial * ⟪(Q.ph j) f, (Q.ph j) g⟫ / mf Q.M B)
  rw [wgt, Q.hρ]
  --> ⊢ … * ((↑Q.n + 1) ^ (n - (B.card + j)) * ⟪(Q.ph j) f, (Q.ph j) g⟫) = (↑Q.n + 1) ^ n * (↑(n.descFactorial (B.card + j)) / ↑(Q.n + 1) ^ (B.card + j) / ↑j.factorial * ⟪(Q.ph j) f, (Q.ph j) g⟫ / mf Q.M B)
  rcases lt_or_ge n (B.card + j) with l | l
  --> l : n < B.card + j
  · rw [Nat.descFactorial_of_lt l]; /-> ⊢ ↑0 / (↑j.factorial * mf Q.M B) * … = (↑Q.n + 1) ^ n * (↑0 / ↑(Q.n + 1) ^ (B.card + j) / ↑j.factorial * ⟪(Q.ph j) f, (Q.ph j) g⟫ / mf Q.M B) -/ simp
  --> l : B.card + j ≤ n
  · rw [pow_sub₀ _ (by positivity) l]; push_cast; /-> ⊢ … * ((↑Q.n + 1) ^ n * ((↑Q.n + 1) ^ (B.card + j))⁻¹ * ⟪(Q.ph j) f, (Q.ph j) g⟫) = (↑Q.n + 1) ^ n * (↑(n.descFactorial (B.card + j)) / (↑Q.n + 1) ^ (B.card + j) / ↑j.factorial * ⟪(Q.ph j) f, (Q.ph j) g⟫ / mf Q.M B) -/ ring
lemma kr_full (h : Q.n < B.card) (u) : Q.kr B f u = 0 := by
  rw [kr_apply, st_apply, full_congr (C' := 0) fun A c => by rw [emb_apply, if_neg fun e => by have := rest_card A; rw [e] at this; omega]; simp]; /-> ⊢ ∑ i, ((rowv i) ((full Q.M Q.φ Q.n) 0)) u = 0 -/ simp
lemma ket_proj (u) : ⟪Q.ket B f, Q.kr B' g u⟫ = ∑ a ∈ range Q.M, ⟪Q.φ a, u⟫ * ⟪Q.ket B f, Q.kr B' g (Q.φ a)⟫ := by
  simp only [kr_apply, inner_sum, mul_sum]; rw [sum_comm]; /-> ⊢ ∑ i, ⟪(Q.ket B) f, ((rowv i) ((Q.st Q.n B') g)) u⟫ = ∑ y, ∑ x ∈ range Q.M, ⟪Q.φ x, u⟫ * ⟪(Q.ket B) f, ((rowv y) ((Q.st Q.n B') g)) (Q.φ x)⟫ -/ exact sum_congr rfl fun i _ => full_proj (φ := Q.φ) Q.orth _ _ _ _
def NN : ℝ := (Q.n + 1) ^ (Q.n + 1)
def qf {ι} (s : Finset ι) (y : ι → V) (G : ι → ι → ℝ) : ℝ := ∑ b ∈ s, ∑ c ∈ s, dot Q.J (y b) (y c) * G b c
lemma qf_eq {ι} (s : Finset ι) (y G) : Q.qf s y G = ∑ i ∈ range Q.J, ∑ j ∈ range Q.J, (∑ b ∈ s, ∑ c ∈ s, y b i j * y c i j * G b c) / ff i j := by
  simp only [qf, dot_apply, ← sum_product' (range Q.J) (range Q.J), ← sum_product' s s, sum_mul, sum_div]; rw [sum_comm]; congr! 2; /-> x✝¹ : ℕ × ℕ;  a✝¹ : x✝¹ ∈ range Q.J ×ˢ range Q.J;  x✝ : ι × ι;  a✝ : x✝ ∈ s ×ˢ s  ⊢ y x✝.1 x✝¹.1 x✝¹.2 * y x✝.2 x✝¹.1 x✝¹.2 / ff x✝¹.1 x✝¹.2 * G x✝.1 x✝.2 = y x✝.1 x✝¹.1 x✝¹.2 * y x✝.2 x✝¹.1 x✝¹.2 * G x✝.1 x✝.2 / ff x✝¹.1 x✝¹.2 -/ ring
lemma qf_nonneg {ι} {s : Finset ι} {w G} (d : Dual s w G) (y) : 0 ≤ Q.qf s y G := by
  rw [qf_eq]; /-> ⊢ 0 ≤ ∑ i ∈ range Q.J, ∑ j ∈ range Q.J, (∑ b ∈ s, ∑ c ∈ s, y b i j * y c i j * G b c) / ff i j -/ exact sum_nonneg fun i _ => sum_nonneg fun j _ => div_nonneg (d.nonneg _) (ff_pos _ _).le
lemma kr_dual {ι} {nS} {cfg : ℕ → Multiset ℕ} (inj : ∀ R < nS, ∀ S < nS, cfg R = cfg S → R = S) (ok : ∀ R < nS, ∀ a ∈ cfg R, 2 ≤ a ∧ a < Q.M)
    {s : ℕ → Finset ι} {w : ℕ → ι → HS Space} {G : (Σ _ : ℕ, ι) → (Σ _ : ℕ, ι) → ℝ} (d : ∀ t, t ⊆ (range nS).sigma s → Dual t (fun b => w b.1 b.2) G) (y : ℕ → ι → V)
    {Z x} (hZ : Q.Z ≤ Z) (hx : 0 < x) {ψ} (h : Test ψ) : 2 * ⟪L ψ, ∑ R ∈ range nS, ∑ b ∈ s R, Q.kr (cfg R) (y R b) (w R b)⟫ ≤
    x * form av AV ψ + Q.NN * Z * (∑ R ∈ range nS, Q.qf (s R) (y R) (fun b c => G ⟨R, b⟩ ⟨R, c⟩) / mf Q.M (cfg R)) / x := by
  have := (d _ subset_rfl).lift (fun b => x⁻¹ • Q.st Q.n (cfg b.1) (y b.1 b.2)) h
  --> this : 2 * ⟪L ψ, ∑ b ∈ (range nS).sigma s, ∑ i, ((rowv i) (x⁻¹ • (Q.st Q.n (cfg b.fst)) (y b.fst b.snd))) (w b.fst b.snd)⟫ ≤ form av AV ψ + (↑Q.n + 1) * ∑ b ∈ (range nS).sigma s, ∑ c ∈ (range nS).sigma s, ⟪x⁻¹ • (Q.st Q.n (cfg b.fst)) (y b.fst b.snd), x⁻¹ • (Q.st Q.n (cfg c.fst)) (y c.fst c.snd)⟫ * G b c
  simp only [map_smul, LinearMap.smul_apply, ← smul_sum, real_inner_smul_left, real_inner_smul_right, mul_assoc x⁻¹, ← mul_sum, ← kr_apply, sum_sigma] at this
  --> this : 2 * (x⁻¹ * ⟪L ψ, ∑ x ∈ range nS, ∑ x_1 ∈ s x, ((Q.kr (cfg x)) (y x x_1)) (w x x_1)⟫) ≤ form av AV ψ + (↑Q.n + 1) * (x⁻¹ * (x⁻¹ * ∑ x ∈ range nS, ∑ x_1 ∈ s x, ∑ x_2 ∈ range nS, ∑ x_3 ∈ s x_2, ⟪(Q.st Q.n (cfg x)) (y x x_1), (Q.st Q.n (cfg x_2)) (y x_2 x_3)⟫ * G ⟨x, x_1⟩ ⟨x_2, x_3⟩))
  have k : ∑ R ∈ range nS, ∑ b ∈ s R, ∑ S ∈ range nS, ∑ c ∈ s S, ⟪Q.st Q.n (cfg R) (y R b), Q.st Q.n (cfg S) (y S c)⟫ * G ⟨R, b⟩ ⟨S, c⟩ ≤
      (Q.n + 1) ^ Q.n * Z * ∑ R ∈ range nS, Q.qf (s R) (y R) (fun b c => G ⟨R, b⟩ ⟨R, c⟩) / mf Q.M (cfg R) := by
    rw [mul_sum]; refine sum_le_sum fun R hR => ?_
    --> R : ℕ;  hR : R ∈ range nS  ⊢ … ≤ (↑Q.n + 1) ^ Q.n * Z * (… / mf Q.M (cfg R))
    have hR' := mem_range.1 hR
    --> hR' : R < nS
    have P (y : ι → ℝ) : 0 ≤ ∑ b ∈ s R, ∑ c ∈ s R, y b * y c * G ⟨R, b⟩ ⟨R, c⟩ := by
      simpa only [sum_sigma, sum_singleton] using (d (({R} : Finset ℕ).sigma s) (sigma_mono (by simpa using hR') fun _ => le_rfl)).nonneg fun b => y b.2
    simp only [Q.st_inner (Nat.le_succ _) (ok R hR')]
    --> ⊢ ∑ x ∈ s R, ∑ x_1 ∈ range nS, ∑ x_2 ∈ s x_1, (if cfg R = cfg x_1 then (↑Q.n + 1) ^ Q.n * (Q.wip Q.J (wgt Q.n (Q.n + 1) (cfg R).card) (y R x) (y x_1 x_2) / mf Q.M (cfg R)) else 0) * G ⟨R, x⟩ ⟨x_1, x_2⟩ ≤ …
    rw [sum_comm, sum_eq_single_of_mem R hR fun S hS ne => by simp [show cfg R ≠ cfg S from fun e => ne (inj R hR' S (mem_range.1 hS) e).symm]]
    --> ⊢ ∑ x ∈ s R, ∑ x_1 ∈ s R, (if cfg R = cfg R then (↑Q.n + 1) ^ Q.n * (Q.wip Q.J (wgt Q.n (Q.n + 1) (cfg R).card) (y R x) (y R x_1) / mf Q.M (cfg R)) else 0) * G ⟨R, x⟩ ⟨R, x_1⟩ ≤ …
    have W := wgt_le (Nat.le_succ Q.n) (cfg R).card
    --> W : ∀ (j : ℕ), 0 ≤ wgt Q.n Q.n.succ (cfg R).card j ∧ wgt Q.n Q.n.succ (cfg R).card j ≤ 1
    have := hasSum_le (fun z => ?_) (hasSum_sum (s := s R) fun b _ => hasSum_sum (s := s R) fun c _ => (Q.wip_has W Q.J (y R b) (y R c)).mul_right (G ⟨R, b⟩ ⟨R, c⟩))
      (hasSum_sum (s := s R) fun b _ => hasSum_sum (s := s R) fun c _ => (Q.dot_has Q.J (y R b) (y R c)).mul_right (G ⟨R, b⟩ ⟨R, c⟩))
    --> this : ∑ i ∈ s R, ∑ i_1 ∈ s R, Q.wip Q.J (wgt Q.n Q.n.succ (cfg R).card) (y R i) (y R i_1) * G ⟨R, i⟩ ⟨R, i_1⟩ ≤ ∑ i ∈ s R, ∑ i_1 ∈ s R, Q.Z * ((dot Q.J) (y R i)) (y R i_1) * G ⟨R, i⟩ ⟨R, i_1⟩
    · simp only [mul_assoc Q.Z, ← mul_sum] at this
      --> this : … ≤ Q.Z * ∑ i ∈ s R, ∑ i_1 ∈ s R, ((dot Q.J) (y R i)) (y R i_1) * G ⟨R, i⟩ ⟨R, i_1⟩
      have q : 0 ≤ Q.qf (s R) (y R) fun b c => G ⟨R, b⟩ ⟨R, c⟩ := by
        rw [qf_eq]; /-> ⊢ 0 ≤ ∑ i ∈ range Q.J, ∑ j ∈ range Q.J, (∑ b ∈ s R, ∑ c ∈ s R, y R b i j * y R c i j * G ⟨R, b⟩ ⟨R, c⟩) / ff i j -/ exact sum_nonneg fun i _ => sum_nonneg fun j _ => div_nonneg (P _) (ff_pos _ _).le
      have := mul_le_mul_of_nonneg_left (this.trans (mul_le_mul_of_nonneg_right hZ q)) (div_nonneg (by positivity : (0 : ℝ) ≤ (Q.n + 1) ^ Q.n) (mf_pos Q.M (cfg R)).le)
      --> this : (↑Q.n + 1) ^ Q.n / mf Q.M (cfg R) * … ≤ (↑Q.n + 1) ^ Q.n / mf Q.M (cfg R) * (Z * …)
      refine le_trans (le_of_eq ?_) (this.trans_eq (by rw [qf]; /-> ⊢ (↑Q.n + 1) ^ Q.n / mf Q.M (cfg R) * (Z * ∑ i ∈ s R, ∑ i_1 ∈ s R, ((dot Q.J) (y R i)) (y R i_1) * G ⟨R, i⟩ ⟨R, i_1⟩) = (↑Q.n + 1) ^ Q.n * Z * ((∑ b ∈ s R, ∑ c ∈ s R, ((dot Q.J) (y R b)) (y R c) * G ⟨R, b⟩ ⟨R, c⟩) / mf Q.M (cfg R)) -/ ring))
      --> ⊢ … = (↑Q.n + 1) ^ Q.n / mf Q.M (cfg R) * ∑ i ∈ s R, ∑ i_1 ∈ s R, Q.wip Q.J (wgt Q.n Q.n.succ (cfg R).card) (y R i) (y R i_1) * G ⟨R, i⟩ ⟨R, i_1⟩
      simp only [if_true, mul_sum]; congr! 2; /-> x✝¹ : ι;  a✝¹ : x✝¹ ∈ s R;  x✝ : ι;  a✝ : x✝ ∈ s R  ⊢ (↑Q.n + 1) ^ Q.n * (Q.wip Q.J (wgt Q.n (Q.n + 1) (cfg R).card) (y R x✝¹) (y R x✝) / mf Q.M (cfg R)) * G ⟨R, x✝¹⟩ ⟨R, x✝⟩ = (↑Q.n + 1) ^ Q.n / mf Q.M (cfg R) * (Q.wip Q.J (wgt Q.n Q.n.succ (cfg R).card) (y R x✝¹) (y R x✝) * G ⟨R, x✝¹⟩ ⟨R, x✝⟩) -/ ring
    --> z : ℕ × ℕ
    --> ⊢ ∑ i ∈ s R, ∑ i_1 ∈ s R, wgt Q.n Q.n.succ (cfg R).card z.1 * (Q.Φ Q.J) (y R i) z.1 z.2 * (Q.Φ Q.J) (y R i_1) z.1 z.2 / ff z.1 z.2 * G ⟨R, i⟩ ⟨R, i_1⟩ ≤ ∑ i ∈ s R, ∑ i_1 ∈ s R, (Q.Φ Q.J) (y R i) z.1 z.2 * (Q.Φ Q.J) (y R i_1) z.1 z.2 / ff z.1 z.2 * G ⟨R, i⟩ ⟨R, i_1⟩
    · have := div_le_div_of_nonneg_right (mul_le_of_le_one_left (P fun b => Q.Φ Q.J (y R b) z.1 z.2) (W z.1).2) (ff_pos z.1 z.2).le
      --> this : (wgt Q.n Q.n.succ (cfg R).card z.1 * ∑ b ∈ s R, ∑ c ∈ s R, (Q.Φ Q.J) (y R b) z.1 z.2 * (Q.Φ Q.J) (y R c) z.1 z.2 * G ⟨R, b⟩ ⟨R, c⟩) / ff z.1 z.2 ≤ (∑ b ∈ s R, ∑ c ∈ s R, (Q.Φ Q.J) (y R b) z.1 z.2 * (Q.Φ Q.J) (y R c) z.1 z.2 * G ⟨R, b⟩ ⟨R, c⟩) / ff z.1 z.2
      simp only [mul_sum, sum_div] at this
      --> this : ∑ x ∈ s R, ∑ i ∈ s R, wgt Q.n Q.n.succ (cfg R).card z.1 * ((Q.Φ Q.J) (y R x) z.1 z.2 * (Q.Φ Q.J) (y R i) z.1 z.2 * G ⟨R, x⟩ ⟨R, i⟩) / ff z.1 z.2 ≤ ∑ x ∈ s R, ∑ i ∈ s R, (Q.Φ Q.J) (y R x) z.1 z.2 * (Q.Φ Q.J) (y R i) z.1 z.2 * G ⟨R, x⟩ ⟨R, i⟩ / ff z.1 z.2
      refine le_trans (le_of_eq ?_) (this.trans_eq ?_) <;> exact sum_congr rfl fun _ _ => sum_congr rfl fun _ _ => by ring
  grw [k] at this
  --> this : … ≤ form av AV ψ + (↑Q.n + 1) * (x⁻¹ * (x⁻¹ * ((↑Q.n + 1) ^ Q.n * Z * ∑ R ∈ range nS, (Q.qf (s R) (y R) fun b c => G ⟨R, b⟩ ⟨R, c⟩) / mf Q.M (cfg R))))
  refine le_trans (le_of_eq ?_) ((mul_le_mul_of_nonneg_left this hx.le).trans_eq ?_)
  --> ⊢ … = x * (2 * (x⁻¹ * ⟪L ψ, ∑ x ∈ range nS, ∑ x_1 ∈ s x, ((Q.kr (cfg x)) (y x x_1)) (w x x_1)⟫))
  · field_simp
  --> ⊢ x * (form av AV ψ + (↑Q.n + 1) * (x⁻¹ * (x⁻¹ * ((↑Q.n + 1) ^ Q.n * Z * …)))) = x * form av AV ψ + (Q.NN * Z * ∑ R ∈ range nS, (Q.qf (s R) (y R) fun b c => G ⟨R, b⟩ ⟨R, c⟩) / mf Q.M (cfg R)) / x
  · rw [NN, pow_succ]; generalize ∑ R ∈ range nS, Q.qf (s R) (y R) (fun b c => G ⟨R, b⟩ ⟨R, c⟩) / mf Q.M (cfg R) = t; /-> t : ℝ  ⊢ x * (form av AV ψ + (↑Q.n + 1) * (x⁻¹ * (x⁻¹ * ((↑Q.n + 1) ^ Q.n * Z * t)))) = x * form av AV ψ + (↑Q.n + 1) ^ Q.n * (↑Q.n + 1) * Z * t / x -/ field_simp
end Sys
end Cav
end

/-! # The trial state, its residual, and the bounds that follow -/
noncomputable section
namespace Cav
open Filter Topology Finset
open scoped RealInnerProductSpace
/-- The configurations `cfg S`, with an edge from each one to each that has one more atom in an outer orbital. -/
structure Net (M : ℕ) where
  nS : ℕ
  cfg : ℕ → Multiset ℕ
  (deg nd sz : ℕ → ℕ)
  (up oe ce dn de : ℕ → ℕ → ℕ)
  fc : ℕ → ℝ
  pos : 0 < nS
  root : cfg 0 = 0
  inj : ∀ R < nS, ∀ S < nS, cfg R = cfg S → R = S
  card : ∀ S < nS, (cfg S).card = sz S
  src : ∀ S < nS, ∀ b ∈ cfg S, ∃ R < nS, ∃ e < deg R, up R e = S ∧ oe R e = b
  edge : ∀ R < nS, ∀ e < deg R, up R e < nS ∧ 2 ≤ oe R e ∧ oe R e < M ∧ cfg (up R e) = oe R e ::ₘ cfg R ∧ ce R e = (cfg R).count (oe R e) + 1
  oinj : ∀ R < nS, ∀ e < deg R, ∀ e' < deg R, oe R e = oe R e' → e = e'
  back : ∀ S < nS, ∀ j < nd S, dn S j < nS ∧ de S j < deg (dn S j) ∧ up (dn S j) (de S j) = S
  swap : ∀ {T : Type} [AddCommMonoid T] (F : ℕ → ℕ → ℕ → T),
    ∑ R ∈ range nS, ∑ e ∈ range (deg R), F (up R e) R e = ∑ S ∈ range nS, ∑ j ∈ range (nd S), F S (dn S j) (de S j)
  tot : ∀ S < nS, ∑ j ∈ range (nd S), ce (dn S j) (de S j) = sz S
  hfc : ∀ S < nS, mf M (cfg S) = fc S
structure Cert extends Sys, Net M where
  (c ct : ℕ → V)
  ga : ℕ → ℕ → V
  E : ℝ
  D : ℕ
  hJ : D + 3 < J
  supp : ∀ S < nS, c S ∈ Supp D
lemma sum_two {T} [AddCommMonoid T] (F : ℕ → T) (n) : ∑ b ∈ range (n + 2), F b = F 0 + F 1 + ∑ e ∈ range n, F (e + 2) := by
  rw [sum_range_succ', sum_range_succ']; /-> ⊢ ∑ k ∈ range n, F (k + 1 + 1) + F (0 + 1) + F 0 = F 0 + F 1 + ∑ e ∈ range n, F (e + 2) -/ abel
namespace Sys
variable (Q : Sys)
lemma φ_inner {a b} (ha : a < Q.M) (hb : b < Q.M) : ⟪Q.φ a, Q.φ b⟫ = if a = b then 1 else 0 := Q.orth a ha b hb
lemma M0 : 0 < Q.M := one_pos.trans Q.hM
def gen (t a : ℕ) : HS Space := if t = 0 then (Q.o a).2.2 else if t = 1 then (Q.o a).2.1 else -Q.φ a
def pw (t a : ℕ) : HS Space := Q.gen t a - ⟪Q.φ 0, Q.gen t a⟫ • Q.φ 0
lemma pw_perp (t a) : ⟪Q.φ 0, Q.pw t a⟫ = 0 := by rw [pw, inner_sub_right, real_inner_smul_right, Q.φ_inner Q.M0 Q.M0]; /-> ⊢ (⟪Q.φ 0, Q.gen t a⟫ - ⟪Q.φ 0, Q.gen t a⟫ * if 0 = 0 then 1 else 0) = 0 -/ simp
lemma h_perp {q} (h : q ∈ gr ax hyV (ax 2)) : ⟪Q.φ 0, q.2.2⟫ = 0 := by rw [φ, (gr_symm hyV_pot _ (Q.mem 0) q h).1, Q.zero, inner_zero_right]
lemma dual_of {ι} {s : Finset ι} {w : ι → HS Space} {G} (v : ι → Tri Space) (hv : ∀ b, v b ∈ gr ax hyV (ax 2)) (hw : ∀ b ∈ s, ⟪Q.φ 0, w b⟫ = 0)
    (hG : ∀ b ∈ s, ∀ c ∈ s, G b c = 2 * ⟪(v b).1, w c⟫ - ⟪(v b).1, (v c).2.2⟫ + 8 / 3 * (⟪w b, w c⟫ - 2 * ⟪(v b).2.2, w c⟫ + ⟪(v b).2.2, (v c).2.2⟫)) : Dual s w G := by
  intro q hq y
  --> q : ↥(HS Space) × ↥(HS Space) × ↥(HS Space);  hq : q ∈ gr ax hyV (ax 2);  y : ι → ℝ
  --> ⊢ 2 * ∑ b ∈ s, y b * ⟪q.1, w b⟫ ≤ ⟪q.1, q.2.2⟫ + ∑ b ∈ s, ∑ c ∈ s, y b * y c * G b c
  have m : ∑ b ∈ s, y b • v b ∈ gr ax hyV (ax 2) := sum_mem fun b _ => Submodule.smul_mem _ _ (hv b)
  have z : ⟪Q.φ 0, ∑ b ∈ s, y b • w b⟫ = 0 := by simp +contextual [inner_sum, real_inner_smul_right, hw]
  have I (a b : ι → HS Space) : ⟪∑ i ∈ s, y i • a i, ∑ i ∈ s, y i • b i⟫ = ∑ i ∈ s, ∑ j ∈ s, y i * y j * ⟪a i, b j⟫ := by
    rw [sum_inner]; simp only [inner_sum, real_inner_smul_left, real_inner_smul_right]; congr! 2; /-> x✝¹ : ι;  a✝¹ : x✝¹ ∈ s;  x✝ : ι;  a✝ : x✝ ∈ s  ⊢ y x✝ * (y x✝¹ * ⟪a x✝¹, b x✝⟫) = y x✝¹ * y x✝ * ⟪a x✝¹, b x✝⟫ -/ ring
  have e1 : ∑ b ∈ s, y b * ⟪q.1, w b⟫ = ⟪q.1, ∑ b ∈ s, y b • w b⟫ := by simp only [inner_sum, real_inner_smul_right]
  generalize hV : ∑ b ∈ s, y b • v b = U at m; generalize hW : ∑ b ∈ s, y b • w b = W at z e1
  --> U : Tri Space;  hV : ∑ b ∈ s, y b • v b = U;  m : U ∈ gr ax hyV (ax 2);  W : ↥(HS Space)
  --> hW : ∑ b ∈ s, y b • w b = W;  z : ⟪Q.φ 0, W⟫ = 0;  e1 : ∑ b ∈ s, y b * ⟪q.1, w b⟫ = ⟪q.1, W⟫
  have e2 : ∑ b ∈ s, ∑ c ∈ s, y b * y c * G b c = 2 * ⟪U.1, W⟫ - ⟪U.1, U.2.2⟫ + 8 / 3 * (⟪W, W⟫ - 2 * ⟪U.2.2, W⟫ + ⟪U.2.2, U.2.2⟫) := by
    simp only [← hV, ← hW, Prod.fst_sum, Prod.snd_sum, Prod.smul_fst, Prod.smul_snd, I, mul_sum, ← sum_add_distrib, ← sum_sub_distrib]
    --> ⊢ ∑ b ∈ s, ∑ c ∈ s, y b * y c * G b c = ∑ x ∈ s, ∑ x_1 ∈ s, (2 * (y x * y x_1 * ⟪(v x).1, w x_1⟫) - y x * y x_1 * ⟪(v x).1, (v x_1).2.2⟫ + 8 / 3 * (y x * y x_1 * ⟪w x, w x_1⟫ - 2 * (y x * y x_1 * ⟪(v x).2.2, w x_1⟫) + y x * y x_1 * ⟪(v x).2.2, (v x_1).2.2⟫))
    exact sum_congr rfl fun b hb => sum_congr rfl fun c hc => by rw [hG b hb c hc]; /-> b : ι;  hb : b ∈ s;  c : ι;  hc : c ∈ s  ⊢ y b * y c * (2 * ⟪(v b).1, w c⟫ - ⟪(v b).1, (v c).2.2⟫ + 8 / 3 * (⟪w b, w c⟫ - 2 * ⟪(v b).2.2, w c⟫ + ⟪(v b).2.2, (v c).2.2⟫)) = 2 * (y b * y c * ⟪(v b).1, w c⟫) - y b * y c * ⟪(v b).1, (v c).2.2⟫ + 8 / 3 * (y b * y c * ⟪w b, w c⟫ - 2 * (y b * y c * ⟪(v b).2.2, w c⟫) + y b * y c * ⟪(v b).2.2, (v c).2.2⟫) -/ ring
  have n : ⟪Q.φ 0, Q.φ 0⟫ = 1 := Q.φ_inner Q.M0 Q.M0
  have g := hy_gap (φ := Q.φ 0) (D := (Q.o 0).2.1) hyV_pot (by rw [← Q.zero]; exact Q.mem 0) n _ (sub_mem hq m)
  --> g : 3 / 8 * (⟪(q - U).1, (q - U).1⟫ - ⟪Q.φ 0, (q - U).1⟫ ^ 2) ≤ ⟪(q - U).1, (q - U).2.2⟫
  have p := real_inner_self_nonneg (x := (q - U).1 - ⟪Q.φ 0, (q - U).1⟫ • Q.φ 0 - (8 / 3 : ℝ) • (W - U.2.2))
  --> p : 0 ≤ ⟪(q - U).1 - ⟪Q.φ 0, (q - U).1⟫ • Q.φ 0 - (8 / 3) • (W - U.2.2), (q - U).1 - ⟪Q.φ 0, (q - U).1⟫ • Q.φ 0 - (8 / 3) • (W - U.2.2)⟫
  rw [real_inner_sub_sub_self, real_inner_sub_sub_self, inner_sub_left] at p
  --> p : 0 ≤ ⟪(q - U).1, (q - U).1⟫ - 2 * ⟪(q - U).1, ⟪Q.φ 0, (q - U).1⟫ • Q.φ 0⟫ + ⟪⟪Q.φ 0, (q - U).1⟫ • Q.φ 0, ⟪Q.φ 0, (q - U).1⟫ • Q.φ 0⟫ - 2 * (⟪(q - U).1, (8 / 3) • (W - U.2.2)⟫ - ⟪⟪Q.φ 0, (q - U).1⟫ • Q.φ 0, (8 / 3) • (W - U.2.2)⟫) + ⟪(8 / 3) • (W - U.2.2), (8 / 3) • (W - U.2.2)⟫
  simp only [real_inner_smul_left, real_inner_smul_right, n, real_inner_comm (Q.φ 0) (q - U).1] at p
  --> p : 0 ≤ ⟪(q - U).1, (q - U).1⟫ - 2 * (⟪Q.φ 0, (q - U).1⟫ * ⟪Q.φ 0, (q - U).1⟫) + ⟪Q.φ 0, (q - U).1⟫ * (⟪Q.φ 0, (q - U).1⟫ * 1) - 2 * (8 / 3 * ⟪(q - U).1, W - U.2.2⟫ - 8 / 3 * (⟪Q.φ 0, (q - U).1⟫ * ⟪Q.φ 0, W - U.2.2⟫)) + 8 / 3 * (8 / 3 * ⟪W - U.2.2, W - U.2.2⟫)
  generalize ⟪Q.φ 0, (q - U).1⟫ = x at g p
  --> x : ℝ;  g : 3 / 8 * (⟪(q - U).1, (q - U).1⟫ - x ^ 2) ≤ ⟪(q - U).1, (q - U).2.2⟫
  --> p : 0 ≤ ⟪(q - U).1, (q - U).1⟫ - 2 * (x * x) + x * (x * 1) - 2 * (8 / 3 * ⟪(q - U).1, W - U.2.2⟫ - 8 / 3 * (x * ⟪Q.φ 0, W - U.2.2⟫)) + …
  simp only [Prod.fst_sub, Prod.snd_sub, inner_sub_left, inner_sub_right, z, Q.h_perp m, (gr_symm hyV_pot U m q hq).1, real_inner_comm U.2.2 W] at g p
  --> g : 3 / 8 * (⟪q.1, q.1⟫ - ⟪U.1, q.1⟫ - (⟪q.1, U.1⟫ - ⟪U.1, U.1⟫) - x ^ 2) ≤ ⟪q.1, q.2.2⟫ - ⟪q.1, U.2.2⟫ - (⟪q.1, U.2.2⟫ - ⟪U.1, U.2.2⟫)
  --> p : 0 ≤ ⟪q.1, q.1⟫ - ⟪U.1, q.1⟫ - (⟪q.1, U.1⟫ - ⟪U.1, U.1⟫) - 2 * (x * x) + x * (x * 1) - 2 * (8 / 3 * (⟪q.1, W⟫ - ⟪U.1, W⟫ - (⟪q.1, U.2.2⟫ - ⟪U.1, U.2.2⟫)) - 8 / 3 * (x * (0 - 0))) + 8 / 3 * (8 / 3 * (⟪W, W⟫ - ⟪U.2.2, W⟫ - (⟪U.2.2, W⟫ - ⟪U.2.2, U.2.2⟫)))
  rw [e1, e2]; /-> ⊢ 2 * ⟪q.1, W⟫ ≤ ⟪q.1, q.2.2⟫ + (2 * ⟪U.1, W⟫ - ⟪U.1, U.2.2⟫ + 8 / 3 * (⟪W, W⟫ - 2 * ⟪U.2.2, W⟫ + ⟪U.2.2, U.2.2⟫)) -/ linarith
lemma dual_diag {ι} {s : Finset ι} {w G} (d : Dual s w G) {η : ℕ → ℝ} (η0 : ∀ a < Q.M, 0 < η a)
    (hη : ∀ x : ℕ → ℝ, ∑ a ∈ range Q.M, ∑ b ∈ range Q.M, x a * ⟪Q.φ a, (Q.o b).2.2⟫ * x b ≤ ∑ a ∈ range Q.M, x a * η a * x a) (y : ι → V) :
    ∑ a ∈ range Q.M, dot Q.J (∑ b ∈ s, ⟪Q.φ a, w b⟫ • y b) (∑ b ∈ s, ⟪Q.φ a, w b⟫ • y b) / η a ≤ Q.qf s y G := by
  simp only [qf_eq, dot_apply, ← sum_product' (range Q.J) (range Q.J), sum_div (_ ×ˢ _)]; rw [sum_comm]; refine sum_le_sum fun u _ => ?_
  --> u : ℕ × ℕ;  x✝ : u ∈ range Q.J ×ˢ range Q.J
  --> ⊢ ∑ x ∈ range Q.M, (∑ b ∈ s, ⟪Q.φ x, w b⟫ • y b) u.1 u.2 * (∑ b ∈ s, ⟪Q.φ x, w b⟫ • y b) u.1 u.2 / ff u.1 u.2 / η x ≤ (∑ b ∈ s, ∑ c ∈ s, y b u.1 u.2 * y c u.1 u.2 * G b c) / ff u.1 u.2
  simp only [div_right_comm _ (ff _ _), ← sum_div]; refine div_le_div_of_nonneg_right ?_ (ff_pos _ _).le
  --> ⊢ ∑ i ∈ range Q.M, (∑ b ∈ s, ⟪Q.φ i, w b⟫ • y b) u.1 u.2 * (∑ b ∈ s, ⟪Q.φ i, w b⟫ • y b) u.1 u.2 / η i ≤ ∑ b ∈ s, …
  simp only [Finset.sum_apply, Pi.smul_apply, smul_eq_mul]
  --> ⊢ ∑ x ∈ range Q.M, ((∑ x_1 ∈ s, ⟪Q.φ x, w x_1⟫ * y x_1 u.1 u.2) * ∑ x_1 ∈ s, ⟪Q.φ x, w x_1⟫ * y x_1 u.1 u.2) / η x ≤ …
  obtain ⟨z, hz⟩ : ∃ z : ℕ → ℝ, ∀ a, ∑ b ∈ s, ⟪Q.φ a, w b⟫ * y b u.1 u.2 = z a := ⟨_, fun _ => rfl⟩
  have h1 := d (∑ a ∈ range Q.M, (z a / η a) • Q.o a) (sum_mem fun a _ => Submodule.smul_mem _ _ (Q.mem a)) fun b => y b u.1 u.2
  --> h1 : 2 * ∑ b ∈ s, y b u.1 u.2 * ⟪(∑ a ∈ range Q.M, (z a / η a) • Q.o a).1, w b⟫ ≤ ⟪(∑ a ∈ range Q.M, (z a / η a) • Q.o a).1, (∑ a ∈ range Q.M, (z a / η a) • Q.o a).2.2⟫ + ∑ b ∈ s, ∑ c ∈ s, y b u.1 u.2 * y c u.1 u.2 * G b c
  have h2 := (hη fun a => z a / η a).trans_eq (sum_congr rfl (g := fun a => z a * z a / η a) fun a ha => by have := η0 a (mem_range.1 ha); /-> a : ℕ;  ha : a ∈ range Q.M;  this : 0 < η a  ⊢ z a / η a * η a * (z a / η a) = z a * z a / η a -/ field_simp)
  --> h2 : ∑ a ∈ range Q.M, ∑ b ∈ range Q.M, z a / η a * ⟪Q.φ a, (Q.o b).2.2⟫ * (z b / η b) ≤ ∑ a ∈ range Q.M, z a * z a / η a
  simp only [Prod.fst_sum, Prod.snd_sum, Prod.smul_fst, Prod.smul_snd, sum_inner, ← φ.eq_1] at h1
  --> h1 : 2 * ∑ x ∈ s, y x u.1 u.2 * ∑ i ∈ range Q.M, ⟪(z i / η i) • Q.φ i, w x⟫ ≤ ∑ i ∈ range Q.M, ⟪(z i / η i) • Q.φ i, ∑ x ∈ range Q.M, (z x / η x) • (Q.o x).2.2⟫ + …
  simp only [inner_sum, real_inner_smul_left, real_inner_smul_right, mul_sum (range Q.M)] at h1
  --> h1 : 2 * ∑ x ∈ s, ∑ i ∈ range Q.M, y x u.1 u.2 * (z i / η i * ⟪Q.φ i, w x⟫) ≤ ∑ x ∈ range Q.M, ∑ x_1 ∈ range Q.M, z x_1 / η x_1 * (z x / η x * ⟪Q.φ x, (Q.o x_1).2.2⟫) + …
  rw [sum_comm (s := s), sum_congr rfl (g := fun a => z a * z a / η a) fun a _ => by rw [mul_div_assoc]; generalize z a / η a = t; rw [← hz, sum_mul]; congr! 1; ring] at h1
  --> h1 : 2 * ∑ a ∈ range Q.M, z a * z a / η a ≤ …
  simp only [hz, mul_comm (_ * ⟪_, _⟫)] at h2 ⊢; /-> h2 : ∑ x ∈ range Q.M, ∑ x_1 ∈ range Q.M, z x_1 / η x_1 * (z x / η x * ⟪Q.φ x, (Q.o x_1).2.2⟫) ≤ ∑ a ∈ range Q.M, z a * z a / η a  ⊢ ∑ x ∈ range Q.M, z x * z x / η x ≤ ∑ b ∈ s, ∑ c ∈ s, y b u.1 u.2 * y c u.1 u.2 * G b c -/ linarith
end Sys
namespace Cert
variable (Q : Cert) {R S e : ℕ}
def lo (R b : ℕ) : ℕ := if b < 2 then b else Q.oe R (b - 2)
def X (f : ℕ → V) (R b : ℕ) : V := if b = 0 then Q.ρ • f R else if b = 1 then Q.la (f R) else f (Q.up R (b - 2))
def yB (S : ℕ) : V := Q.fld (Q.c S)
def W (R a : ℕ) : V := ∑ b ∈ range (Q.deg R + 2), (⟪Q.φ a, Q.gen 0 (Q.lo R b)⟫ • Q.X Q.c R b + ⟪Q.φ a, Q.gen 1 (Q.lo R b)⟫ • Q.X Q.yB R b)
def own (S : ℕ) : V := Q.free (Q.c S) - Q.E • Q.c S + Q.ρ⁻¹ • (((Q.n + 1 : ℕ) - Q.sz S : ℝ) • Q.W S 0 - Q.lA (Q.la (Q.W S 0))) + Q.lA (Q.W S 1)
def rs (g : ℕ → ℕ → V) (S : ℕ) : V := Q.own S + ∑ j ∈ range (Q.nd S), (Q.ce (Q.dn S j) (Q.de S j) : ℝ) • g (Q.dn S j) (Q.de S j)
def y (R : ℕ) (b : ℕ × ℕ) : V := if b.2 = 0 then Q.X Q.c R b.1 else if b.2 = 1 then Q.X Q.yB R b.1 else if b.1 < 2 then Q.W R b.1 else Q.ga R (b.1 - 2)
def slots (R : ℕ) := range (Q.deg R + 2) ×ˢ range 3
def row (R : ℕ) := ∑ b ∈ Q.slots R, Q.kr (Q.cfg R) (Q.y R b) (Q.pw b.2 (Q.lo R b.1))
def Ψ := ∑ S ∈ range Q.nS, Q.ket (Q.cfg S) (Q.c S)
def res := ∑ R ∈ range Q.nS, Q.row R + ∑ S ∈ range Q.nS, Q.ket (Q.cfg S) (Q.rs Q.ga S)
def z (R a : ℕ) : V := ∑ b ∈ Q.slots R, ⟪Q.φ a, Q.pw b.2 (Q.lo R b.1)⟫ • Q.y R b
lemma ok : ∀ S < Q.nS, ∀ a ∈ Q.cfg S, 2 ≤ a ∧ a < Q.M := fun S h a k => by
  --> ⊢ 2 ≤ a ∧ a < Q.M
  obtain ⟨R, r, e, he, -, rfl⟩ := Q.src S h a k; have := Q.edge R r e he; /-> R : ℕ;  r : R < Q.nS;  e : ℕ;  he : e < Q.deg R;  k : Q.oe R e ∈ Q.cfg S;  this : Q.up R e < Q.nS ∧ 2 ≤ Q.oe R e ∧ Q.oe R e < Q.M ∧ Q.cfg (Q.up R e) = Q.oe R e ::ₘ Q.cfg R ∧ Q.ce R e = Multiset.count (Q.oe R e) (Q.cfg R) + 1  ⊢ 2 ≤ Q.oe R e ∧ Q.oe R e < Q.M -/ omega
lemma fc_pos (h : S < Q.nS) : 0 < Q.fc S := Q.hfc S h ▸ mf_pos _ _
lemma ce_pos (r : R < Q.nS) (h : e < Q.deg R) : (0 : ℝ) < Q.ce R e := by rw [(Q.edge R r e h).2.2.2.2]; /-> ⊢ 0 < ↑(Multiset.count (Q.oe R e) (Q.cfg R) + 1) -/ positivity
lemma fc_up (r : R < Q.nS) (h : e < Q.deg R) : Q.fc (Q.up R e) = Q.ce R e * Q.fc R := by
  obtain ⟨a, -, b, c, d⟩ := Q.edge R r e h; /-> a : Q.up R e < Q.nS;  b : Q.oe R e < Q.M;  c : Q.cfg (Q.up R e) = Q.oe R e ::ₘ Q.cfg R;  d : Q.ce R e = Multiset.count (Q.oe R e) (Q.cfg R) + 1 -/ rw [← Q.hfc _ a, c, mf_cons b, d, Q.hfc R r, Nat.cast_succ]
lemma W_supp (r : R < Q.nS) (a) : Q.W R a ∈ Supp (Q.D + 2) := by
  have k {f : ℕ → V} {D} (s : ∀ S < Q.nS, f S ∈ Supp D) {b} (h : b ∈ range (Q.deg R + 2)) : Q.X f R b ∈ Supp (D + 1) := by
    unfold X; split_ifs
    --> h✝ : b = 0  ⊢ Q.ρ • f R ∈ Supp (D + 1)
    exacts [Submodule.smul_mem _ _ (supp_mono (s R r)), supp_lad (s R r), supp_mono (s _ (Q.edge R r _ (by simp at h; omega)).1)]
  exact sum_mem fun b h => add_mem (Submodule.smul_mem _ _ (supp_mono (k Q.supp h))) (Submodule.smul_mem _ _ (k (fun S h => Q.fld_supp (Q.supp S h)) h))
lemma gen_low (r : R < Q.nS) {a} (h : a < 2) : ∑ b ∈ Q.slots R, ⟪Q.φ a, Q.gen b.2 (Q.lo R b.1)⟫ • Q.y R b = 0 := by
  have l : a < Q.M := by have := Q.hM; /-> this : 1 < Q.M -/ omega
  have : ∑ b ∈ range (Q.deg R + 2), ⟪Q.φ a, Q.gen 2 (Q.lo R b)⟫ • Q.y R (b, 2) = -Q.W R a := by
    rw [sum_two, sum_eq_zero fun e he => by
      --> e : ℕ;  he : e ∈ range (Q.deg R)  ⊢ ⟪Q.φ a, Q.gen 2 (Q.lo R (e + 2))⟫ • Q.y R (e + 2, 2) = 0
      obtain ⟨-, p, q, -⟩ := Q.edge R r e (mem_range.1 he); /-> p : 2 ≤ Q.oe R e;  q : Q.oe R e < Q.M -/ simp [Sys.gen, lo, Q.φ_inner l q, show a ≠ Q.oe R e by omega]]
    --> ⊢ ⟪Q.φ a, Q.gen 2 (Q.lo R 0)⟫ • Q.y R (0, 2) + ⟪Q.φ a, Q.gen 2 (Q.lo R 1)⟫ • Q.y R (1, 2) + 0 = -Q.W R a
    simp [Sys.gen, lo, Q.φ_inner l Q.M0, Q.φ_inner l Q.hM, y]; /-> ⊢ ((-if a = 0 then Q.W R 0 else 0) + -if a = 1 then Q.W R 1 else 0) = -Q.W R a -/ interval_cases a <;> simp
  rw [slots, sum_product]; simp only [sum_range_succ _ 2, sum_range_succ _ 1, sum_range_one]; rw [sum_add_distrib, this]; /-> ⊢ ∑ x ∈ range (Q.deg R + 2), (⟪Q.φ a, Q.gen 0 (Q.lo R x)⟫ • Q.y R (x, 0) + ⟪Q.φ a, Q.gen 1 (Q.lo R x)⟫ • Q.y R (x, 1)) + -Q.W R a = 0 -/ exact add_neg_cancel _
lemma z_low (r : R < Q.nS) {a} (h : a < 2) : Q.z R a = 0 := by
  simp only [z, Sys.pw, inner_sub_right, real_inner_smul_right, sub_smul, mul_comm _ ⟪Q.φ a, Q.φ 0⟫, mul_smul, sum_sub_distrib, ← smul_sum, Q.gen_low r h, Q.gen_low r two_pos]; /-> ⊢ 0 - ⟪Q.φ a, Q.φ 0⟫ • 0 = 0 -/ simp
lemma kr_edge (r : R < Q.nS) (h : e < Q.deg R) (f) : Q.kr (Q.cfg R) f (Q.φ (Q.oe R e)) = Q.ket (Q.cfg (Q.up R e)) ((Q.ce R e : ℝ) • f) := by
  obtain ⟨-, a, b, c, d⟩ := Q.edge R r e h; /-> a : 2 ≤ Q.oe R e;  b : Q.oe R e < Q.M;  c : Q.cfg (Q.up R e) = Q.oe R e ::ₘ Q.cfg R;  d : Q.ce R e = Multiset.count (Q.oe R e) (Q.cfg R) + 1 -/ rw [Q.kr2 a b, c, d, Nat.cast_succ]
lemma sum_ann (f : ℕ → V) (u : ℕ → HS Space) : ∑ S ∈ range Q.nS, ∑ b ∈ range Q.M, Q.ann b (Q.cfg S) (f S) (u b) =
    ∑ R ∈ range Q.nS, ∑ b ∈ range (Q.deg R + 2), Q.kr (Q.cfg R) (Q.X f R b) (u (Q.lo R b)) := by
  obtain ⟨m, hm⟩ : ∃ m, range Q.M = range (m + 2) ∧ Q.M = m + 2 := ⟨Q.M - 2, by rw [Nat.sub_add_cancel Q.hM], (Nat.sub_add_cancel Q.hM).symm⟩
  simp only [hm.1, sum_two]; rw [sum_add_distrib, sum_add_distrib (g := fun R => ∑ e ∈ range (Q.deg R), _)]; congr 1
  --> ⊢ ∑ x ∈ range Q.nS, ∑ e ∈ range m, Q.ann (e + 2) (Q.cfg x) (f x) (u (e + 2)) = ∑ x ∈ range Q.nS, ∑ e ∈ range (Q.deg x), ((Q.kr (Q.cfg x)) (Q.X f x (e + 2))) (u (Q.lo x (e + 2)))
  rw [sum_sigma', sum_sigma']; symm
  --> ⊢ ∑ x ∈ (range Q.nS).sigma fun x => range (Q.deg x), ((Q.kr (Q.cfg x.fst)) (Q.X f x.fst (x.snd + 2))) (u (Q.lo x.fst (x.snd + 2))) = ∑ x ∈ (range Q.nS).sigma fun x => range m, Q.ann (x.snd + 2) (Q.cfg x.fst) (f x.fst) (u (x.snd + 2))
  refine sum_of_injOn (fun x => ⟨Q.up x.1 x.2, Q.oe x.1 x.2 - 2⟩) ?_ ?_ ?_ ?_
  --> ⊢ Set.InjOn (fun x => ⟨Q.up x.fst x.snd, Q.oe x.fst x.snd - 2⟩) ↑((range Q.nS).sigma fun x => range (Q.deg x))
  · rintro ⟨R, e⟩ a ⟨R', e'⟩ b k; simp at a b k
    --> R e R' e' : ℕ;  a : R < Q.nS ∧ e < Q.deg R;  b : R' < Q.nS ∧ e' < Q.deg R'
    --> k : Q.up R e = Q.up R' e' ∧ Q.oe R e - 2 = Q.oe R' e' - 2  ⊢ ⟨R, e⟩ = ⟨R', e'⟩
    obtain ⟨-, p, -, q, -⟩ := Q.edge R a.1 e a.2; obtain ⟨-, p', -, q', -⟩ := Q.edge R' b.1 e' b.2
    --> p : 2 ≤ Q.oe R e;  q : Q.cfg (Q.up R e) = Q.oe R e ::ₘ Q.cfg R;  p' : 2 ≤ Q.oe R' e'
    --> q' : Q.cfg (Q.up R' e') = Q.oe R' e' ::ₘ Q.cfg R'
    have o : Q.oe R e = Q.oe R' e' := by omega
    obtain rfl := Q.inj R a.1 R' b.1 (by rwa [← k.1, q, o, Multiset.cons_inj_right] at q')
    --> b : R < Q.nS ∧ e' < Q.deg R;  k : Q.up R e = Q.up R e' ∧ Q.oe R e - 2 = Q.oe R e' - 2
    --> p' : 2 ≤ Q.oe R e';  q' : Q.cfg (Q.up R e') = Q.oe R e' ::ₘ Q.cfg R;  o : Q.oe R e = Q.oe R e'
    --> ⊢ ⟨R, e⟩ = ⟨R, e'⟩
    rw [Q.oinj R a.1 e a.2 e' b.2 o]
  --> ⊢ Set.MapsTo (fun x => ⟨Q.up x.fst x.snd, Q.oe x.fst x.snd - 2⟩) ↑((range Q.nS).sigma fun x => range (Q.deg x)) ↑((range Q.nS).sigma fun x => range m)
  · rintro ⟨R, e⟩ a; simp at a ⊢; have := Q.edge R a.1 e a.2; /-> R e : ℕ;  a : R < Q.nS ∧ e < Q.deg R;  this : Q.up R e < Q.nS ∧ 2 ≤ Q.oe R e ∧ Q.oe R e < Q.M ∧ Q.cfg (Q.up R e) = Q.oe R e ::ₘ Q.cfg R ∧ Q.ce R e = Multiset.count (Q.oe R e) (Q.cfg R) + 1  ⊢ Q.up R e < Q.nS ∧ Q.oe R e - 2 < m -/ omega
  --> ⊢ ∀ i ∈ (range Q.nS).sigma fun x => range m, i ∉ (fun x => ⟨Q.up x.fst x.snd, Q.oe x.fst x.snd - 2⟩) '' ↑((range Q.nS).sigma fun x => range (Q.deg x)) → Q.ann (i.snd + 2) (Q.cfg i.fst) (f i.fst) (u (i.snd + 2)) = 0
  · rintro ⟨S, b⟩ a k; simp at a
    --> S b : ℕ
    --> k : ⟨S, b⟩ ∉ (fun x => ⟨Q.up x.fst x.snd, Q.oe x.fst x.snd - 2⟩) '' ↑((range Q.nS).sigma fun x => range (Q.deg x))
    --> a : S < Q.nS ∧ b < m
    --> ⊢ Q.ann (⟨S, b⟩.snd + 2) (Q.cfg ⟨S, b⟩.fst) (f ⟨S, b⟩.fst) (u (⟨S, b⟩.snd + 2)) = 0
    suffices b + 2 ∉ Q.cfg S by simp [Sys.ann, this]
    intro h; obtain ⟨R, r, e, he, p, q⟩ := Q.src S a.1 _ h
    --> h : b + 2 ∈ Q.cfg S;  R : ℕ;  r : R < Q.nS;  e : ℕ;  he : e < Q.deg R;  p : Q.up R e = S
    --> q : Q.oe R e = b + 2  ⊢ False
    exact k ⟨⟨R, e⟩, by simp [r, he], by simp [p, q]⟩
  --> ⊢ ∀ i ∈ …, ((Q.kr (Q.cfg i.fst)) (Q.X f i.fst (i.snd + 2))) (u (Q.lo i.fst (i.snd + 2))) = Q.ann (⟨Q.up i.fst i.snd, Q.oe i.fst i.snd - 2⟩.snd + 2) (Q.cfg ⟨Q.up i.fst i.snd, Q.oe i.fst i.snd - 2⟩.fst) (f ⟨Q.up i.fst i.snd, Q.oe i.fst i.snd - 2⟩.fst) (u (⟨Q.up i.fst i.snd, Q.oe i.fst i.snd - 2⟩.snd + 2))
  · rintro ⟨R, e⟩ a; simp at a
    --> R e : ℕ;  a : R < Q.nS ∧ e < Q.deg R
    --> ⊢ ((Q.kr (Q.cfg ⟨R, e⟩.fst)) (Q.X f ⟨R, e⟩.fst (⟨R, e⟩.snd + 2))) (u (Q.lo ⟨R, e⟩.fst (⟨R, e⟩.snd + 2))) = Q.ann (⟨Q.up ⟨R, e⟩.fst ⟨R, e⟩.snd, Q.oe ⟨R, e⟩.fst ⟨R, e⟩.snd - 2⟩.snd + 2) (Q.cfg ⟨Q.up ⟨R, e⟩.fst ⟨R, e⟩.snd, Q.oe ⟨R, e⟩.fst ⟨R, e⟩.snd - 2⟩.fst) (f ⟨Q.up ⟨R, e⟩.fst ⟨R, e⟩.snd, Q.oe ⟨R, e⟩.fst ⟨R, e⟩.snd - 2⟩.fst) (u (⟨Q.up ⟨R, e⟩.fst ⟨R, e⟩.snd, Q.oe ⟨R, e⟩.fst ⟨R, e⟩.snd - 2⟩.snd + 2))
    obtain ⟨-, p, -, q, -⟩ := Q.edge R a.1 e a.2
    --> p : 2 ≤ Q.oe R e;  q : Q.cfg (Q.up R e) = Q.oe R e ::ₘ Q.cfg R
    simp [Nat.sub_add_cancel p, Sys.ann, q, X, lo, show Q.oe R e ≠ 0 by omega, show Q.oe R e ≠ 1 by omega]
set_option maxHeartbeats 600000 in
lemma Ψ_mem : (Q.Ψ, 0, Q.res + Q.E • Q.Ψ) ∈ gr (HV Q.κ) (HP Q.ω) (0 : Y (Q.n + 1)) := by
  have J := Q.hJ
  --> J : Q.D + 3 < Q.J
  have := sum_mem (t := range Q.nS) fun S h => Q.ket_mem (Q.supp S (mem_range.1 h)) (by omega) (Q.cfg S)
  --> this : ∑ c ∈ range Q.nS, ((Q.ket (Q.cfg c)) (Q.c c), 0, ∑ b ∈ range Q.M, (Q.ann b (Q.cfg c) (Q.c c) (Q.o b).2.2 + Q.ann b (Q.cfg c) (Q.fld (Q.c c)) (Q.o b).2.1) + (Q.ket (Q.cfg c)) (Q.free (Q.c c))) ∈ gr (HV Q.κ) (HP Q.ω) 0
  rw [← prod_mk_sum, ← prod_mk_sum, sum_const_zero] at this
  --> this : (∑ x ∈ range Q.nS, (Q.ket (Q.cfg x)) (Q.c x), 0, ∑ x ∈ range Q.nS, (∑ b ∈ range Q.M, (Q.ann b (Q.cfg x) (Q.c x) (Q.o b).2.2 + Q.ann b (Q.cfg x) (Q.fld (Q.c x)) (Q.o b).2.1) + (Q.ket (Q.cfg x)) (Q.free (Q.c x)))) ∈ gr (HV Q.κ) (HP Q.ω) 0
  suffices e : Q.res + Q.E • Q.Ψ = ∑ S ∈ range Q.nS, (∑ b ∈ range Q.M, (Q.ann b (Q.cfg S) (Q.c S) (Q.o b).2.2 + Q.ann b (Q.cfg S) (Q.fld (Q.c S)) (Q.o b).2.1) +
      Q.ket (Q.cfg S) (Q.free (Q.c S))) by rw [e, Ψ]; exact this
  clear this
  simp only [sum_add_distrib, Q.sum_ann Q.c fun b => (Q.o b).2.2, Q.sum_ann (fun S => Q.fld (Q.c S)) fun b => (Q.o b).2.1, res, rs, map_add, map_sum]
  rw [← Q.swap fun S R e => Q.ket (Q.cfg S) ((Q.ce R e : ℝ) • Q.ga R e), Ψ, smul_sum]
  simp only [← sum_add_distrib (s := range Q.nS)]
  --> ⊢ ∑ x ∈ range Q.nS, (Q.row x + ((Q.ket (Q.cfg x)) (Q.own x) + ∑ e ∈ range (Q.deg x), (Q.ket (Q.cfg (Q.up x e))) (↑(Q.ce x e) • Q.ga x e)) + Q.E • (Q.ket (Q.cfg x)) (Q.c x)) = ∑ x ∈ range Q.nS, (∑ b ∈ range (Q.deg x + 2), ((Q.kr (Q.cfg x)) (Q.X Q.c x b)) (Q.o (Q.lo x b)).2.2 + ∑ b ∈ range (Q.deg x + 2), ((Q.kr (Q.cfg x)) (Q.X (fun S => Q.fld (Q.c S)) x b)) (Q.o (Q.lo x b)).2.1 + (Q.ket (Q.cfg x)) (Q.free (Q.c x)))
  refine sum_congr rfl fun R r => ?_
  --> R : ℕ;  r : R ∈ range Q.nS
  --> ⊢ Q.row R + ((Q.ket (Q.cfg R)) (Q.own R) + ∑ e ∈ range (Q.deg R), (Q.ket (Q.cfg (Q.up R e))) (↑(Q.ce R e) • Q.ga R e)) + Q.E • (Q.ket (Q.cfg R)) (Q.c R) = ∑ b ∈ range (Q.deg R + 2), ((Q.kr (Q.cfg R)) (Q.X Q.c R b)) (Q.o (Q.lo R b)).2.2 + ∑ b ∈ range (Q.deg R + 2), ((Q.kr (Q.cfg R)) (Q.X (fun S => Q.fld (Q.c S)) R b)) (Q.o (Q.lo R b)).2.1 + (Q.ket (Q.cfg R)) (Q.free (Q.c R))
  rw [mem_range] at r
  --> r : R < Q.nS
  have e : Q.row R = ∑ b ∈ Q.slots R, Q.kr (Q.cfg R) (Q.y R b) (Q.gen b.2 (Q.lo R b.1)) := by
    have := congrArg (fun f => Q.kr (Q.cfg R) f (Q.φ 0)) (Q.gen_low r two_pos)
    --> this : ((Q.kr (Q.cfg R)) (∑ b ∈ Q.slots R, ⟪Q.φ 0, Q.gen b.2 (Q.lo R b.1)⟫ • Q.y R b)) (Q.φ 0) = ((Q.kr (Q.cfg R)) 0) (Q.φ 0)
    simp only [map_sum, map_smul, LinearMap.sum_apply, LinearMap.smul_apply, map_zero, LinearMap.zero_apply] at this
    --> this : ∑ x ∈ Q.slots R, ⟪Q.φ 0, Q.gen x.2 (Q.lo R x.1)⟫ • ((Q.kr (Q.cfg R)) (Q.y R x)) (Q.φ 0) = 0
    simp only [row, Sys.pw, map_sub, map_smul, sum_sub_distrib, this, sub_zero]
  rw [e, slots, sum_product]; simp only [sum_range_succ _ 2, sum_range_succ _ 1, sum_range_one, sum_add_distrib]
  --> ⊢ ∑ x ∈ range (Q.deg R + 2), ((Q.kr (Q.cfg R)) (Q.y R (x, 0))) (Q.gen 0 (Q.lo R x)) + ∑ x ∈ range (Q.deg R + 2), ((Q.kr (Q.cfg R)) (Q.y R (x, 1))) (Q.gen 1 (Q.lo R x)) + ∑ x ∈ range (Q.deg R + 2), ((Q.kr (Q.cfg R)) (Q.y R (x, 2))) (Q.gen 2 (Q.lo R x)) + … + Q.E • (Q.ket (Q.cfg R)) (Q.c R) = …
  rw [sum_two fun b => Q.kr _ (Q.y R (b, 2)) _, own, map_add, map_add, ← Q.card R r, ← Q.kr0 (Q.W_supp r 0) J, ← Q.kr1 (Q.W_supp r 1) (by omega),
    ← sum_congr rfl fun e h => Q.kr_edge r (mem_range.1 h) (Q.ga R e)]
  have y0 (b) : Q.y R (b, 0) = Q.X Q.c R b := rfl
  have y1 (b) : Q.y R (b, 1) = Q.X (fun S => Q.fld (Q.c S)) R b := rfl
  have y2 : Q.y R (0, 2) = Q.W R 0 ∧ Q.y R (1, 2) = Q.W R 1 ∧ Q.lo R 0 = 0 ∧ Q.lo R 1 = 1 := ⟨rfl, rfl, rfl, rfl⟩
  have y3 (e) : Q.y R (e + 2, 2) = Q.ga R e ∧ Q.lo R (e + 2) = Q.oe R e := ⟨rfl, rfl⟩
  have g (a) : Q.gen 0 a = (Q.o a).2.2 ∧ Q.gen 1 a = (Q.o a).2.1 ∧ Q.gen 2 a = -Q.φ a := ⟨rfl, rfl, rfl⟩
  simp only [y0, y1, y2, y3, g, map_neg, map_sub, map_smul, sum_neg_distrib]
  have k {T : Type} [AddCommGroup T] (a b c d e f g : T) : a + b + (-c + -d + -e) + (f - g + c + d + e) + g = a + b + f := by abel
  exact k ..
def wf (S : ℕ) := Sys.wgt (Q.n + 1) (Q.n + 1) (Q.sz S)
lemma Ψ_ket (h : S < Q.nS) (f) : ⟪Q.Ψ, Q.ket (Q.cfg S) f⟫ = Q.NN * (Q.wip Q.J (Q.wf S) (Q.c S) f / Q.fc S) := by
  rw [Ψ, sum_inner, sum_eq_single_of_mem S (mem_range.2 h) fun R r k => ?_]
  --> ⊢ ⟪(Q.ket (Q.cfg S)) (Q.c S), (Q.ket (Q.cfg S)) f⟫ = Q.NN * (Q.wip Q.J (Q.wf S) (Q.c S) f / Q.fc S)
  · rw [Sys.ket, Q.st_inner le_rfl (Q.ok S h), if_pos rfl, Q.card S h, Q.hfc S h]; /-> ⊢ (↑Q.n + 1) ^ (Q.n + 1) * (Q.wip Q.J (Sys.wgt (Q.n + 1) (Q.n + 1) (Q.sz S)) (Q.c S) f / Q.fc S) = … -/ rfl
  --> R : ℕ;  r : R ∈ range Q.nS;  k : R ≠ S  ⊢ ⟪(Q.ket (Q.cfg R)) (Q.c R), (Q.ket (Q.cfg S)) f⟫ = 0
  · rw [Sys.ket, Sys.ket, Q.st_inner le_rfl (Q.ok R (mem_range.1 r)), if_neg fun e => k (Q.inj R (mem_range.1 r) S h e)]
lemma Ψ_row (r : R < Q.nS) : ⟪Q.Ψ, Q.row R⟫ = ∑ e ∈ range (Q.deg R), ⟪Q.Ψ, Q.ket (Q.cfg (Q.up R e)) ((Q.ce R e : ℝ) • Q.z R (Q.oe R e))⟫ := by
  have P (f u) : ⟪Q.Ψ, Q.kr (Q.cfg R) f u⟫ = ∑ a ∈ range Q.M, ⟪Q.φ a, u⟫ * ⟪Q.Ψ, Q.kr (Q.cfg R) f (Q.φ a)⟫ := by
    simp only [Ψ, sum_inner, mul_sum]; rw [sum_comm]; /-> ⊢ ∑ i ∈ range Q.nS, ⟪(Q.ket (Q.cfg i)) (Q.c i), ((Q.kr (Q.cfg R)) f) u⟫ = ∑ y ∈ range Q.nS, ∑ x ∈ range Q.M, ⟪Q.φ x, u⟫ * ⟪(Q.ket (Q.cfg y)) (Q.c y), ((Q.kr (Q.cfg R)) f) (Q.φ x)⟫ -/ exact sum_congr rfl fun _ _ => Q.ket_proj _
  have : ⟪Q.Ψ, Q.row R⟫ = ∑ a ∈ range Q.M, ⟪Q.Ψ, Q.kr (Q.cfg R) (Q.z R a) (Q.φ a)⟫ := by
    simp only [row, z, map_sum, map_smul, LinearMap.sum_apply, LinearMap.smul_apply, inner_sum, real_inner_smul_right]
    --> ⊢ ∑ i ∈ Q.slots R, ⟪Q.Ψ, ((Q.kr (Q.cfg R)) (Q.y R i)) (Q.pw i.2 (Q.lo R i.1))⟫ = ∑ x ∈ range Q.M, ∑ x_1 ∈ Q.slots R, ⟪Q.φ x, Q.pw x_1.2 (Q.lo R x_1.1)⟫ * ⟪Q.Ψ, ((Q.kr (Q.cfg R)) (Q.y R x_1)) (Q.φ x)⟫
    rw [sum_comm]; /-> ⊢ … = ∑ y ∈ Q.slots R, ∑ x ∈ range Q.M, ⟪Q.φ x, Q.pw y.2 (Q.lo R y.1)⟫ * ⟪Q.Ψ, ((Q.kr (Q.cfg R)) (Q.y R y)) (Q.φ x)⟫ -/ exact sum_congr rfl fun _ _ => P _ _
  rw [this]; symm
  --> ⊢ … = ∑ a ∈ range Q.M, ⟪Q.Ψ, ((Q.kr (Q.cfg R)) (Q.z R a)) (Q.φ a)⟫
  refine sum_of_injOn (Q.oe R) (fun e a e' b => Q.oinj R r e (mem_range.1 a) e' (mem_range.1 b)) (fun e a => mem_range.2 (Q.edge R r e (mem_range.1 a)).2.2.1)
    (fun a ha k => ?_) fun e a => by rw [Q.kr_edge r (mem_range.1 a)]
  --> a : ℕ;  ha : a ∈ range Q.M;  k : a ∉ Q.oe R '' ↑(range (Q.deg R))
  --> ⊢ ⟪Q.Ψ, ((Q.kr (Q.cfg R)) (Q.z R a)) (Q.φ a)⟫ = 0
  rcases lt_or_ge a 2 with l | l
  --> l : a < 2
  · simp [Q.z_low r l]
  --> l : 2 ≤ a
  rw [Q.kr2 l (mem_range.1 ha), Ψ, sum_inner]; refine sum_eq_zero fun S h => ?_
  --> S : ℕ;  h : S ∈ range Q.nS
  --> ⊢ ⟪(Q.ket (Q.cfg S)) (Q.c S), (Q.ket (a ::ₘ Q.cfg R)) ((↑(Multiset.count a (Q.cfg R)) + 1) • Q.z R a)⟫ = 0
  rw [mem_range] at h
  --> h : S < Q.nS
  rw [Sys.ket, Sys.ket, Q.st_inner le_rfl (Q.ok S h), if_neg]
  --> ⊢ ¬Q.cfg S = a ::ₘ Q.cfg R
  intro c; obtain ⟨R', r', e, he, rfl, rfl⟩ := Q.src S h a (by simp [c])
  --> R' : ℕ;  r' : R' < Q.nS;  e : ℕ;  he : e < Q.deg R';  h : Q.up R' e < Q.nS
  --> ha : Q.oe R' e ∈ range Q.M;  k : Q.oe R' e ∉ Q.oe R '' ↑(range (Q.deg R));  l : 2 ≤ Q.oe R' e
  --> c : Q.cfg (Q.up R' e) = Q.oe R' e ::ₘ Q.cfg R  ⊢ False
  obtain rfl := Q.inj R' r' R r (by rwa [(Q.edge R' r' e he).2.2.2.1, Multiset.cons_inj_right] at c)
  --> r : R' < Q.nS
  --> P : ∀ (f : V) (u : ↥(HS Space)), ⟪Q.Ψ, ((Q.kr (Q.cfg R')) f) u⟫ = ∑ a ∈ range Q.M, ⟪Q.φ a, u⟫ * ⟪Q.Ψ, ((Q.kr (Q.cfg R')) f) (Q.φ a)⟫
  --> this : ⟪Q.Ψ, Q.row R'⟫ = ∑ a ∈ range Q.M, ⟪Q.Ψ, ((Q.kr (Q.cfg R')) (Q.z R' a)) (Q.φ a)⟫
  --> k : Q.oe R' e ∉ Q.oe R' '' ↑(range (Q.deg R'));  c : Q.cfg (Q.up R' e) = Q.oe R' e ::ₘ Q.cfg R'
  exact k ⟨e, mem_range.2 he, rfl⟩
variable (G : ℕ → ℕ → ℕ → ℕ → ℝ)
def Good : Prop := ∀ {ι : Type} (s : Finset ι) (t a : ι → ℕ), (∀ b ∈ s, a b < Q.M) → Dual s (fun b => Q.pw (t b) (a b)) fun b c => G (t b) (a b) (t c) (a c)
def V1 : ℝ := ∑ R ∈ range Q.nS, if Q.n + 1 ≤ Q.sz R ∧ Q.deg R = 0 then 0 else Q.qf (Q.slots R) (Q.y R) (fun b c => G b.2 (Q.lo R b.1) c.2 (Q.lo R c.1)) / Q.fc R
def V0 (S : ℕ) : ℝ := dot Q.J (Q.rs Q.ga S) (Q.rs Q.ga S) / Q.fc S
def V2 : ℝ := ∑ S ∈ range Q.nS, Q.V0 S / (max (Q.sz S) 1 : ℕ)
def Lk (K : ℕ) (Z : ℝ) (η : ℕ → ℝ) : ℝ := ∑ S ∈ range Q.nS, Q.leak Q.J K Z (Q.wf S) (Q.c S) (Q.ct S) / Q.fc S *
  ((max (Q.sz S) 1 : ℕ) + ∑ j ∈ range (Q.nd S), Q.ce (Q.dn S j) (Q.de S j) * η (Q.oe (Q.dn S j) (Q.de S j)))
variable {G}
lemma lo_lt (r : R < Q.nS) {b} (h : b ∈ Q.slots R) : Q.lo R b.1 < Q.M := by
  have := Q.hM; simp [slots] at h; unfold lo; split_ifs; omega; /-> this : 1 < Q.M;  h : b.1 < Q.deg R + 2 ∧ b.2 < 3;  h✝ : ¬b.1 < 2  ⊢ Q.oe R (b.1 - 2) < Q.M -/ exact (Q.edge R r _ (by omega)).2.2.1
lemma NN_pos : 0 < Q.NN := by unfold Sys.NN; /-> ⊢ 0 < (↑Q.n + 1) ^ (Q.n + 1) -/ positivity
lemma energy (hG : Q.Good G) {Z} (hZ : Q.Z ≤ Z) (K) {η : ℕ → ℝ} (η0 : ∀ a < Q.M, 0 < η a)
    (hη : ∀ x : ℕ → ℝ, ∑ a ∈ range Q.M, ∑ b ∈ range Q.M, x a * ⟪Q.φ a, (Q.o b).2.2⟫ * x b ≤ ∑ a ∈ range Q.M, x a * η a * x a)
    (hE : ∑ S ∈ range Q.nS, dot Q.J (Q.ct S) (Q.rs (fun R e => Q.W R (Q.oe R e)) S) / Q.fc S = 0) (x : ℝ) :
    2 * x * ⟪Q.Ψ, Q.res⟫ ≤ Q.NN * (x ^ 2 * Q.Lk K Z η + Z * (Q.V1 G + Q.V2)) := by
  have N := Q.NN_pos; have Z0 := Q.Z_nonneg.trans hZ
  --> N : 0 < Q.NN;  Z0 : 0 ≤ Z
  obtain ⟨l, hl⟩ : ∃ l : ℕ → ℝ, ∀ S, Q.leak Q.J K Z (Q.wf S) (Q.c S) (Q.ct S) = l S := ⟨_, fun _ => rfl⟩
  have key {S} (h : S < Q.nS) (f) {k : ℝ} (hk : 0 < k) : 2 * x * ⟪Q.Ψ, Q.ket (Q.cfg S) f⟫ ≤
      2 * x * Q.NN * Q.Z * (dot Q.J (Q.ct S) f / Q.fc S) + Q.NN * x ^ 2 * (l S / Q.fc S * k) + Q.NN * Z * (dot Q.J f f / Q.fc S / k) := by
    have F := Q.fc_pos h
    --> F : 0 < Q.fc S
    have := sub_nonneg.2 (Q.leak_le (w := Q.wf S) (Sys.wgt_le le_rfl _) hZ Q.J K (Q.c S) (Q.ct S) f (x * k))
    --> this : 0 ≤ (x * k) ^ 2 * Q.leak Q.J K Z (Q.wf S) (Q.c S) (Q.ct S) + Z * ((dot Q.J) f) f - 2 * (x * k) * (Q.wip Q.J (Q.wf S) (Q.c S) f - Q.Z * ((dot Q.J) (Q.ct S)) f)
    rw [Q.Ψ_ket h, ← sub_nonneg, ← hl]; refine (mul_nonneg (show 0 ≤ Q.NN / Q.fc S / k by positivity) this).trans_eq ?_; field_simp; /-> ⊢ k ^ 2 * x ^ 2 * Q.leak Q.J K Z (Q.wf S) (Q.c S) (Q.ct S) + Z * ((dot Q.J) f) f - k * x * 2 * (Q.wip Q.J (Q.wf S) (Q.c S) f - Q.Z * ((dot Q.J) (Q.ct S)) f) = k * x * (2 * Q.Z * ((dot Q.J) (Q.ct S)) f + k * x * Q.leak Q.J K Z (Q.wf S) (Q.c S) (Q.ct S)) + Z * ((dot Q.J) f) f - k * x * 2 * Q.wip Q.J (Q.wf S) (Q.c S) f -/ ring
  have A := sum_le_sum fun S (h : S ∈ range Q.nS) => key (mem_range.1 h) (Q.rs Q.ga S) (k := (max (Q.sz S) 1 : ℕ)) (by positivity)
  --> A : ∑ i ∈ range Q.nS, 2 * x * ⟪Q.Ψ, (Q.ket (Q.cfg i)) (Q.rs Q.ga i)⟫ ≤ ∑ i ∈ range Q.nS, (2 * x * Q.NN * Q.Z * (((dot Q.J) (Q.ct i)) (Q.rs Q.ga i) / Q.fc i) + Q.NN * x ^ 2 * (l i / Q.fc i * ↑(max (Q.sz i) 1)) + Q.NN * Z * (((dot Q.J) (Q.rs Q.ga i)) (Q.rs Q.ga i) / Q.fc i / ↑(max (Q.sz i) 1)))
  have B := sum_le_sum fun R (r : R ∈ range Q.nS) => sum_le_sum fun e (h : e ∈ range (Q.deg R)) =>
    key (Q.edge R (mem_range.1 r) e (mem_range.1 h)).1 ((Q.ce R e : ℝ) • Q.z R (Q.oe R e))
      (mul_pos (Q.ce_pos (mem_range.1 r) (mem_range.1 h)) (η0 _ (Q.edge R (mem_range.1 r) e (mem_range.1 h)).2.2.1))
  simp only [sum_add_distrib, ← mul_sum] at A B
  --> A : 2 * x * ∑ i ∈ range Q.nS, … ≤ 2 * x * Q.NN * Q.Z * ∑ i ∈ range Q.nS, ((dot Q.J) (Q.ct i)) (Q.rs Q.ga i) / Q.fc i + Q.NN * x ^ 2 * ∑ i ∈ range Q.nS, l i / Q.fc i * ↑(max (Q.sz i) 1) + Q.NN * Z * ∑ i ∈ range Q.nS, … / ↑(max (Q.sz i) 1)
  have C : ∑ R ∈ range Q.nS, ∑ e ∈ range (Q.deg R), dot Q.J ((Q.ce R e : ℝ) • Q.z R (Q.oe R e)) ((Q.ce R e : ℝ) • Q.z R (Q.oe R e)) / Q.fc (Q.up R e) / (Q.ce R e * η (Q.oe R e)) ≤ Q.V1 G := by
    refine sum_le_sum fun R r => ?_
    --> R : ℕ;  r : R ∈ range Q.nS
    --> ⊢ … ≤ if Q.n + 1 ≤ Q.sz R ∧ Q.deg R = 0 then 0 else (Q.qf (Q.slots R) (Q.y R) fun b c => G b.2 (Q.lo R b.1) c.2 (Q.lo R c.1)) / Q.fc R
    rw [mem_range] at r; have F := Q.fc_pos r
    --> r : R < Q.nS;  F : 0 < Q.fc R
    split_ifs with k; /-> k : Q.n + 1 ≤ Q.sz R ∧ Q.deg R = 0  ⊢ ∑ e ∈ range (Q.deg R), ((dot Q.J) (↑(Q.ce R e) • Q.z R (Q.oe R e))) (↑(Q.ce R e) • Q.z R (Q.oe R e)) / Q.fc (Q.up R e) / (↑(Q.ce R e) * η (Q.oe R e)) ≤ 0 -/ simp [k.2]
    --> k : ¬(Q.n + 1 ≤ Q.sz R ∧ Q.deg R = 0)
    --> ⊢ ∑ e ∈ range (Q.deg R), ((dot Q.J) (↑(Q.ce R e) • Q.z R (Q.oe R e))) (↑(Q.ce R e) • Q.z R (Q.oe R e)) / Q.fc (Q.up R e) / (↑(Q.ce R e) * η (Q.oe R e)) ≤ (Q.qf (Q.slots R) (Q.y R) fun b c => G b.2 (Q.lo R b.1) c.2 (Q.lo R c.1)) / Q.fc R
    refine le_trans ?_ (div_le_div_of_nonneg_right (Q.dual_diag (hG (Q.slots R) (·.2) (Q.lo R ·.1) fun _ => Q.lo_lt r) η0 hη (Q.y R)) F.le)
    --> ⊢ … ≤ (∑ a ∈ range Q.M, ((dot Q.J) (∑ b ∈ Q.slots R, ⟪Q.φ a, Q.pw b.2 (Q.lo R b.1)⟫ • Q.y R b)) (∑ b ∈ Q.slots R, ⟪Q.φ a, Q.pw b.2 (Q.lo R b.1)⟫ • Q.y R b) / η a) / Q.fc R
    rw [sum_div]
    --> ⊢ … ≤ ∑ i ∈ range Q.M, ((dot Q.J) (∑ b ∈ Q.slots R, ⟪Q.φ i, Q.pw b.2 (Q.lo R b.1)⟫ • Q.y R b)) (∑ b ∈ Q.slots R, ⟪Q.φ i, Q.pw b.2 (Q.lo R b.1)⟫ • Q.y R b) / η i / Q.fc R
    refine le_trans ?_ (sum_le_sum_of_subset_of_nonneg (s := (range (Q.deg R)).image (Q.oe R))
      (image_subset_iff.2 fun e a => mem_range.2 (Q.edge R r e (mem_range.1 a)).2.2.1) fun a h _ => div_nonneg (div_nonneg dot_nonneg (η0 a (mem_range.1 h)).le) F.le)
    --> ⊢ … ≤ ∑ i ∈ image (Q.oe R) (range (Q.deg R)), …
    rw [sum_image fun e a e' b => Q.oinj R r e (mem_range.1 a) e' (mem_range.1 b)]
    --> ⊢ … ≤ ∑ x ∈ range (Q.deg R), ((dot Q.J) (∑ b ∈ Q.slots R, ⟪Q.φ (Q.oe R x), Q.pw b.2 (Q.lo R b.1)⟫ • Q.y R b)) (∑ b ∈ Q.slots R, ⟪Q.φ (Q.oe R x), Q.pw b.2 (Q.lo R b.1)⟫ • Q.y R b) / η (Q.oe R x) / Q.fc R
    refine sum_le_sum fun e h => le_of_eq ?_
    --> e : ℕ;  h : e ∈ range (Q.deg R)
    --> ⊢ … = ((dot Q.J) (∑ b ∈ Q.slots R, ⟪Q.φ (Q.oe R e), Q.pw b.2 (Q.lo R b.1)⟫ • Q.y R b)) (∑ b ∈ Q.slots R, ⟪Q.φ (Q.oe R e), Q.pw b.2 (Q.lo R b.1)⟫ • Q.y R b) / η (Q.oe R e) / Q.fc R
    have := Q.ce_pos r (mem_range.1 h)
    --> this : 0 < ↑(Q.ce R e)
    rw [← z, Q.fc_up r (mem_range.1 h)]; simp only [map_smul, LinearMap.smul_apply, smul_eq_mul]; /-> ⊢ ↑(Q.ce R e) * (↑(Q.ce R e) * ((dot Q.J) (Q.z R (Q.oe R e))) (Q.z R (Q.oe R e))) / (↑(Q.ce R e) * Q.fc R) / (↑(Q.ce R e) * η (Q.oe R e)) = ((dot Q.J) (Q.z R (Q.oe R e))) (Q.z R (Q.oe R e)) / η (Q.oe R e) / Q.fc R -/ field_simp
  grw [C] at B
  rw [Q.swap fun S R e => dot Q.J (Q.ct S) ((Q.ce R e : ℝ) • Q.z R (Q.oe R e)) / Q.fc S, Q.swap fun S R e => l S / Q.fc S * (Q.ce R e * η (Q.oe R e)),
    ← sum_congr rfl fun R r => Q.Ψ_row (mem_range.1 r)] at B
  --> B : 2 * x * ∑ R ∈ range Q.nS, ⟪Q.Ψ, Q.row R⟫ ≤ 2 * x * Q.NN * Q.Z * ∑ S ∈ range Q.nS, ∑ j ∈ range (Q.nd S), ((dot Q.J) (Q.ct S)) (↑(Q.ce (Q.dn S j) (Q.de S j)) • Q.z (Q.dn S j) (Q.oe (Q.dn S j) (Q.de S j))) / Q.fc S + Q.NN * x ^ 2 * ∑ S ∈ range Q.nS, ∑ j ∈ range (Q.nd S), l S / Q.fc S * (↑(Q.ce (Q.dn S j) (Q.de S j)) * η (Q.oe (Q.dn S j) (Q.de S j))) + Q.NN * Z * Q.V1 G
  have D : ∑ S ∈ range Q.nS, dot Q.J (Q.ct S) (Q.rs Q.ga S) / Q.fc S + ∑ S ∈ range Q.nS, ∑ j ∈ range (Q.nd S),
      dot Q.J (Q.ct S) ((Q.ce (Q.dn S j) (Q.de S j) : ℝ) • Q.z (Q.dn S j) (Q.oe (Q.dn S j) (Q.de S j))) / Q.fc S = 0 := by
    rw [← hE, ← sum_add_distrib]; refine sum_congr rfl fun S h => ?_
    --> S : ℕ;  h : S ∈ range Q.nS
    --> ⊢ … + … = ((dot Q.J) (Q.ct S)) (Q.rs (fun R e => Q.W R (Q.oe R e)) S) / Q.fc S
    rw [← sum_div, ← add_div, ← map_sum, ← map_add, rs, rs, add_assoc, ← sum_add_distrib]; congr 3
    --> ⊢ ∑ x ∈ range (Q.nd S), (↑(Q.ce (Q.dn S x) (Q.de S x)) • Q.ga (Q.dn S x) (Q.de S x) + ↑(Q.ce (Q.dn S x) (Q.de S x)) • Q.z (Q.dn S x) (Q.oe (Q.dn S x) (Q.de S x))) = ∑ j ∈ range (Q.nd S), ↑(Q.ce (Q.dn S j) (Q.de S j)) • Q.W (Q.dn S j) (Q.oe (Q.dn S j) (Q.de S j))
    refine sum_congr rfl fun j hj => ?_
    --> j : ℕ;  hj : j ∈ range (Q.nd S)
    --> ⊢ ↑(Q.ce (Q.dn S j) (Q.de S j)) • Q.ga (Q.dn S j) (Q.de S j) + ↑(Q.ce (Q.dn S j) (Q.de S j)) • Q.z (Q.dn S j) (Q.oe (Q.dn S j) (Q.de S j)) = …
    obtain ⟨r, he, -⟩ := Q.back S (mem_range.1 h) j (mem_range.1 hj)
    --> r : Q.dn S j < Q.nS;  he : Q.de S j < Q.deg (Q.dn S j)
    generalize Q.dn S j = R at r he; generalize Q.de S j = e at he
    --> R : ℕ;  r : R < Q.nS;  e : ℕ;  he : e < Q.deg R
    --> ⊢ ↑(Q.ce R e) • Q.ga R e + ↑(Q.ce R e) • Q.z R (Q.oe R e) = ↑(Q.ce R e) • Q.W R (Q.oe R e)
    obtain ⟨-, p, q, -⟩ := Q.edge R r e he
    --> p : 2 ≤ Q.oe R e;  q : Q.oe R e < Q.M
    have p0 : Q.oe R e ≠ 0 := by omega
    have : ∑ b ∈ range (Q.deg R + 2), ⟪Q.φ (Q.oe R e), Q.gen 2 (Q.lo R b)⟫ • Q.y R (b, 2) = -Q.ga R e := by
      rw [sum_two, sum_eq_single_of_mem e (mem_range.2 he) fun e' h k => by
        --> e' : ℕ;  h : e' ∈ range (Q.deg R);  k : e' ≠ e
        --> ⊢ ⟪Q.φ (Q.oe R e), Q.gen 2 (Q.lo R (e' + 2))⟫ • Q.y R (e' + 2, 2) = 0
        simp [Sys.gen, lo, Q.φ_inner q (Q.edge R r e' (mem_range.1 h)).2.2.1, mt (Q.oinj R r e he e' (mem_range.1 h)) k.symm]]
      --> ⊢ ⟪Q.φ (Q.oe R e), Q.gen 2 (Q.lo R 0)⟫ • Q.y R (0, 2) + ⟪Q.φ (Q.oe R e), Q.gen 2 (Q.lo R 1)⟫ • Q.y R (1, 2) + ⟪Q.φ (Q.oe R e), Q.gen 2 (Q.lo R (e + 2))⟫ • Q.y R (e + 2, 2) = -Q.ga R e
      simp [-inner_self_eq_norm_sq_to_K, Sys.gen, lo, Q.φ_inner q Q.M0, Q.φ_inner q Q.hM, Q.φ_inner q q, y, p0, show Q.oe R e ≠ 1 by omega]
    rw [← smul_add]; congr 1
    --> ⊢ Q.ga R e + Q.z R (Q.oe R e) = Q.W R (Q.oe R e)
    simp only [z, Sys.pw, inner_sub_right, real_inner_smul_right, Q.φ_inner q Q.M0, if_neg p0, mul_zero, sub_zero]
    --> ⊢ Q.ga R e + ∑ x ∈ Q.slots R, ⟪Q.φ (Q.oe R e), Q.gen x.2 (Q.lo R x.1)⟫ • Q.y R x = Q.W R (Q.oe R e)
    rw [slots, sum_product]; simp only [sum_range_succ _ 2, sum_range_succ _ 1, sum_range_one]; rw [sum_add_distrib, this]; /-> ⊢ Q.ga R e + (∑ x ∈ range (Q.deg R + 2), (⟪Q.φ (Q.oe R e), Q.gen 0 (Q.lo R x)⟫ • Q.y R (x, 0) + ⟪Q.φ (Q.oe R e), Q.gen 1 (Q.lo R x)⟫ • Q.y R (x, 1)) + -Q.ga R e) = Q.W R (Q.oe R e) -/ exact add_add_neg_cancel'_right _ _
  simp only [res, inner_add_right, inner_sum, Lk, hl, V2, V0, mul_add (l _ / _), sum_add_distrib, mul_sum _ _ (l _ / _)]
  --> ⊢ 2 * x * (∑ i ∈ range Q.nS, ⟪Q.Ψ, Q.row i⟫ + ∑ i ∈ range Q.nS, ⟪Q.Ψ, (Q.ket (Q.cfg i)) (Q.rs Q.ga i)⟫) ≤ Q.NN * (x ^ 2 * (∑ x ∈ range Q.nS, l x / Q.fc x * ↑(max (Q.sz x) 1) + ∑ x ∈ range Q.nS, ∑ i ∈ range (Q.nd x), l x / Q.fc x * (↑(Q.ce (Q.dn x i) (Q.de x i)) * η (Q.oe (Q.dn x i) (Q.de x i)))) + Z * (Q.V1 G + ∑ S ∈ range Q.nS, ((dot Q.J) (Q.rs Q.ga S)) (Q.rs Q.ga S) / Q.fc S / ↑(max (Q.sz S) 1)))
  linear_combination A + B + 2 * x * Q.NN * Q.Z * D
lemma dual (hG : Q.Good G) {Z x1 x2 x0 : ℝ} (hZ : Q.Z ≤ Z) (p1 : 0 < x1) (p2 : 0 < x2) (p0 : 0 < x0) {ψ} (h : Test ψ) :
    2 * ⟪L ψ, Q.res⟫ ≤ (x1 + x2) * form av AV ψ + x0 * ⟪L ψ, L ψ⟫ + Q.NN * (Z * (Q.V1 G / x1 + 8 / 3 * Q.V2 / x2 + Q.V0 0 / x0)) := by
  have N := Q.NN_pos; have Z0 := Q.Z_nonneg.trans hZ
  --> N : 0 < Q.NN;  Z0 : 0 ≤ Z
  have A := Q.kr_dual Q.inj Q.ok (s := Q.slots) (w := fun R b => Q.pw b.2 (Q.lo R b.1)) (fun t ht => hG t (·.2.2) (fun b => Q.lo b.1 b.2.1)
    fun b hb => Q.lo_lt (mem_range.1 (mem_sigma.1 (ht hb)).1) (mem_sigma.1 (ht hb)).2) (fun R => if Q.n + 1 ≤ Q.sz R ∧ Q.deg R = 0 then 0 else Q.y R) hZ p1 h
  --> A : 2 * ⟪L ψ, ∑ R ∈ range Q.nS, ∑ b ∈ Q.slots R, ((Q.kr (Q.cfg R)) ((if Q.n + 1 ≤ Q.sz R ∧ Q.deg R = 0 then 0 else Q.y R) b)) (Q.pw b.2 (Q.lo R b.1))⟫ ≤ x1 * form av AV ψ + (Q.NN * Z * ∑ R ∈ range Q.nS, (Q.qf (Q.slots R) (if Q.n + 1 ≤ Q.sz R ∧ Q.deg R = 0 then 0 else Q.y R) fun b c => G ⟨R, b⟩.snd.2 (Q.lo ⟨R, b⟩.fst ⟨R, b⟩.snd.1) ⟨R, c⟩.snd.2 (Q.lo ⟨R, c⟩.fst ⟨R, c⟩.snd.1)) / mf Q.M (Q.cfg R)) / x1
  replace A : 2 * ⟪L ψ, ∑ R ∈ range Q.nS, Q.row R⟫ ≤ x1 * form av AV ψ + Q.NN * Z * Q.V1 G / x1 := by
    refine le_of_eq_of_le ?_ (A.trans_eq ?_)
    --> ⊢ … = 2 * ⟪L ψ, ∑ R ∈ range Q.nS, ∑ b ∈ Q.slots R, ((Q.kr (Q.cfg R)) ((if Q.n + 1 ≤ Q.sz R ∧ Q.deg R = 0 then 0 else Q.y R) b)) (Q.pw b.2 (Q.lo R b.1))⟫
    · congr 2; refine sum_congr rfl fun R r => ?_
      --> R : ℕ;  r : R ∈ range Q.nS  ⊢ Q.row R = …
      split_ifs with k
      --> k : Q.n + 1 ≤ Q.sz R ∧ Q.deg R = 0
      --> ⊢ Q.row R = ∑ x ∈ Q.slots R, ((Q.kr (Q.cfg R)) (0 x)) (Q.pw x.2 (Q.lo R x.1))
      · simp only [row, Q.kr_full (B := Q.cfg R) (by rw [Q.card R (mem_range.1 r)]; /-> ⊢ Q.n < Q.sz R -/ exact k.1)]
      --> k : ¬(Q.n + 1 ≤ Q.sz R ∧ Q.deg R = 0)
      --> ⊢ Q.row R = ∑ x ∈ Q.slots R, ((Q.kr (Q.cfg R)) (Q.y R x)) (Q.pw x.2 (Q.lo R x.1))
      · rw [row]
    --> ⊢ x1 * form av AV ψ + (Q.NN * Z * ∑ R ∈ range Q.nS, (Q.qf (Q.slots R) (if Q.n + 1 ≤ Q.sz R ∧ Q.deg R = 0 then 0 else Q.y R) fun b c => G ⟨R, b⟩.snd.2 (Q.lo ⟨R, b⟩.fst ⟨R, b⟩.snd.1) ⟨R, c⟩.snd.2 (Q.lo ⟨R, c⟩.fst ⟨R, c⟩.snd.1)) / mf Q.M (Q.cfg R)) / x1 = …
    · congr 3; refine sum_congr rfl fun R r => ?_
      --> R : ℕ;  r : R ∈ range Q.nS
      --> ⊢ … = if Q.n + 1 ≤ Q.sz R ∧ Q.deg R = 0 then 0 else (Q.qf (Q.slots R) (Q.y R) fun b c => G b.2 (Q.lo R b.1) c.2 (Q.lo R c.1)) / Q.fc R
      rw [Q.hfc R (mem_range.1 r)]; split_ifs; simp [Sys.qf]; /-> h✝ : ¬(Q.n + 1 ≤ Q.sz R ∧ Q.deg R = 0)  ⊢ (Q.qf (Q.slots R) (Q.y R) …) / Q.fc R = … -/ rfl
  have B := Q.kr_dual Q.inj Q.ok (s := fun R => range (Q.deg R)) (w := fun R e => Q.φ (Q.oe R e)) (G := fun b c => 8 / 3 * ⟪Q.φ (Q.oe b.1 b.2), Q.φ (Q.oe c.1 c.2)⟫)
    (fun t ht => Q.dual_of (fun _ => 0) (fun _ => zero_mem _) (fun b hb => by
      --> t : Finset ((_ : ℕ) × ℕ);  ht : t ⊆ (range Q.nS).sigma fun R => range (Q.deg R);  b : (_ : ℕ) × ℕ
      --> hb : b ∈ t  ⊢ ⟪Q.φ 0, Q.φ (Q.oe b.fst b.snd)⟫ = 0
      obtain ⟨-, p, q, -⟩ := Q.edge _ (mem_range.1 (mem_sigma.1 (ht hb)).1) _ (mem_range.1 (mem_sigma.1 (ht hb)).2)
      --> p : 2 ≤ Q.oe b.fst b.snd;  q : Q.oe b.fst b.snd < Q.M
      rw [Q.φ_inner Q.M0 q, if_neg (by omega)]) (by simp)) (fun R e => (Q.sz (Q.up R e) : ℝ)⁻¹ • Q.rs Q.ga (Q.up R e)) hZ p2 h
  --> B : 2 * ⟪L ψ, ∑ R ∈ range Q.nS, ∑ b ∈ range (Q.deg R), ((Q.kr (Q.cfg R)) ((↑(Q.sz (Q.up R b)))⁻¹ • Q.rs Q.ga (Q.up R b))) (Q.φ (Q.oe R b))⟫ ≤ x2 * form av AV ψ + (Q.NN * Z * ∑ R ∈ range Q.nS, (Q.qf (range (Q.deg R)) (fun e => (↑(Q.sz (Q.up R e)))⁻¹ • Q.rs Q.ga (Q.up R e)) fun b c => 8 / 3 * ⟪Q.φ (Q.oe ⟨R, b⟩.fst ⟨R, b⟩.snd), Q.φ (Q.oe ⟨R, c⟩.fst ⟨R, c⟩.snd)⟫) / mf Q.M (Q.cfg R)) / x2
  have sz0 : Q.sz 0 = 0 := by rw [← Q.card 0 Q.pos, Q.root]; /-> ⊢ Multiset.card 0 = 0 -/ rfl
  have sz {S} (h : S ∈ range Q.nS) (k : S ≠ 0) : Q.sz S ≠ 0 := fun e => k (Q.inj S (mem_range.1 h) 0 Q.pos (by rw [Q.root, ← Multiset.card_eq_zero, Q.card S (mem_range.1 h), e]))
  replace B : 2 * ⟪L ψ, ∑ S ∈ range Q.nS, Q.ket (Q.cfg S) (Q.rs Q.ga S) - Q.ket (Q.cfg 0) (Q.rs Q.ga 0)⟫ ≤ x2 * form av AV ψ + Q.NN * Z * (8 / 3 * Q.V2) / x2 := by
    refine le_trans (le_of_eq ?_) (B.trans ?_)
    --> ⊢ … = 2 * ⟪L ψ, ∑ R ∈ range Q.nS, ∑ b ∈ range (Q.deg R), ((Q.kr (Q.cfg R)) ((↑(Q.sz (Q.up R b)))⁻¹ • Q.rs Q.ga (Q.up R b))) (Q.φ (Q.oe R b))⟫
    · congr 2
      --> ⊢ ∑ S ∈ range Q.nS, (Q.ket (Q.cfg S)) (Q.rs Q.ga S) - (Q.ket (Q.cfg 0)) (Q.rs Q.ga 0) = ∑ R ∈ range Q.nS, ∑ b ∈ range (Q.deg R), ((Q.kr (Q.cfg R)) ((↑(Q.sz (Q.up R b)))⁻¹ • Q.rs Q.ga (Q.up R b))) (Q.φ (Q.oe R b))
      rw [sum_congr rfl fun R r => sum_congr rfl fun e h => Q.kr_edge (mem_range.1 r) (mem_range.1 h) _,
        Q.swap fun S R e => Q.ket (Q.cfg S) ((Q.ce R e : ℝ) • (Q.sz S : ℝ)⁻¹ • Q.rs Q.ga S), ← sum_erase_eq_sub (mem_range.2 Q.pos)]
      --> ⊢ ∑ x ∈ (range Q.nS).erase 0, (Q.ket (Q.cfg x)) (Q.rs Q.ga x) = ∑ S ∈ range Q.nS, ∑ j ∈ range (Q.nd S), (Q.ket (Q.cfg S)) (↑(Q.ce (Q.dn S j) (Q.de S j)) • (↑(Q.sz S))⁻¹ • Q.rs Q.ga S)
      simp only [← map_sum, ← sum_smul, ← Nat.cast_sum]
      --> ⊢ … = ∑ x ∈ range Q.nS, (Q.ket (Q.cfg x)) (↑(∑ x_1 ∈ range (Q.nd x), Q.ce (Q.dn x x_1) (Q.de x x_1)) • (↑(Q.sz x))⁻¹ • Q.rs Q.ga x)
      refine (sum_congr rfl fun S h => ?_).trans (sum_erase _ (by simp [sz0]))
      --> S : ℕ;  h : S ∈ (range Q.nS).erase 0
      --> ⊢ (Q.ket (Q.cfg S)) (Q.rs Q.ga S) = (Q.ket (Q.cfg S)) (↑(∑ x ∈ range (Q.nd S), Q.ce (Q.dn S x) (Q.de S x)) • (↑(Q.sz S))⁻¹ • Q.rs Q.ga S)
      rw [Q.tot S (mem_range.1 (mem_of_mem_erase h)), smul_inv_smul₀ (Nat.cast_ne_zero.2 (sz (mem_of_mem_erase h) (ne_of_mem_erase h)))]
    --> ⊢ x2 * form av AV ψ + (Q.NN * Z * ∑ R ∈ range Q.nS, (Q.qf (range (Q.deg R)) (fun e => (↑(Q.sz (Q.up R e)))⁻¹ • Q.rs Q.ga (Q.up R e)) fun b c => 8 / 3 * ⟪Q.φ (Q.oe ⟨R, b⟩.fst ⟨R, b⟩.snd), Q.φ (Q.oe ⟨R, c⟩.fst ⟨R, c⟩.snd)⟫) / mf Q.M (Q.cfg R)) / x2 ≤ …
    · gcongr
      --> ⊢ … ≤ 8 / 3 * Q.V2
      refine le_trans (le_of_eq ?_) ((Q.swap fun S R e => Q.ce R e * (8 / 3 * Q.V0 S / Q.sz S ^ 2)).trans_le ?_)
      --> ⊢ … = ∑ R ∈ range Q.nS, ∑ e ∈ range (Q.deg R), ↑(Q.ce R e) * (8 / 3 * Q.V0 (Q.up R e) / ↑(Q.sz (Q.up R e)) ^ 2)
      · refine sum_congr rfl fun R r => ?_
        --> R : ℕ;  r : R ∈ range Q.nS
        --> ⊢ (Q.qf (range (Q.deg R)) (fun e => (↑(Q.sz (Q.up R e)))⁻¹ • Q.rs Q.ga (Q.up R e)) fun b c => 8 / 3 * ⟪Q.φ (Q.oe ⟨R, b⟩.fst ⟨R, b⟩.snd), Q.φ (Q.oe ⟨R, c⟩.fst ⟨R, c⟩.snd)⟫) / mf Q.M (Q.cfg R) = ∑ e ∈ range (Q.deg R), ↑(Q.ce R e) * (8 / 3 * Q.V0 (Q.up R e) / ↑(Q.sz (Q.up R e)) ^ 2)
        rw [Sys.qf, sum_div]; refine sum_congr rfl fun e h => ?_
        --> e : ℕ;  h : e ∈ range (Q.deg R)
        --> ⊢ (∑ c ∈ range (Q.deg R), ((dot Q.J) ((↑(Q.sz (Q.up R e)))⁻¹ • Q.rs Q.ga (Q.up R e))) ((↑(Q.sz (Q.up R c)))⁻¹ • Q.rs Q.ga (Q.up R c)) * (8 / 3 * ⟪Q.φ (Q.oe ⟨R, e⟩.fst ⟨R, e⟩.snd), Q.φ (Q.oe ⟨R, c⟩.fst ⟨R, c⟩.snd)⟫)) / mf Q.M (Q.cfg R) = …
        rw [mem_range] at r; have h' := mem_range.1 h; have q := (Q.edge R r e h').2.2.1; have := Q.ce_pos r h'
        --> r : R < Q.nS;  h' : e < Q.deg R;  q : Q.oe R e < Q.M;  this : 0 < ↑(Q.ce R e)
        rw [sum_eq_single_of_mem e h fun e' h k => by simp [Q.φ_inner q (Q.edge R r e' (mem_range.1 h)).2.2.1, mt (Q.oinj R r e h' e' (mem_range.1 h)) k.symm]]
        --> ⊢ … ((↑(Q.sz (Q.up R e)))⁻¹ • Q.rs Q.ga (Q.up R e)) * (8 / 3 * ⟪Q.φ (Q.oe ⟨R, e⟩.fst ⟨R, e⟩.snd), Q.φ (Q.oe ⟨R, e⟩.fst ⟨R, e⟩.snd)⟫) / mf Q.M (Q.cfg R) = …
        simp only [Q.φ_inner q q, if_true, V0, Q.fc_up r h', Q.hfc R r, map_smul, LinearMap.smul_apply, smul_eq_mul]; /-> ⊢ (↑(Q.sz (Q.up R e)))⁻¹ * ((↑(Q.sz (Q.up R e)))⁻¹ * ((dot Q.J) (Q.rs Q.ga (Q.up R e))) (Q.rs Q.ga (Q.up R e))) * (8 / 3 * 1) / Q.fc R = ↑(Q.ce R e) * (8 / 3 * (((dot Q.J) (Q.rs Q.ga (Q.up R e))) (Q.rs Q.ga (Q.up R e)) / (↑(Q.ce R e) * Q.fc R)) / ↑(Q.sz (Q.up R e)) ^ 2) -/ field_simp
      --> ⊢ ∑ S ∈ range Q.nS, ∑ j ∈ range (Q.nd S), ↑(Q.ce (Q.dn S j) (Q.de S j)) * (8 / 3 * Q.V0 S / ↑(Q.sz S) ^ 2) ≤ 8 / 3 * Q.V2
      · rw [V2, mul_sum]; refine sum_le_sum fun S h => ?_
        --> S : ℕ;  h : S ∈ range Q.nS  ⊢ … ≤ 8 / 3 * (Q.V0 S / ↑(max (Q.sz S) 1))
        have : 0 ≤ Q.V0 S := div_nonneg dot_nonneg (Q.fc_pos (mem_range.1 h)).le
        rw [← sum_mul, ← Nat.cast_sum, Q.tot S (mem_range.1 h)]
        --> ⊢ ↑(Q.sz S) * (8 / 3 * Q.V0 S / ↑(Q.sz S) ^ 2) ≤ 8 / 3 * (Q.V0 S / ↑(max (Q.sz S) 1))
        rcases Q.sz S with _ | k; simpa; rw [max_eq_left (by omega)]; apply le_of_eq; /-> k : ℕ  ⊢ ↑(k + 1) * (8 / 3 * Q.V0 S / ↑(k + 1) ^ 2) = 8 / 3 * (Q.V0 S / ↑(k + 1)) -/ field_simp
  have C : ⟪Q.ket (Q.cfg 0) (Q.rs Q.ga 0), Q.ket (Q.cfg 0) (Q.rs Q.ga 0)⟫ ≤ Q.NN * (Z * Q.V0 0) := by
    have := Q.fc_pos Q.pos
    --> this : 0 < Q.fc 0
    rw [Sys.ket, Q.st_inner le_rfl (Q.ok 0 Q.pos), if_pos rfl, Q.hfc 0 Q.pos, V0, ← mul_div_assoc Z, Sys.NN]; gcongr
    --> ⊢ Q.wip Q.J (Sys.wgt (Q.n + 1) (Q.n + 1) (Q.cfg 0).card) (Q.rs Q.ga 0) (Q.rs Q.ga 0) ≤ Z * ((dot Q.J) (Q.rs Q.ga 0)) (Q.rs Q.ga 0)
    refine (hasSum_le (fun z => ?_) (Q.wip_has (Sys.wgt_le le_rfl _) _ _ _) (Q.dot_has _ _ _)).trans (mul_le_mul_of_nonneg_right hZ dot_nonneg)
    --> z : ℕ × ℕ
    --> ⊢ Sys.wgt (Q.n + 1) (Q.n + 1) (Q.cfg 0).card z.1 * (Q.Φ Q.J) (Q.rs Q.ga 0) z.1 z.2 * (Q.Φ Q.J) (Q.rs Q.ga 0) z.1 z.2 / ff z.1 z.2 ≤ (Q.Φ Q.J) (Q.rs Q.ga 0) z.1 z.2 * (Q.Φ Q.J) (Q.rs Q.ga 0) z.1 z.2 / ff z.1 z.2
    rw [mul_assoc]; /-> ⊢ … * ((Q.Φ Q.J) (Q.rs Q.ga 0) z.1 z.2 * (Q.Φ Q.J) (Q.rs Q.ga 0) z.1 z.2) / ff z.1 z.2 ≤ … -/ exact div_le_div_of_nonneg_right (mul_le_of_le_one_left (mul_self_nonneg _) (Sys.wgt_le le_rfl _ _).2) (ff_pos _ _).le
  rw [inner_sub_right] at B; rw [res, inner_add_right]
  --> B : 2 * (⟪L ψ, …⟫ - ⟪L ψ, (Q.ket (Q.cfg 0)) (Q.rs Q.ga 0)⟫) ≤ …
  --> ⊢ 2 * (⟪L ψ, ∑ R ∈ range Q.nS, Q.row R⟫ + ⟪L ψ, ∑ S ∈ range Q.nS, (Q.ket (Q.cfg S)) (Q.rs Q.ga S)⟫) ≤ …
  generalize Q.ket (Q.cfg 0) (Q.rs Q.ga 0) = r at B C
  --> r : ↥(HS (Y (Q.n + 1)));  B : 2 * (… - ⟪L ψ, r⟫) ≤ …;  C : ⟪r, r⟫ ≤ Q.NN * (Z * Q.V0 0)
  have D := real_inner_self_nonneg (x := x0 • L ψ - r)
  --> D : 0 ≤ ⟪x0 • L ψ - r, x0 • L ψ - r⟫
  simp only [real_inner_sub_sub_self, real_inner_smul_left, real_inner_smul_right] at D
  --> D : 0 ≤ x0 * (x0 * ⟪L ψ, L ψ⟫) - 2 * (x0 * ⟪L ψ, r⟫) + ⟪r, r⟫
  replace D : 2 * ⟪L ψ, r⟫ - x0 * ⟪L ψ, L ψ⟫ ≤ Q.NN * (Z * Q.V0 0) / x0 := by rw [le_div_iff₀ p0]; /-> ⊢ (2 * ⟪L ψ, r⟫ - x0 * ⟪L ψ, L ψ⟫) * x0 ≤ Q.NN * (Z * Q.V0 0) -/ linarith
  linear_combination A + B + D
/-- Both bounds.  `err` bounds the error of the energy, `var` the residual, and `m0` the norm. -/
lemma bounds {err var m0 x x0 β p Es lo hi θ : ℝ} (hm : Q.NN * m0 ≤ ⟪Q.Ψ, Q.Ψ⟫) (he : |⟪Q.Ψ, Q.res⟫| ≤ Q.NN * err)
    (hd : ∀ ψ, Test ψ → 2 * ⟪L ψ, Q.res⟫ ≤ x * form av AV ψ + x0 * ⟪L ψ, L ψ⟫ + Q.NN * var)
    (hg : ∃ Ω : HS (Y (Q.n + 1)), ∀ ψ, Test ψ → ⟪Ω, L ψ⟫ = 0 → β * ⟪L ψ, L ψ⟫ ≤ form (HV Q.κ) (HP Q.ω) ψ)
    (hs : ∀ ψ : Y (Q.n + 1) → ℝ, Test ψ → (1 - p) * form av AV ψ + Es * ⟪L ψ, L ψ⟫ ≤ form (HV Q.κ) (HP Q.ω) ψ)
    (θ0 : 0 ≤ θ) (θ1 : θ ≤ 1) (hx : x = θ * (1 - p)) (l : lo ≤ Q.E) (u : Q.E ≤ hi) (h1 : err < (hi - Q.E) * m0)
    (h2 : var + err ≤ (Q.E - lo) * (1 - 1 / 10000) * m0) (h3 : lo + 10000 * (hi - lo) + x0 ≤ θ * Es + (1 - θ) * β) :
    (∀ ψ : Y (Q.n + 1) → ℝ, Test ψ → lo * ⟪L ψ, L ψ⟫ ≤ form (HV Q.κ) (HP Q.ω) ψ) ∧
    ¬∀ ψ : Y (Q.n + 1) → ℝ, Test ψ → hi * ⟪L ψ, L ψ⟫ ≤ form (HV Q.κ) (HP Q.ω) ψ := by
  have N := Q.NN_pos; rw [abs_le] at he
  --> he : -(Q.NN * err) ≤ ⟪Q.Ψ, Q.res⟫ ∧ ⟪Q.Ψ, Q.res⟫ ≤ Q.NN * err;  N : 0 < Q.NN
  have up : ⟪Q.Ψ, Q.res + Q.E • Q.Ψ⟫ < hi * ⟪Q.Ψ, Q.Ψ⟫ := by
    rw [inner_add_right, real_inner_smul_right]; /-> ⊢ ⟪Q.Ψ, Q.res⟫ + Q.E * ⟪Q.Ψ, Q.Ψ⟫ < hi * ⟪Q.Ψ, Q.Ψ⟫ -/ linarith [mul_lt_mul_of_pos_left h1 N, mul_le_mul_of_nonneg_left hm (sub_nonneg.2 u)]
  constructor
  --> ⊢ ∀ (ψ : Y (Q.n + 1) → ℝ), Test ψ → lo * ⟪L ψ, L ψ⟫ ≤ form (HV Q.κ) (HP Q.ω) ψ
  · obtain ⟨Ω, hg⟩ := hg
    --> Ω : ↥(HS (Y (Q.n + 1)))
    --> hg : ∀ (ψ : Y (Q.n + 1) → ℝ), Test ψ → ⟪Ω, L ψ⟫ = 0 → β * ⟪L ψ, L ψ⟫ ≤ form (HV Q.κ) (HP Q.ω) ψ
    refine fun ψ => temple HP_pot Q.Ψ_mem Ω (e := Q.E) (hi := θ * Es + (1 - θ) * β - x0) (W := Q.NN * var) l (by linarith) (fun f h z => ?_)
      (up.trans_le (mul_le_mul_of_nonneg_right (by linarith) real_inner_self_nonneg)) (1 / 10000) (by norm_num) (by linarith) ?_
    --> ψ f : Y (Q.n + 1) → ℝ;  h : Test f;  z : ⟪Ω, L f⟫ = 0
    --> ⊢ 2 * ⟪L f, (Q.Ψ, 0, Q.res + Q.E • Q.Ψ).2.2 - Q.E • (Q.Ψ, 0, Q.res + Q.E • Q.Ψ).1⟫ ≤ form (HV Q.κ) (HP Q.ω) f - (θ * Es + (1 - θ) * β - x0) * ⟪L f, L f⟫ + Q.NN * var
    · simp only [add_sub_cancel_right]; subst hx
      --> hd : ∀ (ψ : Y (Q.n + 1) → ℝ), Test ψ → 2 * ⟪L ψ, Q.res⟫ ≤ θ * (1 - p) * form av AV ψ + x0 * ⟪L ψ, L ψ⟫ + Q.NN * var
      --> ⊢ 2 * ⟪L f, Q.res⟫ ≤ form (HV Q.κ) (HP Q.ω) f - (θ * Es + (1 - θ) * β - x0) * ⟪L f, L f⟫ + Q.NN * var
      linarith [hd f h, mul_le_mul_of_nonneg_left (hs f h) θ0, mul_le_mul_of_nonneg_left (hg f h z) (sub_nonneg.2 θ1)]
    --> ψ : Y (Q.n + 1) → ℝ
    --> ⊢ Q.NN * var ≤ ⟪(Q.Ψ, 0, Q.res + Q.E • Q.Ψ).1, (Q.Ψ, 0, Q.res + Q.E • Q.Ψ).2.2 - Q.E • (Q.Ψ, 0, Q.res + Q.E • Q.Ψ).1⟫ + (Q.E - lo) * (1 - 1 / 10000) * ⟪(Q.Ψ, 0, Q.res + Q.E • Q.Ψ).1, (Q.Ψ, 0, Q.res + Q.E • Q.Ψ).1⟫
    · simp only [add_sub_cancel_right]
      --> ⊢ Q.NN * var ≤ ⟪Q.Ψ, Q.res⟫ + (Q.E - lo) * (1 - 1 / 10000) * ⟪Q.Ψ, Q.Ψ⟫
      linarith [mul_le_mul_of_nonneg_left h2 N.le, mul_le_mul_of_nonneg_left hm (sub_nonneg.2 l)]
  --> ⊢ ¬∀ (ψ : Y (Q.n + 1) → ℝ), Test ψ → hi * ⟪L ψ, L ψ⟫ ≤ form (HV Q.κ) (HP Q.ω) ψ
  · exact fun H => up.not_ge (gr_ind (P := fun q => hi * ⟪q.1, q.1⟫ ≤ ⟪q.1, q.2.2⟫) HP_pot (isClosed_le (by fun_prop) (by fun_prop))
      (fun f h => (H f h).trans_eq (form_eq HP_pot h).symm) _ Q.Ψ_mem)
lemma norm_ge (K) : Q.NN * (Q.box Q.J K (Q.wf 0) (Q.c 0) (Q.c 0) / Q.fc 0) ≤ ⟪Q.Ψ, Q.Ψ⟫ := by
  have N := Q.NN_pos; have := Q.fc_pos Q.pos
  --> N : 0 < Q.NN;  this : 0 < Q.fc 0
  conv_rhs => rhs; rw [Ψ]
  --> ⊢ Q.NN * (Q.box Q.J K (Q.wf 0) (Q.c 0) (Q.c 0) / Q.fc 0) ≤ ⟪Q.Ψ, ∑ S ∈ range Q.nS, (Q.ket (Q.cfg S)) (Q.c S)⟫
  rw [inner_sum]; refine le_trans ?_ (single_le_sum (fun S h => ?_) (mem_range.2 Q.pos))
  --> ⊢ Q.NN * (Q.box Q.J K (Q.wf 0) (Q.c 0) (Q.c 0) / Q.fc 0) ≤ ⟪Q.Ψ, (Q.ket (Q.cfg 0)) (Q.c 0)⟫
  · rw [Q.Ψ_ket Q.pos]; gcongr; /-> ⊢ Q.box Q.J K (Q.wf 0) (Q.c 0) (Q.c 0) ≤ Q.wip Q.J (Q.wf 0) (Q.c 0) (Q.c 0) -/ exact Q.box_le (Sys.wgt_le le_rfl _) _ _ _
  --> S : ℕ;  h : S ∈ range Q.nS  ⊢ 0 ≤ ⟪Q.Ψ, (Q.ket (Q.cfg S)) (Q.c S)⟫
  · rw [Q.Ψ_ket (mem_range.1 h)]
    --> ⊢ 0 ≤ Q.NN * (Q.wip Q.J (Q.wf S) (Q.c S) (Q.c S) / Q.fc S)
    exact mul_nonneg N.le (div_nonneg (Q.box_le (w := Q.wf S) (Sys.wgt_le le_rfl _) Q.J 0 (Q.c S)) (Q.fc_pos (mem_range.1 h)).le)
end Cert
end Cav
end

/-! # The orbitals and the quasi-particles of numerics.py -/
noncomputable section
namespace Cav
open Finset Numerics
open scoped RealInnerProductSpace
def kind (t : ℕ) : Tri Space →ₗ[ℝ] HS Space where
  toFun q := if t = 0 then q.2.2 else if t = 1 then q.2.1 else -q.1
  map_add' _ _ := by split_ifs <;> simp [add_comm]
  map_smul' _ _ := by split_ifs <;> simp
def comb (C : ℕ → ℝ) : Tri Space := ∑ p ∈ range P, C p • prim (pa p) (pz p)
lemma PG_eq (h : Facts) (t s) {p q} (hp : p < P) (hq : q < P) : PG t p s q = ⟪kind t (prim (pa p) (pz p)), kind s (prim (pa q) (pz q))⟫ := by
  have z := h.2.2.1.2.2.2.2
  --> z : ∀ p < P, 0 < pz p
  have k (t p) : kind t (prim (pa p) (pz p)) = ∑ r ∈ range 3, mc t p r • Mon (ma t p r) (r % 2) (pz p) := by
    rcases t with _ | _ | t <;> simp [kind, prim, sum_range_succ, mc, ma]
  rw [k, k, sum_inner, PG]; refine sum_congr rfl fun r _ => ?_
  --> r : ℕ;  x✝ : r ∈ range 3
  --> ⊢ mc t p r * ∑ x ∈ range 3, mc s q x * Numerics.mint (ma t p r + ma s q x) (r % 2 + x % 2) (pz p + pz q) = ⟪mc t p r • Mon (ma t p r) (r % 2) (pz p), ∑ r ∈ range 3, mc s q r • Mon (ma s q r) (r % 2) (pz q)⟫
  rw [real_inner_smul_left, inner_sum]; congr 1; refine sum_congr rfl fun x _ => ?_
  --> x : ℕ;  x✝ : x ∈ range 3
  --> ⊢ … = ⟪Mon (ma t p r) (r % 2) (pz p), mc s q x • Mon (ma s q x) (x % 2) (pz q)⟫
  rw [real_inner_smul_right, Mon_inner (by omega) (by omega) (z p hp) (z q hq)]; /-> ⊢ … = mc s q x * mint (ma t p r + ma s q x) (r % 2 + x % 2) (pz p + pz q) -/ rfl
lemma comb_inner (h : Facts) (t s C C') : ∑ p ∈ range P, C p * ∑ q ∈ range P, C' q * PG t p s q = ⟪kind t (comb C), kind s (comb C')⟫ := by
  simp only [comb, map_sum, map_smul]; rw [sum_inner]; refine sum_congr rfl fun p hp => ?_
  --> p : ℕ;  hp : p ∈ range P
  --> ⊢ … = ⟪C p • (kind t) (prim (pa p) (pz p)), ∑ x ∈ range P, C' x • (kind s) (prim (pa x) (pz x))⟫
  rw [real_inner_smul_left, inner_sum]; congr 1; refine sum_congr rfl fun q hq => ?_
  --> q : ℕ;  hq : q ∈ range P
  --> ⊢ C' q * PG t p s q = ⟪(kind t) (prim (pa p) (pz p)), C' q • (kind s) (prim (pa q) (pz q))⟫
  rw [real_inner_smul_right, PG_eq h t s (mem_range.1 hp) (mem_range.1 hq)]
def orb (a : ℕ) : Tri Space := ∑ x ∈ range (a + 1), Li a x • comb (C0 x)
lemma orb_eq (a) : orb a = (Lc a a)⁻¹ • (comb (C0 a) - ∑ x ∈ range a, Lc a x • orb x) := by
  have e (x) (k : x ∈ range a) : orb x = ∑ y ∈ range (a + 1), Li x y • comb (C0 y) :=
    sum_subset (range_mono (by simp at k; omega)) fun y _ l => by rw [Li, if_neg (by simp at l; omega), zero_smul]
  have d : comb (C0 a) = ∑ y ∈ range (a + 1), (if a = y then 1 else 0 : ℝ) • comb (C0 y) := by simp
  rw [sum_congr rfl fun x k => by rw [e x k, smul_sum], sum_comm, d, ← sum_sub_distrib, smul_sum, orb]
  --> ⊢ ∑ x ∈ range (a + 1), Li a x • comb (C0 x) = ∑ x ∈ range (a + 1), (Lc a a)⁻¹ • ((if a = x then 1 else 0) • comb (C0 x) - ∑ x_1 ∈ range a, Lc a x_1 • Li x_1 x • comb (C0 x))
  refine sum_congr rfl fun y k => ?_
  --> y : ℕ;  k : y ∈ range (a + 1)
  --> ⊢ Li a y • comb (C0 y) = (Lc a a)⁻¹ • ((if a = y then 1 else 0) • comb (C0 y) - ∑ x ∈ range a, Lc a x • Li x y • comb (C0 y))
  simp only [smul_smul]; rw [← sum_smul, ← sub_smul, smul_smul, Li, if_pos (by simp at k; omega), div_eq_inv_mul]; push_cast; /-> ⊢ ((Lc a a)⁻¹ * ((if a = y then 1 else 0) - ∑ x ∈ range a, Lc a x * Li x y)) • comb (C0 y) = ((Lc a a)⁻¹ * ((if a = y then 1 else 0) - ∑ i ∈ range a, Lc a i * Li i y)) • comb (C0 y) -/ rfl
lemma orb_orth (h : Facts) : Orth M fun a => (orb a).1 := by
  have pos := h.2.2.2.1.1
  --> pos : ∀ a < M, 0 < Lc a a
  have S (a b) : S0 a b = ⟪(comb (C0 a)).1, (comb (C0 b)).1⟫ := by simpa [kind, S0, RG, T0] using comb_inner h 2 2 (C0 a) (C0 b)
  have R (a) : (orb a).1 = (Lc a a)⁻¹ • ((comb (C0 a)).1 - ∑ x ∈ range a, Lc a x • (orb x).1) := by
    rw [orb_eq a]; /-> ⊢ ((Lc a a)⁻¹ • (comb (C0 a) - ∑ x ∈ range a, Lc a x • orb x)).1 = … -/ simp only [Prod.fst_sum, Prod.smul_fst, Prod.fst_sub]
  obtain ⟨φ, e1⟩ : ∃ φ : ℕ → HS Space, ∀ a, (orb a).1 = φ a := ⟨_, fun _ => rfl⟩
  obtain ⟨u, e2⟩ : ∃ φ : ℕ → HS Space, ∀ a, (comb (C0 a)).1 = φ a := ⟨_, fun _ => rfl⟩
  simp only [e1, e2] at S R ⊢
  --> S : ∀ (a b : ℕ), S0 a b = ⟪u a, u b⟫
  --> R : ∀ (a : ℕ), φ a = (Lc a a)⁻¹ • (u a - ∑ x ∈ range a, Lc a x • φ x)  ⊢ Orth M fun a => φ a
  replace R (v a) : ⟪v, φ a⟫ = (⟪v, u a⟫ - ∑ x ∈ range a, Lc a x * ⟪v, φ x⟫) / Lc a a := by
    rw [R a]; /-> ⊢ ⟪v, (Lc a a)⁻¹ • (u a - ∑ x ∈ range a, Lc a x • φ x)⟫ = (⟪v, u a⟫ - ∑ x ∈ range a, Lc a x * ⟪v, φ x⟫) / Lc a a -/ simp only [real_inner_smul_right, inner_sub_right, inner_sum, div_eq_inv_mul]
  have U (a b) : b < a → ⟪u a, φ b⟫ = Lc a b := by
    induction b using Nat.strong_induction_on with | _ b ih =>
    --> ih : ∀ m < b, m < a → ⟪u a, φ m⟫ = Lc a m
    intro l; /-> l : b < a -/ rw [R, Lc.eq_1 a b, if_pos l, S, sum_congr rfl fun x hx => by rw [ih x (mem_range.1 hx) ((mem_range.1 hx).trans l)]]
  have key (a) : a < M → (∀ b < a, ⟪φ b, φ a⟫ = 0) ∧ ⟪φ a, φ a⟫ = 1 := by
    induction a using Nat.strong_induction_on with | _ a ih =>
    --> ih : ∀ m < a, m < M → (∀ b < m, ⟪φ b, φ m⟫ = 0) ∧ ⟪φ m, φ m⟫ = 1
    intro l
    --> l : a < M
    have z (b) (k : b < a) : ⟪φ b, φ a⟫ = 0 := by
      rw [R, real_inner_comm, U a b k, sum_eq_single_of_mem b (mem_range.2 k) fun x hx ne => ?_, (ih b k (by omega)).2]; /-> ⊢ (Lc a b - Lc a b * 1) / Lc a a = 0 -/ simp
      --> x : ℕ;  hx : x ∈ range a;  ne : x ≠ b  ⊢ Lc a x * ⟪φ b, φ x⟫ = 0
      rw [mem_range] at hx
      --> hx : x < a
      rcases lt_or_gt_of_ne ne with c | c
      --> c : x < b
      · rw [real_inner_comm, (ih b k (by omega)).1 x c, mul_zero]
      --> c : b < x
      · rw [(ih x hx (by omega)).1 b c, mul_zero]
    refine ⟨z, ?_⟩
    --> ⊢ ⟪φ a, φ a⟫ = 1
    have p := pos a l
    --> p : 0 < Lc a a
    have e := Lc.eq_1 a a
    --> e : Lc a a = if a < a then (S0 a a - ∑ x ∈ range a, Lc a x * Lc a x) / Lc a a else if a = a then √(S0 a a - ∑ x ∈ range a, Lc a x * Lc a x) else 0
    rw [if_neg (lt_irrefl a), if_pos rfl] at e
    --> e : Lc a a = √(S0 a a - ∑ x ∈ range a, Lc a x * Lc a x)
    have s := Real.mul_self_sqrt (Real.sqrt_pos.1 (e ▸ p)).le
    --> s : √(S0 a a - ∑ x ∈ range a, Lc a x * Lc a x) * √(S0 a a - ∑ x ∈ range a, Lc a x * Lc a x) = S0 a a - ∑ x ∈ range a, Lc a x * Lc a x
    rw [R, sum_eq_zero fun x hx => by rw [real_inner_comm, z x (mem_range.1 hx), mul_zero], real_inner_comm, R,
      sum_congr rfl fun x hx => by rw [U a x (mem_range.1 hx)], ← S, ← s, ← e]; /-> ⊢ (Lc a a * Lc a a / Lc a a - 0) / Lc a a = 1 -/ simp [p.ne']
  intro a ha b hb
  --> a : ℕ;  ha : a < M;  b : ℕ;  hb : b < M
  --> ⊢ ⟪(fun a => φ a) a, (fun a => φ a) b⟫ = if a = b then 1 else 0
  rcases lt_trichotomy a b with c | rfl | c
  --> c : a < b
  · rw [(key b hb).1 a c, if_neg c.ne]
  --> hb : a < M  ⊢ ⟪(fun a => φ a) a, (fun a => φ a) a⟫ = if a = a then 1 else 0
  · rw [(key a ha).2, if_pos rfl]
  --> c : b < a
  · rw [real_inner_comm, (key a ha).1 b c, if_neg c.ne']
def theBog (h : Facts) : Bog := by
  have k := h.2.2.2.2.2.1
  --> k : bdet ≠ 0 ∧ udet ≠ 0 ∧ 0 < bog 4 ∧ bog 4 < 1 ∧ |taa| + |tab| ≤ bog 4 ^ 2 ∧ |tbb| + |tab| ≤ bog 4 ^ 2
  have d : bdet⁻¹ * (bog 0 * bog 3 - bog 1 * bog 2) = 1 := inv_mul_cancel₀ k.1
  have u := k.2.1
  --> u : udet ≠ 0
  have c : ua1 * va2 - va1 * ua2 + ub1 * vb2 - vb1 * ub2 = 0 := by simp only [ua1, ua2, ub1, ub2, va1, va2, vb1, vb2]; /-> ⊢ (bog 0 + bog 3 / bdet) / 2 * ((bog 1 + bog 2 / bdet) / 2) - (bog 0 - bog 3 / bdet) / 2 * ((bog 1 - bog 2 / bdet) / 2) + (bog 2 - bog 1 / bdet) / 2 * ((bog 3 - bog 0 / bdet) / 2) - (bog 2 + bog 1 / bdet) / 2 * ((bog 3 + bog 0 / bdet) / 2) = 0 -/ ring
  refine ⟨ua1, va1, ua2, va2, ub1, vb1, ub2, vb2, taa, tab, tbb, bog 4, ?a, ?b, ?c, c, ?d, ?e, ?f, ?g, ?h, ?i, ?j, ?k, k.2.2.1, k.2.2.2.1, k.2.2.2.2.1, k.2.2.2.2.2⟩
  case h | i => rw [taa, tab]; field_simp; rw [udet]; ring
  case j => rw [tbb, tab]; field_simp; rw [udet]; /-> ⊢ vb1 * (ua1 * ub2 - ua2 * ub1) = ua1 * (va2 * ua1 - va1 * ua2) + (ua1 * vb2 - vb1 * ua2) * ub1 -/ linear_combination -ua1 * c
  case k => rw [tbb, tab]; field_simp; rw [udet]; /-> ⊢ vb2 * (ua1 * ub2 - ua2 * ub1) = ua2 * (va2 * ua1 - va1 * ua2) + (vb2 * ua1 - ua2 * vb1) * ub2 -/ linear_combination -ua2 * c
  --> ⊢ ua1 * ua1 - va1 * va1 + ub1 * ub1 - vb1 * vb1 = 1
  all_goals simp only [ua1, ua2, ub1, ub2, va1, va2, vb1, vb2, div_eq_mul_inv _ bdet]; linarith
lemma N_eq : N - 1 + 1 = N := by norm_num [N]
def theSys (h : Facts) : Sys where
  toBog := theBog h
  n := N - 1
  M := M
  J := D0 + 4
  κ := kap
  ω := om
  s := ss
  m := mm
  ρ := rN
  o := orb
  hs := by have := h.1.1; unfold ss mm; /-> this : 0 < om  ⊢ 0 < √(2 * om / √(1 + ↑N * kap ^ 2)) -/ positivity
  hm := by rw [N_eq, mm, Real.sq_sqrt (by positivity)]
  hω := by
    --> ⊢ om = mm * ss ^ 2 / 2
    have := h.1.1; have : 0 < mm := by unfold mm; /-> this : 0 < om  ⊢ 0 < √(1 + ↑N * kap ^ 2) -/ positivity
    rw [ss, Real.sq_sqrt (by positivity)]; /-> ⊢ om = mm * (2 * om / mm) / 2 -/ field_simp
  hρ := by rw [← Nat.cast_add_one, N_eq, rN, Real.sq_sqrt (by positivity)]
  ρ0 := by rw [rN, ← N_eq]; /-> ⊢ 0 < √↑(N - 1 + 1) -/ positivity
  hM := h.2.2.1.1
  mem a := sum_mem fun _ _ => Submodule.smul_mem _ _ <| sum_mem fun p hp => Submodule.smul_mem _ _ (prim_mem _ (h.2.2.1.2.2.2.2 p (mem_range.1 hp)))
  orth := orb_orth h
  zero := by
    --> ⊢ (orb 0).2.2 = 0
    obtain ⟨-, -, a, z, -⟩ := h.2.2.1
    --> a : pa 0 = 0;  z : pz 0 = 1
    suffices (comb (C0 0)).2.2 = 0 by simp [orb, this]
    simp only [comb, Prod.snd_sum]; refine sum_eq_zero fun p hp => ?_
    --> p : ℕ;  hp : p ∈ range P  ⊢ (C0 0 p • prim (pa p) (pz p)).2.2 = 0
    rcases h.2.2.2.1.2 p (mem_range.1 hp) with k | k
    --> k : p = 0
    · simp [k, a, z, prim]
    --> k : C0 0 p = 0
    · simp [k]
variable (h : Facts)
lemma OG_eq (t a s b) : OG t a s b = ⟪(theSys h).gen t a, (theSys h).gen s b⟫ := by
  show _ = ⟪kind t (orb a), kind s (orb b)⟫
  --> ⊢ OG t a s b = ⟪(kind t) (orb a), (kind s) (orb b)⟫
  simp only [orb, map_sum, map_smul]; rw [sum_inner]; simp only [real_inner_smul_left]
  --> ⊢ OG t a s b = ∑ x ∈ range (a + 1), Li a x * ⟪(kind t) (comb (C0 x)), ∑ x ∈ range (b + 1), Li b x • (kind s) (comb (C0 x))⟫
  simp only [inner_sum, real_inner_smul_right, ← comb_inner h, OG, T1, RG, T0]
lemma Hm_eq (a b t) : Hm a b t = ⟪(theSys h).φ a, (theSys h).gen t b⟫ := by rw [Hm, OG_eq h, Sys.gen]; /-> ⊢ -⟪if 2 = 0 then ((theSys h).o a).2.2 else if 2 = 1 then ((theSys h).o a).2.1 else -(theSys h).φ a, (theSys h).gen t b⟫ = … -/ simp
def mask (t a : ℕ) : ℝ := if a = 0 ∧ t ≠ 1 then 0 else 1
lemma GG_dual {ι} (s : Finset ι) (t a : ι → ℕ) :
    Dual s (fun b => (theSys h).pw (t b) (a b)) fun b c => mask (t b) (a b) * mask (t c) (a c) * GG (t b) (a b) (t c) (a c) := by
  have O := OG_eq h; have H := Hm_eq h; have m : (theSys h).M = M := rfl
  --> O : ∀ (t a s b : ℕ), OG t a s b = ⟪(theSys h).gen t a, (theSys h).gen s b⟫
  --> H : ∀ (a b t : ℕ), Hm a b t = ⟪(theSys h).φ a, (theSys h).gen t b⟫
  generalize theSys h = Q at O H m ⊢
  --> Q : Sys;  O : ∀ (t a s b : ℕ), OG t a s b = ⟪Q.gen t a, Q.gen s b⟫
  --> H : ∀ (a b t : ℕ), Hm a b t = ⟪Q.φ a, Q.gen t b⟫;  m : Q.M = M
  --> ⊢ Dual s (fun b => Q.pw (t b) (a b)) fun b c => mask (t b) (a b) * mask (t c) (a c) * GG (t b) (a b) (t c) (a c)
  have n := Q.φ_inner Q.M0 Q.M0; rw [if_pos rfl] at n
  --> n : ⟪Q.φ 0, Q.φ 0⟫ = 1
  have U (t a) {x} (hx : x ∈ range M) : Ur t a x = 8 / 3 * ⟪(Q.o x).2.2, Q.pw t a⟫ - ⟪(Q.o x).1, Q.pw t a⟫ := by
    simp only [Ur, O, H, Sys.pw, inner_sub_right, real_inner_smul_right, real_inner_comm (Q.φ 0) (Q.o x).2.2, Q.h_perp (Q.mem x), ← Sys.φ.eq_1,
      Q.φ_inner (m ▸ mem_range.1 hx) Q.M0, show Q.gen 0 x = (Q.o x).2.2 from rfl]; /-> ⊢ (8 / 3 * ⟪(Q.o x).2.2, Q.gen t a⟫ - ⟪Q.φ x, Q.gen t a⟫ + if x = 0 then ⟪Q.φ 0, Q.gen t a⟫ else 0) = 8 / 3 * (⟪(Q.o x).2.2, Q.gen t a⟫ - ⟪Q.φ 0, Q.gen t a⟫ * 0) - (⟪Q.φ x, Q.gen t a⟫ - ⟪Q.φ 0, Q.gen t a⟫ * if x = 0 then 1 else 0) -/ split_ifs <;> ring
  have K (x y) : Kh x y = 8 / 3 * ⟪(Q.o x).2.2, (Q.o y).2.2⟫ - ⟪(Q.o x).1, (Q.o y).2.2⟫ := by rw [Kh, O, H]; /-> ⊢ 8 / 3 * ⟪Q.gen 0 x, Q.gen 0 y⟫ - ⟪Q.φ x, Q.gen 0 y⟫ = … -/ rfl
  have d : Dual s (fun b => Q.pw (t b) (a b)) fun b c => GG (t b) (a b) (t c) (a c) := by
    refine Q.dual_of (fun b => ∑ x ∈ range M, Av (t b) (a b) x • Q.o x) (fun b => sum_mem fun x _ => Submodule.smul_mem _ _ (Q.mem x)) (fun _ _ => Q.pw_perp _ _) fun b _ c _ => ?_
    --> b : ι;  x✝¹ : b ∈ s;  c : ι;  x✝ : c ∈ s
    --> ⊢ GG (t b) (a b) (t c) (a c) = 2 * ⟪(∑ x ∈ range M, Av (t b) (a b) x • Q.o x).1, Q.pw (t c) (a c)⟫ - ⟪(∑ x ∈ range M, Av (t b) (a b) x • Q.o x).1, (∑ x ∈ range M, Av (t c) (a c) x • Q.o x).2.2⟫ + 8 / 3 * (⟪Q.pw (t b) (a b), Q.pw (t c) (a c)⟫ - 2 * ⟪(∑ x ∈ range M, Av (t b) (a b) x • Q.o x).2.2, Q.pw (t c) (a c)⟫ + ⟪(∑ x ∈ range M, Av (t b) (a b) x • Q.o x).2.2, (∑ x ∈ range M, Av (t c) (a c) x • Q.o x).2.2⟫)
    have e : OG (t b) (a b) (t c) (a c) - Hm 0 (a b) (t b) * Hm 0 (a c) (t c) = ⟪Q.pw (t b) (a b), Q.pw (t c) (a c)⟫ := by
      simp only [O, H, Sys.pw, inner_sub_left, inner_sub_right, real_inner_smul_left, real_inner_smul_right, n, real_inner_comm (Q.φ 0) (Q.gen _ _)]; /-> ⊢ ⟪Q.gen (t b) (a b), Q.gen (t c) (a c)⟫ - ⟪Q.φ 0, Q.gen (t b) (a b)⟫ * ⟪Q.φ 0, Q.gen (t c) (a c)⟫ = ⟪Q.gen (t b) (a b), Q.gen (t c) (a c)⟫ - ⟪Q.φ 0, Q.gen (t b) (a b)⟫ * ⟪Q.φ 0, Q.gen (t c) (a c)⟫ - (⟪Q.φ 0, Q.gen (t c) (a c)⟫ * ⟪Q.φ 0, Q.gen (t b) (a b)⟫ - ⟪Q.φ 0, Q.gen (t c) (a c)⟫ * (⟪Q.φ 0, Q.gen (t b) (a b)⟫ * 1)) -/ ring
    generalize hv : ∑ x ∈ range M, Av (t c) (a c) x • Q.o x = v
    --> v : Tri Space;  hv : ∑ x ∈ range M, Av (t c) (a c) x • Q.o x = v
    --> ⊢ GG (t b) (a b) (t c) (a c) = … - ⟪…, v.2.2⟫ + 8 / 3 * (… + ⟪…, v.2.2⟫)
    have k (x) : ∑ y ∈ range M, Av (t c) (a c) y * Kh x y = 8 / 3 * ⟪(Q.o x).2.2, v.2.2⟫ - ⟪(Q.o x).1, v.2.2⟫ := by
      simp only [← hv, K, Prod.snd_sum, Prod.smul_snd, inner_sum, real_inner_smul_right, mul_sum, ← sum_sub_distrib]; /-> ⊢ ∑ x_1 ∈ range M, Av (t c) (a c) x_1 * (8 / 3 * ⟪(Q.o x).2.2, (Q.o x_1).2.2⟫ - ⟪(Q.o x).1, (Q.o x_1).2.2⟫) = ∑ x_1 ∈ range M, (8 / 3 * (Av (t c) (a c) x_1 * ⟪(Q.o x).2.2, (Q.o x_1).2.2⟫) - Av (t c) (a c) x_1 * ⟪(Q.o x).1, (Q.o x_1).2.2⟫) -/ exact sum_congr rfl fun _ _ => by ring
    have : ∑ x ∈ range M, Av (t b) (a b) x * Uv (t c) (a c) x = ∑ x ∈ range M, (8 / 3 * (Av (t b) (a b) x * ⟪(Q.o x).2.2, v.2.2⟫) - Av (t b) (a b) x * ⟪(Q.o x).1, v.2.2⟫
        - 16 / 3 * (Av (t b) (a b) x * ⟪(Q.o x).2.2, Q.pw (t c) (a c)⟫) + 2 * (Av (t b) (a b) x * ⟪(Q.o x).1, Q.pw (t c) (a c)⟫)) :=
      sum_congr rfl fun x hx => by rw [Uv, k, U _ _ hx]; /-> x : ℕ;  hx : x ∈ range M  ⊢ Av (t b) (a b) x * (8 / 3 * ⟪(Q.o x).2.2, v.2.2⟫ - ⟪(Q.o x).1, v.2.2⟫ - 2 * (8 / 3 * ⟪(Q.o x).2.2, Q.pw (t c) (a c)⟫ - ⟪(Q.o x).1, Q.pw (t c) (a c)⟫)) = 8 / 3 * (Av (t b) (a b) x * ⟪(Q.o x).2.2, v.2.2⟫) - Av (t b) (a b) x * ⟪(Q.o x).1, v.2.2⟫ - 16 / 3 * (Av (t b) (a b) x * ⟪(Q.o x).2.2, Q.pw (t c) (a c)⟫) + 2 * (Av (t b) (a b) x * ⟪(Q.o x).1, Q.pw (t c) (a c)⟫) -/ ring
    rw [GG, e, this]
    simp only [Prod.snd_sum, Prod.fst_sum, Prod.smul_snd, Prod.smul_fst, sum_inner, real_inner_smul_left, sum_add_distrib, sum_sub_distrib, ← mul_sum]; ring
  have z (t a u) : mask t a * ⟪u, Q.pw t a⟫ = ⟪u, Q.pw t a⟫ := by
    unfold mask; split_ifs with k
    --> k : a = 0 ∧ t ≠ 1  ⊢ 0 * ⟪u, Q.pw t a⟫ = ⟪u, Q.pw t a⟫
    · simp only [k.1, Sys.pw, Sys.gen, if_neg k.2, Q.zero]; split_ifs; simp; rw [inner_neg_right, n]; /-> h✝ : ¬t = 0  ⊢ 0 * ⟪u, -Q.φ 0 - -1 • Q.φ 0⟫ = ⟪u, -Q.φ 0 - -1 • Q.φ 0⟫ -/ simp
    --> k : ¬(a = 0 ∧ t ≠ 1)  ⊢ 1 * ⟪u, Q.pw t a⟫ = ⟪u, Q.pw t a⟫
    · exact one_mul _
  intro q hq y
  --> q : ↥(HS Space) × ↥(HS Space) × ↥(HS Space);  hq : q ∈ gr ax hyV (ax 2);  y : ι → ℝ
  --> ⊢ 2 * ∑ b ∈ s, y b * ⟪q.1, (fun b => Q.pw (t b) (a b)) b⟫ ≤ ⟪q.1, q.2.2⟫ + ∑ b ∈ s, ∑ c ∈ s, y b * y c * (fun b c => …) b c
  have := d q hq fun b => y b * mask (t b) (a b)
  --> this : 2 * ∑ b ∈ s, y b * mask (t b) (a b) * ⟪q.1, (fun b => Q.pw (t b) (a b)) b⟫ ≤ ⟪q.1, q.2.2⟫ + ∑ b ∈ s, ∑ c ∈ s, y b * mask (t b) (a b) * (y c * mask (t c) (a c)) * (fun b c => GG (t b) (a b) (t c) (a c)) b c
  simp only [mul_assoc _ _ ⟪_, _⟫, z] at this
  --> this : 2 * ∑ x ∈ s, y x * ⟪q.1, Q.pw (t x) (a x)⟫ ≤ ⟪q.1, q.2.2⟫ + ∑ x ∈ s, ∑ x_1 ∈ s, y x * mask (t x) (a x) * (y x_1 * mask (t x_1) (a x_1)) * GG (t x) (a x) (t x_1) (a x_1)
  refine this.trans_eq ?_; congr 1; /-> ⊢ ∑ x ∈ s, ∑ x_1 ∈ s, y x * mask (t x) (a x) * (y x_1 * mask (t x_1) (a x_1)) * GG (t x) (a x) (t x_1) (a x_1) = … -/ exact sum_congr rfl fun _ _ => sum_congr rfl fun _ _ => by ring

lemma iff_eq (n m) : Numerics.iff n m = (ff n m)⁻¹ := one_div _
lemma gT_eq (n m) : gT n m = (theBog h).G n m := by
  show _ = gau taa tab tbb n m
  --> ⊢ gT n m = gau taa tab tbb n m
  fun_induction gau taa tab tbb n m <;> rw [gT] <;> simp [*]
lemma Zup_ge : (theBog h).Z ≤ Zup := ((theBog h).Z_le KZ).trans_eq (by simp only [Zup, gT_eq h, iff_eq]; /-> ⊢ ∑ n ∈ range KZ, ∑ m ∈ range (KZ - n), (theBog h).G n m * (theBog h).G n m / ff n m + (theBog h).σ ^ KZ / (1 - (theBog h).σ) ^ 2 = ∑ x ∈ range KZ, ∑ x_1 ∈ range (KZ - x), (theBog h).G x x_1 * (theBog h).G x x_1 * (ff x x_1)⁻¹ + bog 4 ^ KZ / (1 - bog 4) ^ 2 -/ rfl)
lemma eT_eq (i j) : ∀ n m, i + j < D0 → i + j + n + m < KB + D0 → eT i j n m = (theBog h).e i j n m := by
  fun_induction Bog.e (theBog h) i j with (intro n m a b; rw [eT, if_pos ⟨a, b⟩])
  --> n m : ℕ;  a : 0 + 0 < D0;  b : 0 + 0 + n + m < KB + D0
  --> ⊢ (if 0 = 0 then if 0 = 0 then gT n m else -va2 * eT 0 (0 - 1) (n + 1) m + ua2 * ↑n * eT 0 (0 - 1) (n - 1) m + -vb2 * eT 0 (0 - 1) n (m + 1) + ub2 * ↑m * eT 0 (0 - 1) n (m - 1) else -va1 * eT (0 - 1) 0 (n + 1) m + ua1 * ↑n * eT (0 - 1) 0 (n - 1) m + -vb1 * eT (0 - 1) 0 n (m + 1) + ub1 * ↑m * eT (0 - 1) 0 n (m - 1)) = (theBog h).G n m
  | case1 => simp [gT_eq h]
  --> ih : ∀ (n m : ℕ), 0 + j < D0 → 0 + j + n + m < KB + D0 → eT 0 j n m = (theBog h).e 0 j n m;  n m : ℕ
  --> a : 0 + j.succ < D0;  b : 0 + j.succ + n + m < KB + D0  ⊢ (long)
  | case2 j ih => rw [if_pos rfl, if_neg (by omega), Nat.succ_sub_one, ih, ih, ih, ih] <;> first | omega | rfl
  --> ih : ∀ (n m : ℕ), i + j < D0 → i + j + n + m < KB + D0 → eT i j n m = (theBog h).e i j n m;  n m : ℕ
  --> a : i.succ + j < D0;  b : i.succ + j + n + m < KB + D0  ⊢ (long)
  | case3 i j ih => rw [if_neg (by omega), Nat.succ_sub_one, ih, ih, ih, ih] <;> first | omega | rfl
lemma dot_tri {f : V} {d J} (s : f ∈ Supp d) (l : d ≤ J) (g) : dot J f g = ∑ i ∈ range d, ∑ j ∈ range (d - i), f i j * g i j * Numerics.iff i j := by
  simp only [dot_apply, iff_eq, ← div_eq_mul_inv]; symm
  --> ⊢ ∑ x ∈ range d, ∑ x_1 ∈ range (d - x), f x x_1 * g x x_1 / ff x x_1 = ∑ i ∈ range J, ∑ j ∈ range J, f i j * g i j / ff i j
  rw [← sum_subset (range_mono l) fun i _ k => sum_eq_zero fun j _ => by rw [s i j (by simp at k; omega)]; /-> i : ℕ;  x✝¹ : i ∈ range J;  k : i ∉ range d;  j : ℕ;  x✝ : j ∈ range J  ⊢ 0 * g i j / ff i j = 0 -/ simp]
  --> ⊢ … = ∑ x ∈ range d, ∑ x_1 ∈ range J, f x x_1 * g x x_1 / ff x x_1
  exact sum_congr rfl fun i _ => sum_subset (range_mono (by omega)) fun j _ k => by rw [s i j (by simp at k; omega)]; /-> i : ℕ;  x✝¹ : i ∈ range d;  j : ℕ;  x✝ : j ∈ range J;  k : j ∉ range (d - i)  ⊢ 0 * g i j / ff i j = 0 -/ simp
lemma box_eq {f g : V} {d} (s : f ∈ Supp d) (t : g ∈ Supp d) (l : d ≤ D0) (w) : (theBog h).box (D0 + 4) KB w f g =
    ∑ i ∈ range d, ∑ j ∈ range (d - i), ∑ k ∈ range d, ∑ l ∈ range (d - k), f i j * (∑ n ∈ range KB, w n * Gn (fu i j) (fu k l) n) * g k l := by
  have F := h.2.2.2.2.2.2.1
  --> F : ∀ i < D0, ∀ j < D0 - i, fi (fu i j) = i ∧ fj (fu i j) = j
  simp only [Bog.box, Bog.Φ_apply, dot_tri s (show d ≤ D0 + 4 by omega), dot_tri t (show d ≤ D0 + 4 by omega), sum_sigma' (range d) fun i => range (d - i)]
  simp only [mul_assoc (w _), sum_mul_sum]
  simp only [mul_sum (Finset.sigma _ _), sum_div (Finset.sigma _ _), sum_comm (s := range _) (t := (range d).sigma fun i => range (d - i))]
  refine sum_congr rfl fun ⟨i, j⟩ a => sum_congr rfl fun ⟨k, l⟩ b => ?_
  --> x✝¹ : (_ : ℕ) × ℕ;  i j : ℕ;  a : ⟨i, j⟩ ∈ (range d).sigma fun i => range (d - i);  x✝ : (_ : ℕ) × ℕ
  --> k l : ℕ;  b : ⟨k, l⟩ ∈ (range d).sigma fun i => range (d - i)
  --> ⊢ ∑ x ∈ range KB, ∑ x_1 ∈ range (KB - x), w x * (f ⟨i, j⟩.fst ⟨i, j⟩.snd * (theBog h).e ⟨i, j⟩.fst ⟨i, j⟩.snd x x_1 * iff ⟨i, j⟩.fst ⟨i, j⟩.snd * (g ⟨k, l⟩.fst ⟨k, l⟩.snd * (theBog h).e ⟨k, l⟩.fst ⟨k, l⟩.snd x x_1 * iff ⟨k, l⟩.fst ⟨k, l⟩.snd)) / ff x x_1 = (f ⟨i, j⟩.fst ⟨i, j⟩.snd * ∑ n ∈ range KB, w n * Gn (fu ⟨i, j⟩.fst ⟨i, j⟩.snd) (fu ⟨k, l⟩.fst ⟨k, l⟩.snd) n) * g ⟨k, l⟩.fst ⟨k, l⟩.snd
  simp at a b
  --> a : i < d ∧ j < d - i;  b : k < d ∧ l < d - k
  simp only [Gn, eW, F i (by omega) j (by omega), F k (by omega) l (by omega), mul_sum, sum_mul]
  --> ⊢ ∑ x ∈ range KB, ∑ x_1 ∈ range (KB - x), w x * (f i j * (theBog h).e i j x x_1 * iff i j * (g k l * (theBog h).e k l x x_1 * iff k l)) / ff x x_1 = ∑ x ∈ range KB, ∑ i_1 ∈ range (KB - x), f i j * (w x * (eT i j x i_1 * iff x i_1 * eT k l x i_1 * iff i j * iff k l)) * g k l
  refine sum_congr rfl fun n hn => sum_congr rfl fun m hm => ?_
  --> n : ℕ;  hn : n ∈ range KB;  m : ℕ;  hm : m ∈ range (KB - n)
  --> ⊢ w n * (f i j * (theBog h).e i j n m * iff i j * (g k l * (theBog h).e k l n m * iff k l)) / ff n m = f i j * (w n * (eT i j n m * iff n m * eT k l n m * iff i j * iff k l)) * g k l
  rw [mem_range] at hn hm
  --> hn : n < KB;  hm : m < KB - n
  rw [eT_eq h i j n m (by omega) (by omega), eT_eq h k l n m (by omega) (by omega), iff_eq n m]; /-> ⊢ … = f i j * (w n * ((theBog h).e i j n m * (ff n m)⁻¹ * (theBog h).e k l n m * iff i j * iff k l)) * g k l -/ ring
lemma wN_eq (k j) : Sys.wgt (N - 1 + 1) (N - 1 + 1) k j = wN (k + j) := by
  rw [N_eq, Sys.wgt, wN, Nat.descFactorial_eq_prod_range, prod_div_distrib, Nat.cast_prod, prod_const, card_range]
end Cav
end

/-! # The graph of configurations of numerics.py -/
noncomputable section
namespace Cav
open Finset Numerics
def conf (S : ℕ) : Multiset ℕ := ∑ j ∈ range (nd S), Multiset.replicate (ce (dn S j) (de S j)) (oe (dn S j) (de S j))
lemma conf_count (S a) : (conf S).count a = occ S a := by simp only [conf, occ, Multiset.count_sum', Multiset.count_replicate]
lemma conf_mem {S a} (h : a ∈ conf S) : ∃ j < nd S, oe (dn S j) (de S j) = a := by
  obtain ⟨j, a, b⟩ := Multiset.mem_sum.1 h; /-> h : a✝ ∈ conf S;  j : ℕ;  a : j ∈ range (nd S);  b : a✝ ∈ Multiset.replicate (ce (dn S j) (de S j)) (oe (dn S j) (de S j))  ⊢ ∃ j < nd S, oe (dn S j) (de S j) = a✝ -/ exact ⟨j, mem_range.1 a, (Multiset.eq_of_mem_replicate b).symm⟩
def theNet (h : Facts) : Net M := by
  have f := h.2.2.2.2.2.2.2
  have A := f.1; have B := f.2.1; have C := f.2.2.1; have D := f.2.2.2.1; have F := f.2.2.2.2.1
  --> A : 0 < nS ∧ nd 0 = 0 ∧ fc 0 = 1 ∧ cT 0 = 0
  --> B : ∀ S < nS, (S = 0 ∨ 0 < nd S) ∧ ∑ j ∈ range (nd S), ce (dn S j) (de S j) = sz S ∧ dg S ≤ rd S ∧ rd S ≤ D0
  --> C : ∀ S < nS, ∀ j < nd S, dn S j < nS ∧ de S j < deg (dn S j) ∧ up (dn S j) (de S j) = S ∧ uj (dn S j) (de S j) = j
  --> D : ∀ R < nS, ∀ e < deg R, up R e < nS ∧ uj R e < nd (up R e) ∧ dn (up R e) (uj R e) = R ∧ de (up R e) (uj R e) = e ∧ 2 ≤ oe R e ∧ oe R e < M ∧ sz (up R e) = sz R + 1 ∧ ce R e = occ R (oe R e) + 1 ∧ dg (up R e) ≤ rd R
  --> F : ∀ R < nS, ∀ e < deg R, (∀ x < e, oe R x ≠ oe R e) ∧ fc (up R e) = ↑(ce R e) * fc R ∧ ∀ j < nd (up R e), excess R e (oe (dn (up R e) j) (de (up R e) j)) = 0
  clear f
  have root : conf 0 = 0 := by rw [conf, A.2.1]; /-> ⊢ ∑ j ∈ range 0, Multiset.replicate (ce (dn 0 j) (de 0 j)) (oe (dn 0 j) (de 0 j)) = 0 -/ rfl
  have card (S) (h : S < nS) : (conf S).card = sz S := by rw [← (B S h).2.1]; /-> ⊢ (conf S).card = ∑ j ∈ range (nd S), ce (dn S j) (de S j) -/ simp [conf]
  have edge (R) (r : R < nS) (e) (he : e < deg R) : up R e < nS ∧ 2 ≤ oe R e ∧ oe R e < M ∧ conf (up R e) = oe R e ::ₘ conf R ∧ ce R e = (conf R).count (oe R e) + 1 := by
    obtain ⟨a, -, -, -, b, c, d, k, -⟩ := D R r e he
    --> a : up R e < nS;  b : 2 ≤ oe R e;  c : oe R e < M;  d : sz (up R e) = sz R + 1
    --> k : ce R e = occ R (oe R e) + 1
    refine ⟨a, b, c, Multiset.eq_of_le_of_card_le (Multiset.le_iff_count.2 fun x => ?_) (by rw [Multiset.card_cons, card _ a, card _ r, d]), by rwa [conf_count]⟩
    --> x : ℕ  ⊢ Multiset.count x (conf (up R e)) ≤ Multiset.count x (oe R e ::ₘ conf R)
    by_cases m : x ∈ conf (up R e)
    --> m : x ∈ conf (up R e)
    · obtain ⟨j, hj, m⟩ := conf_mem m
      --> j : ℕ;  hj : j < nd (up R e);  m : oe (dn (up R e) j) (de (up R e) j) = x
      have := (F R r e he).2.2 j hj
      --> this : excess R e (oe (dn (up R e) j) (de (up R e) j)) = 0
      rw [m, excess] at this; rw [Multiset.count_cons, conf_count, conf_count]; /-> this : occ (up R e) x - (occ R x + if x = oe R e then 1 else 0) = 0  ⊢ occ (up R e) x ≤ occ R x + if x = oe R e then 1 else 0 -/ exact Nat.le_of_sub_eq_zero this
    --> m : x ∉ conf (up R e)
    · simp [m]
  have src (S) (h : S < nS) (b) (m : b ∈ conf S) : ∃ R < nS, ∃ e < deg R, up R e = S ∧ oe R e = b := by
    obtain ⟨j, hj, m⟩ := conf_mem m; obtain ⟨a, b, c, -⟩ := C S h j hj; /-> m✝ : b✝ ∈ conf S;  j : ℕ;  hj : j < nd S;  m : oe (dn S j) (de S j) = b✝;  a : dn S j < nS;  b : de S j < deg (dn S j);  c : up (dn S j) (de S j) = S  ⊢ ∃ R < nS, ∃ e < deg R, up R e = S ∧ oe R e = b✝ -/ exact ⟨_, a, _, b, c, m⟩
  have oinj (R) (r : R < nS) (e) (a : e < deg R) (e') (b : e' < deg R) (k : oe R e = oe R e') : e = e' :=
    le_antisymm (not_lt.1 fun l => (F R r e a).1 e' l k.symm) (not_lt.1 fun l => (F R r e' b).1 e l k)
  have ind {P : ℕ → Prop} (z : P 0) (s : ∀ R < nS, ∀ e < deg R, P R → P (up R e)) (S) : S < nS → P S := by
    induction k : sz S using Nat.strong_induction_on generalizing S with | _ n ih =>
    --> n : ℕ;  ih : ∀ m < n, ∀ (S : ℕ), sz S = m → S < nS → P S;  k : sz S = n
    intro h
    --> h : S < nS
    rcases (B S h).1 with rfl | p; /-> k : sz 0 = n;  h : 0 < nS  ⊢ P 0 -/ exact z
    --> p : 0 < nd S
    obtain ⟨a, b, c, -⟩ := C S h 0 p
    --> a : dn S 0 < nS;  b : de S 0 < deg (dn S 0);  c : up (dn S 0) (de S 0) = S
    have := (D _ a _ b).2.2.2.2.2.2.1
    --> this : sz (up (dn S 0) (de S 0)) = sz (dn S 0) + 1
    rw [c] at this; /-> this : sz S = sz (dn S 0) + 1 -/ exact c ▸ s _ a _ b (ih _ (by omega) _ rfl a)
  refine ⟨nS, conf, deg, nd, sz, up, oe, ce, dn, de, fc, A.1, root, ?_, card, src, edge, oinj, fun S h j k => ⟨(C S h j k).1, (C S h j k).2.1, (C S h j k).2.2.1⟩,
    fun G => ?_, fun S h => (B S h).2.1, ?_⟩
  --> ⊢ ∀ R < nS, ∀ S < nS, conf R = conf S → R = S
  · refine ind (ind (fun _ => rfl) fun R r e he _ k => ?_) fun R r e he ih S s k => ?_
    --> R : ℕ;  r : R < nS;  e : ℕ;  he : e < deg R;  x✝ : conf 0 = conf R → 0 = R
    --> k : conf 0 = conf (up R e)  ⊢ 0 = up R e
    · simp [root, (edge R r e he).2.2.2.1] at k
    --> R : ℕ;  r : R < nS;  e : ℕ;  he : e < deg R;  ih : ∀ S < nS, conf R = conf S → R = S;  S : ℕ
    --> s : S < nS;  k : conf (up R e) = conf S  ⊢ up R e = S
    · rw [(edge R r e he).2.2.2.1] at k
      --> k : oe R e ::ₘ conf R = conf S
      obtain ⟨R', r', e', he', rfl, o⟩ := src S s (oe R e) (by simp [← k])
      --> R' : ℕ;  r' : R' < nS;  e' : ℕ;  he' : e' < deg R';  o : oe R' e' = oe R e;  s : up R' e' < nS
      --> k : oe R e ::ₘ conf R = conf (up R' e')  ⊢ up R e = up R' e'
      obtain rfl := ih R' r' (by rwa [(edge R' r' e' he').2.2.2.1, o, Multiset.cons_inj_right] at k)
      --> r' : R < nS;  he' : e' < deg R;  o : oe R e' = oe R e;  s : up R e' < nS
      --> k : oe R e ::ₘ conf R = conf (up R e')  ⊢ up R e = up R e'
      rw [oinj R r e he e' he' o.symm]
  --> T✝ : Type;  G : ℕ → ℕ → ℕ → T✝
  --> ⊢ ∑ R ∈ range nS, ∑ e ∈ range (deg R), G (up R e) R e = ∑ S ∈ range nS, ∑ j ∈ range (nd S), G S (dn S j) (de S j)
  · rw [sum_sigma', sum_sigma']
    --> ⊢ ∑ x ∈ (range nS).sigma fun R => range (deg R), G (up x.fst x.snd) x.fst x.snd = ∑ x ∈ (range nS).sigma fun S => range (nd S), G x.fst (dn x.fst x.snd) (de x.fst x.snd)
    refine sum_nbij' (fun x => ⟨up x.1 x.2, uj x.1 x.2⟩) (fun x => ⟨dn x.1 x.2, de x.1 x.2⟩) ?_ ?_ ?_ ?_ ?_ <;> rintro ⟨R, e⟩ k <;>
      simp only [mem_sigma, mem_range] at k ⊢
    --> R e : ℕ;  k : R < nS ∧ e < deg R  ⊢ up R e < nS ∧ uj R e < nd (up R e)
    · exact ⟨(D R k.1 e k.2).1, (D R k.1 e k.2).2.1⟩
    --> R e : ℕ;  k : R < nS ∧ e < nd R  ⊢ dn R e < nS ∧ de R e < deg (dn R e)
    · exact ⟨(C R k.1 e k.2).1, (C R k.1 e k.2).2.1⟩
    --> R e : ℕ;  k : R < nS ∧ e < deg R  ⊢ ⟨dn (up R e) (uj R e), de (up R e) (uj R e)⟩ = ⟨R, e⟩
    · rw [(D R k.1 e k.2).2.2.1, (D R k.1 e k.2).2.2.2.1]
    --> R e : ℕ;  k : R < nS ∧ e < nd R  ⊢ ⟨up (dn R e) (de R e), uj (dn R e) (de R e)⟩ = ⟨R, e⟩
    · rw [(C R k.1 e k.2).2.2.1, (C R k.1 e k.2).2.2.2]
    --> R e : ℕ;  k : R < nS ∧ e < deg R
    --> ⊢ G (up R e) R e = G (up R e) (dn (up R e) (uj R e)) (de (up R e) (uj R e))
    · rw [(D R k.1 e k.2).2.2.1, (D R k.1 e k.2).2.2.2.1]
  --> ⊢ ∀ S < nS, mf M (conf S) = fc S
  · refine ind (by simp [root, A.2.2.1, mf]) fun R r e he ih => ?_
    --> R : ℕ;  r : R < nS;  e : ℕ;  he : e < deg R;  ih : mf M (conf R) = fc R
    --> ⊢ mf M (conf (up R e)) = fc (up R e)
    obtain ⟨-, -, a, b, c⟩ := edge R r e he
    --> a : oe R e < M;  b : conf (up R e) = oe R e ::ₘ conf R
    --> c : ce R e = Multiset.count (oe R e) (conf R) + 1
    rw [(F R r e he).2.1, b, mf_cons a, c, ih, Nat.cast_succ]
end Cav
end

/-! # The sums of numerics.py are those of the certificate -/
noncomputable section
namespace Cav
open Finset Numerics
open scoped RealInnerProductSpace
def amp (T : ℕ → ℝ) (S : ℕ) : V := fun i j => T (cp S i j)
def gam (R e : ℕ) : V := fun i j => if cp (up R e) i j = 0 then 0 else W R (oe R e) i j - share (oe R e) * kT (cp (up R e) i j)
lemma cp_out {S i j} (k : dg S ≤ i + j) : cp S i j = 0 := by rw [cp, if_neg (by omega)]
lemma amp_supp {T : ℕ → ℝ} (z : T 0 = 0) (S) : amp T S ∈ Supp (dg S) := fun i j k => by rw [amp, cp_out k, z]
variable (h : Facts) {R S : ℕ}
include h
lemma cT0 : cT 0 = 0 := h.2.2.2.2.2.2.2.1.2.2.2
lemma tT0 : tT 0 = 0 ∧ 0 < Eden := h.2.2.2.2.2.2.2.2.2.2.2.2.2.2.1
lemma dg_le (s : S < nS) : dg S ≤ rd S ∧ rd S ≤ D0 := (h.2.2.2.2.2.2.2.2.1 S s).2.2
lemma up_le (r : R < nS) {e} (k : e < deg R) : up R e < nS ∧ 2 ≤ oe R e ∧ dg (up R e) ≤ rd R := by have := h.2.2.2.2.2.2.2.2.2.2.1 R r e k; /-> this : up R e < nS ∧ uj R e < nd (up R e) ∧ dn (up R e) (uj R e) = R ∧ de (up R e) (uj R e) = e ∧ 2 ≤ oe R e ∧ oe R e < M ∧ sz (up R e) = sz R + 1 ∧ ce R e = occ R (oe R e) + 1 ∧ dg (up R e) ≤ rd R -/ omega
def cert : Cert where
  toSys := theSys h
  toNet := theNet h
  c := amp cT
  ct := amp tT
  ga := gam
  E := E
  D := D0
  hJ := Nat.lt_succ_self _
  supp S s := supp_mono (amp_supp (cT0 h) S) ((dg_le h s).1.trans (dg_le h s).2)
lemma cert_is : (cert h).nS = nS ∧ (cert h).deg = deg ∧ (cert h).nd = nd ∧ (cert h).sz = sz ∧ (cert h).up = up ∧ (cert h).oe = oe ∧ (cert h).ce = ce ∧
    (cert h).dn = dn ∧ (cert h).de = de ∧ (cert h).fc = fc ∧ (cert h).c = amp cT ∧ (cert h).ct = amp tT ∧ (cert h).ga = gam ∧ (cert h).E = E ∧
    (cert h).J = D0 + 4 ∧ (cert h).ρ = rN := ⟨rfl, rfl, rfl, rfl, rfl, rfl, rfl, rfl, rfl, rfl, rfl, rfl, rfl, rfl, rfl, rfl⟩
lemma cert_lad : (cert h).la = Cav.lad ua1 va1 ua2 va2 ∧ (cert h).lA = Cav.lad va1 ua1 va2 ua2 ∧ (cert h).lb = Cav.lad ub1 vb1 ub2 vb2 ∧
    (cert h).lB = Cav.lad vb1 ub1 vb2 ub2 ∧ (cert h).κ = kap ∧ (cert h).s = ss ∧ (cert h).m = mm ∧ (cert h).ω = om := ⟨rfl, rfl, rfl, rfl, rfl, rfl, rfl, rfl⟩
lemma cert_N : (cert h).n + 1 = N := N_eq
lemma lad_eq (f : V) (i j) : Numerics.lad 0 i j (f (i + 1) j) (f (i - 1) j) (f i (j + 1)) (f i (j - 1)) = (cert h).la f i j ∧
    Numerics.lad 1 i j (f (i + 1) j) (f (i - 1) j) (f i (j + 1)) (f i (j - 1)) = (cert h).lA f i j ∧
    Numerics.lad 2 i j (f (i + 1) j) (f (i - 1) j) (f i (j + 1)) (f i (j - 1)) = (cert h).fld f i j := by
  simp [Numerics.lad, Lad, Sys.fld, cert_lad h, lad_apply]; /-> ⊢ kap * ss / 2 * (ub1 - vb1) * f (i + 1) j + kap * ss / 2 * (vb1 - ub1) * ↑i * f (i - 1) j + kap * ss / 2 * (ub2 - vb2) * f i (j + 1) + kap * ss / 2 * (vb2 - ub2) * ↑j * f i (j - 1) = kap * (ss / 2 * (ub1 * f (i + 1) j + vb1 * ↑i * f (i - 1) j + ub2 * f i (j + 1) + vb2 * ↑j * f i (j - 1) - (vb1 * f (i + 1) j + ub1 * ↑i * f (i - 1) j + vb2 * f i (j + 1) + ub2 * ↑j * f i (j - 1)))) -/ ring
lemma near_zero {i j} (z : near S i j = 0) : (cert h).yB S i j = 0 := by
  rw [Cert.yB, ← (lad_eq h _ i j).2.2]
  --> ⊢ Numerics.lad 2 i j ((cert h).c S (i + 1) j) ((cert h).c S (i - 1) j) ((cert h).c S i (j + 1)) ((cert h).c S i (j - 1)) = 0
  simp only [near, Nat.add_eq_zero_iff, mul_eq_zero] at z
  --> z : ((cp S (i + 1) j = 0 ∧ (i = 0 ∨ cp S (i - 1) j = 0)) ∧ cp S i (j + 1) = 0) ∧ (j = 0 ∨ cp S i (j - 1) = 0)
  obtain ⟨⟨⟨a, b⟩, c⟩, d⟩ := z
  --> d : j = 0 ∨ cp S i (j - 1) = 0;  c : cp S i (j + 1) = 0;  a : cp S (i + 1) j = 0
  --> b : i = 0 ∨ cp S (i - 1) j = 0
  have B : i * cT (cp S (i - 1) j) = 0 := by rcases b with b | b <;> simp [b, cT0 h]
  have D : j * cT (cp S i (j - 1)) = 0 := by rcases d with b | b <;> simp [b, cT0 h]
  simp [cert_is h, amp, a, c, cT0 h, Numerics.lad, Lad, mul_assoc _ _ (cT _), B, D]
lemma yB_supp (S) : (cert h).yB S ∈ Supp (dg S + 1) := (cert h).fld_supp (amp_supp (cT0 h) S)
omit h in lemma yT0 : yT 0 = 0 := by simp [yT]
lemma yT_eq (s : S < nS) (i j) : yT (hp S i j) = (cert h).yB S i j := by
  by_cases l : i + j < dg S + 1
  --> l : i + j < dg S + 1
  · have := (h.2.2.2.2.2.2.2.2.2.2.2.2.1 S s i (by omega) j (by omega)).1
    --> this : if hp S i j = 0 then near S i j = 0 else hS (hp S i j) = S ∧ hI (hp S i j) S = i ∧ hJ (hp S i j) S = j
    split_ifs at this with z
    --> z : hp S i j = 0;  this : near S i j = 0
    · rw [z, yT0, near_zero h this]
    --> z : ¬hp S i j = 0;  this : hS (hp S i j) = S ∧ hI (hp S i j) S = i ∧ hJ (hp S i j) S = j
    · simp only [yT, if_neg z, this]; /-> ⊢ fieldc S i j = (cert h).yB S i j -/ exact Eq.trans (by simp [fieldc, Numerics.lad, Lad, amp]; ring) (lad_eq h (amp cT S) i j).2.2
  --> l : ¬i + j < dg S + 1
  · rw [hp, if_neg l, yT0, yB_supp h S i j (by omega)]
lemma ladc_eq (i j) : ladc 0 S i j = (cert h).la (amp cT S) i j := (lad_eq h (amp cT S) i j).1
lemma lady_eq (s : S < nS) (i j) : lady S i j = (cert h).la ((cert h).yB S) i j := by simp only [lady, yT_eq h s, (lad_eq h _ i j).1]
lemma X_cut (r : R < nS) {i j b} (k : b ∈ range (deg R + 2)) (l : b ∉ range (cut R i j + 2)) :
    (cert h).X (amp cT) R b i j = 0 ∧ (cert h).X (cert h).yB R b i j = 0 ∧ gam R (b - 2) i j = 0 := by
  rw [mem_range] at k l
  --> k : b < deg R + 2;  l : ¬b < cut R i j + 2
  have : cp (up R (b - 2)) i j = 0 ∧ (cert h).yB (up R (b - 2)) i j = 0 := by
    by_cases d : i + j < dg (up R (b - 2)) + 1
    --> d : i + j < dg (up R (b - 2)) + 1
    · exact ((h.2.2.2.2.2.2.2.2.2.2.2.2.2.1 R r (b - 2) (by omega) i (by omega) j (by omega)).resolve_left (by omega)).imp_right (near_zero h)
    --> d : ¬i + j < dg (up R (b - 2)) + 1
    · exact ⟨cp_out (by omega), yB_supp h _ i j (by omega)⟩
  simp [Cert.X, show b ≠ 0 by omega, show b ≠ 1 by omega, cert_is h, amp, gam, this, cT0 h]
lemma X_supp (r : R < nS) {b} (k : b ∈ range (deg R + 2)) : (cert h).X (amp cT) R b ∈ Supp (rd R + 2) ∧ (cert h).X (cert h).yB R b ∈ Supp (rd R + 2) := by
  have K {f : ℕ → V} (s : ∀ S, f S ∈ Supp (dg S + 1)) : (cert h).X f R b ∈ Supp (rd R + 2) := by
    have := dg_le h r
    --> this : dg R ≤ rd R ∧ rd R ≤ D0
    unfold Cert.X; split_ifs
    --> h✝ : b = 0  ⊢ (cert h).ρ • f R ∈ Supp (rd R + 2)
    · exact Submodule.smul_mem _ _ (supp_mono (s R))
    --> h✝¹ : ¬b = 0;  h✝ : b = 1  ⊢ (cert h).la (f R) ∈ Supp (rd R + 2)
    · exact supp_mono (supp_lad (s R))
    --> h✝¹ : ¬b = 0;  h✝ : ¬b = 1  ⊢ f ((cert h).up R (b - 2)) ∈ Supp (rd R + 2)
    · have := up_le h r (e := b - 2) (by simp at k; omega); /-> this : up R (b - 2) < nS ∧ 2 ≤ oe R (b - 2) ∧ dg (up R (b - 2)) ≤ rd R -/ exact supp_mono (s (up R (b - 2)))
  exact ⟨K fun S => supp_mono (amp_supp (cT0 h) S), K (yB_supp h)⟩
lemma W_supp (r : R < nS) (a) : (cert h).W R a ∈ Supp (rd R + 2) :=
  sum_mem fun _ k => add_mem (Submodule.smul_mem _ _ (X_supp h r k).1) (Submodule.smul_mem _ _ (X_supp h r k).2)
omit h in lemma cut_le (R i j) : range (cut R i j + 2) ⊆ range (deg R + 2) := range_mono (by unfold cut; /-> ⊢ (if kbase R + fu i j < kbase (R + 1) then min (deg R) (cutT (kbase R + fu i j)) else 0) + 2 ≤ deg R + 2 -/ split_ifs <;> omega)
lemma W_cut (r : R < nS) (a i j) : (cert h).W R a i j =
    ∑ b ∈ range (cut R i j + 2), (Hm a ((cert h).lo R b) 0 * (cert h).X (amp cT) R b i j + Hm a ((cert h).lo R b) 1 * (cert h).X (cert h).yB R b i j) := by
  rw [sum_subset (cut_le R i j) fun b k l => by simp [X_cut h r k l]]
  --> ⊢ (cert h).W R a i j = ∑ x ∈ range (deg R + 2), (Hm a ((cert h).lo R x) 0 * (cert h).X (amp cT) R x i j + Hm a ((cert h).lo R x) 1 * (cert h).X (cert h).yB R x i j)
  simp only [Cert.W, Finset.sum_apply, Hm_eq h]; /-> ⊢ ∑ c ∈ range ((cert h).deg R + 2), (⟪(cert h).φ a, (cert h).gen 0 ((cert h).lo R c)⟫ • (cert h).X (cert h).c R c + ⟪(cert h).φ a, (cert h).gen 1 ((cert h).lo R c)⟫ • (cert h).X (cert h).yB R c) i j = ∑ x ∈ range (deg R + 2), (⟪(theSys h).φ a, (theSys h).gen 0 ((cert h).lo R x)⟫ * (cert h).X (amp cT) R x i j + ⟪(theSys h).φ a, (theSys h).gen 1 ((cert h).lo R x)⟫ * (cert h).X (cert h).yB R x i j) -/ rfl
lemma W_eq (r : R < nS) (a) : W R a = (cert h).W R a := by
  ext i j; rw [W]; by_cases l : i + j < rd R + 2
  swap; /-> i j : ℕ;  l : ¬i + j < rd R + 2  ⊢ (if i + j < rd R + 2 then (Dr a * yT (hp R i j) + if Hm a 1 0 = 0 then Hm a 1 1 * lady R i j else if Hm a 1 1 = 0 then Hm a 1 0 * ladc 0 R i j else Hm a 1 0 * ladc 0 R i j + Hm a 1 1 * lady R i j) + ∑ e ∈ range (cut R i j), hop a (oe R e) (up R e) i j else 0) = (cert h).W R a i j -/ rw [if_neg l, W_supp h r a i j (by omega)]
  --> i j : ℕ;  l : i + j < rd R + 2
  --> ⊢ (if i + j < rd R + 2 then (Dr a * yT (hp R i j) + if Hm a 1 0 = 0 then Hm a 1 1 * lady R i j else if Hm a 1 1 = 0 then Hm a 1 0 * ladc 0 R i j else Hm a 1 0 * ladc 0 R i j + Hm a 1 1 * lady R i j) + ∑ e ∈ range (cut R i j), hop a (oe R e) (up R e) i j else 0) = (cert h).W R a i j
  rw [if_pos l, W_cut h r, sum_two]; congr 1
  --> ⊢ … = Hm a ((cert h).lo R 0) 0 * (cert h).X (amp cT) R 0 i j + Hm a ((cert h).lo R 0) 1 * (cert h).X (cert h).yB R 0 i j + (Hm a ((cert h).lo R 1) 0 * (cert h).X (amp cT) R 1 i j + Hm a ((cert h).lo R 1) 1 * (cert h).X (cert h).yB R 1 i j)
  · have z : Hm a 0 0 = 0 := by rw [Hm_eq h, Sys.gen, Sys.zero]; /-> ⊢ ⟪(theSys h).φ a, if 0 = 0 then 0 else if 0 = 1 then ((theSys h).o 0).2.1 else -(theSys h).φ 0⟫ = 0 -/ simp
    simp only [Dr, yT_eq h r, lady_eq h r, ladc_eq h]
    --> ⊢ (Hm a 0 1 * rN * (cert h).yB R i j + if Hm a 1 0 = 0 then Hm a 1 1 * (cert h).la ((cert h).yB R) i j else if Hm a 1 1 = 0 then Hm a 1 0 * (cert h).la (amp cT R) i j else Hm a 1 0 * (cert h).la (amp cT R) i j + Hm a 1 1 * (cert h).la ((cert h).yB R) i j) = …
    split_ifs <;> simp [Cert.X, Cert.lo, cert_is h, *] <;> ring
  --> ⊢ … = ∑ e ∈ range (cut R i j), (Hm a ((cert h).lo R (e + 2)) 0 * (cert h).X (amp cT) R (e + 2) i j + Hm a ((cert h).lo R (e + 2)) 1 * (cert h).X (cert h).yB R (e + 2) i j)
  · refine sum_congr rfl fun e he => ?_
    --> e : ℕ;  he : e ∈ range (cut R i j)  ⊢ hop a (oe R e) (up R e) i j = … + …
    have := (up_le h r (e := e) (by simpa using cut_le R i j (show e + 2 ∈ _ by simpa using he))).1
    --> this : up R e < nS
    simp only [hop]; /-> ⊢ (if cp (up R e) i j = 0 then Hm a (oe R e) 1 * yT (hp (up R e) i j) else if hp (up R e) i j = 0 then Hm a (oe R e) 0 * cT (cp (up R e) i j) else Hm a (oe R e) 0 * cT (cp (up R e) i j) + Hm a (oe R e) 1 * yT (hp (up R e) i j)) = … -/ split_ifs with a b <;> simp [Cert.X, Cert.lo, cert_is h, ← yT_eq h this, amp, cT0 h, yT0, *]
omit h in lemma nine_eq (a b c d : ℝ) (f : V) (i j) : ∑ p ∈ range 9, nine a b c d i j p * f (ni i p) (nj j p) = Cav.lad b a d c (Cav.lad a b c d f) i j := by
  cases i <;> cases j <;> simp [sum_range_succ, nine, ni, nj, lad_apply] <;> ring
lemma own_eq (s : S < nS) (i j) : free S i j + ∑ p ∈ range 9, Ka (sz S) i j p * W S 0 (ni i p) (nj j p) +
    Numerics.lad 1 i j (W S 1 (i + 1) j) (W S 1 (i - 1) j) (W S 1 i (j + 1)) (W S 1 i (j - 1)) = (cert h).own S i j + E * cT (cp S i j) := by
  have n4 : ni i 4 = i ∧ nj j 4 = j := by simp [ni, nj]
  have : free S i j = (cert h).free (amp cT S) i j := by
    rw [free]; split_ifs with l
    --> l : i + j < dg S + 2
    --> ⊢ ∑ p ∈ range 9, Kb i j p * cT (cp S (ni i p) (nj j p)) = (cert h).free (amp cT S) i j
    · simp only [← amp.eq_1, Kb, add_mul, sum_add_distrib, mul_assoc (mm * om), ← mul_sum, nine_eq]; /-> ⊢ mm * om * (lad vb1 ub1 vb2 ub2) ((lad ub1 vb1 ub2 vb2) (amp cT S)) i j + ∑ x ∈ range 9, (if x = 4 then (mm * om - om) / 2 else 0) * amp cT S (ni i x) (nj j x) = (cert h).free (amp cT S) i j -/ simp [Sys.free, cert_lad h, n4]
    --> l : ¬i + j < dg S + 2  ⊢ 0 = (cert h).free (amp cT S) i j
    · have c := amp_supp (cT0 h) S
      --> c : amp cT S ∈ Supp (dg S)
      have : (cert h).free (amp cT S) ∈ Supp (dg S + 2) := add_mem (Submodule.smul_mem _ _ (supp_lad (supp_lad c))) (Submodule.smul_mem _ _ (supp_mono c))
      rw [this i j (by omega)]
  rw [this, (lad_eq h (W S 1) i j).2.1]
  --> ⊢ (cert h).free (amp cT S) i j + … + (cert h).lA (W S 1) i j = …
  simp only [Ka, div_mul_eq_mul_div, ← sum_div, sub_mul, sum_sub_distrib, nine_eq, Cert.own, cert_N h]
  simp [n4, cert_is h, cert_lad h, W_eq h s, amp]; ring
lemma rs_eq (g i j) : (cert h).rs g S i j = (cert h).own S i j + ∑ x ∈ range (nd S), ce (dn S x) (de S x) * g (dn S x) (de S x) i j := by
  simp only [Cert.rs, Pi.add_apply, Finset.sum_apply, Pi.smul_apply, smul_eq_mul, cert_is h]
lemma rT_eq (s : S < nS) {i j} (z : cp S i j ≠ 0) : rT (cp S i j) = (cert h).rs (fun R e => (cert h).W R ((cert h).oe R e)) S i j + E * cT (cp S i j) := by
  have l := not_le.1 (mt cp_out z)
  --> l : i + j < dg S
  obtain ⟨a, b, c⟩ := (h.2.2.2.2.2.2.2.2.2.2.2.2.1 S s i (by omega) j (by omega)).2.resolve_left z
  --> a : cS (cp S i j) = S;  b : cI (cp S i j) = i;  c : cJ (cp S i j) = j
  have skip (x y : ℝ) : (if x = 0 then 0 else x * y) = x * y := ite_eq_right_iff.2 fun k => by rw [k, zero_mul]
  rw [rT, a, b, c, applied]; simp only [skip]
  --> ⊢ free S i j + ∑ x ∈ range 9, Ka (sz S) i j x * W S 0 (ni i x) (nj j x) + Numerics.lad 1 i j (W S 1 (i + 1) j) (W S 1 (i - 1) j) (W S 1 i (j + 1)) (W S 1 i (j - 1)) + ∑ x ∈ range (nd S), ↑(ce (dn S x) (de S x)) * W (dn S x) (oe (dn S x) (de S x)) i j = …
  rw [own_eq h s, rs_eq, add_right_comm]; congr 2
  --> ⊢ … = ∑ x ∈ range (nd S), ↑(ce (dn S x) (de S x)) * (cert h).W (dn S x) ((cert h).oe (dn S x) (de S x)) i j
  exact sum_congr rfl fun x hx => by rw [W_eq h (R := dn S x) ((cert h).back S s x (mem_range.1 hx)).1]; /-> x : ℕ;  hx : x ∈ range (nd S)  ⊢ ↑(ce (dn S x) (de S x)) * (cert h).W (dn S x) (oe (dn S x) (de S x)) i j = … -/ rfl
lemma V0_eq (s : S < nS) : (cert h).V0 S = V0 S := by
  have d := dg_le h s
  --> d : dg S ≤ rd S ∧ rd S ≤ D0
  have r (i j) : (cert h).rs gam S i j = if cp S i j = 0 then (cert h).own S i j + E * cT (cp S i j) else rT (cp S i j) - E * cT (cp S i j) - shares S * kT (cp S i j) := by
    have B (x) (hx : x ∈ range (nd S)) : dn S x < nS ∧ de S x < deg (dn S x) ∧ up (dn S x) (de S x) = S := (cert h).back S s x (mem_range.1 hx)
    rw [rs_eq, sum_congr rfl fun x hx => by rw [gam, (B x hx).2.2, W_eq h (B x hx).1]]
    --> ⊢ ((cert h).own S i j + ∑ x ∈ range (nd S), ↑(ce (dn S x) (de S x)) * if cp S i j = 0 then 0 else (cert h).W (dn S x) (oe (dn S x) (de S x)) i j - ↑(share (oe (dn S x) (de S x))) * kT (cp S i j)) = …
    split_ifs with z
    --> z : cp S i j = 0
    --> ⊢ (cert h).own S i j + ∑ x ∈ range (nd S), ↑(ce (dn S x) (de S x)) * 0 = (cert h).own S i j + E * cT (cp S i j)
    · simp [z, cT0 h]
    --> z : ¬cp S i j = 0  ⊢ (cert h).own S i j + ∑ x ∈ range (nd S), ↑(ce (dn S x) (de S x)) * (… - …) = …
    · rw [rT_eq h s z, rs_eq, shares]
      --> ⊢ … = (cert h).own S i j + ∑ x ∈ range (nd S), ↑(ce (dn S x) (de S x)) * (cert h).W (dn S x) ((cert h).oe (dn S x) (de S x)) i j + E * cT (cp S i j) - E * cT (cp S i j) - ↑(∑ x ∈ range (nd S), ce (dn S x) (de S x) * share (oe (dn S x) (de S x))) * kT (cp S i j)
      simp only [mul_sub, sum_sub_distrib, ← mul_assoc, ← sum_mul, cert_is h]; push_cast; ring
  have c := amp_supp (cT0 h) S; have w := W_supp h s
  --> c : amp cT S ∈ Supp (dg S);  w : ∀ (a : ℕ), (cert h).W S a ∈ Supp (rd S + 2)
  have o : (cert h).own S ∈ Supp (rd S + 4) :=
    add_mem (add_mem (sub_mem (add_mem (Submodule.smul_mem _ _ (supp_mono (supp_lad (supp_lad c)))) (Submodule.smul_mem _ _ (supp_mono c))) (Submodule.smul_mem _ _ (supp_mono c)))
      (Submodule.smul_mem _ _ (sub_mem (Submodule.smul_mem _ _ (supp_mono (w 0))) (supp_lad (supp_lad (w 0)))))) (supp_mono (supp_lad (w 1)))
  have t : (cert h).rs gam S ∈ Supp (rd S + 4) := fun i j k => by simp [r, cp_out (show dg S ≤ i + j by omega), cT0 h, o i j k]
  simp only [Cert.V0, cert_is h]; rw [dot_tri t (by omega)]
  --> ⊢ (∑ i ∈ range (rd S + 4), ∑ j ∈ range (rd S + 4 - i), (cert h).rs gam S i j * (cert h).rs gam S i j * iff i j) / fc S = V0 S
  simp only [V0, own_eq h s, r, pow_two]
lemma E_eq : ∑ S ∈ range (cert h).nS, dot (cert h).J ((cert h).ct S) ((cert h).rs (fun R e => (cert h).W R ((cert h).oe R e)) S) / (cert h).fc S = 0 := by
  have : Enum - E * Eden = 0 := by rw [E, div_mul_cancel₀ _ (tT0 h).2.ne', sub_self]
  rw [← this, Enum, Eden]; simp only [mul_sum, ← mul_div_assoc, ← sum_sub_distrib, ← sub_div]
  --> ⊢ … = ∑ x ∈ range nS, (∑ x_1 ∈ range (dg x), ∑ x_2 ∈ range (dg x - x_1), (tT (cp x x_1 x_2) * rT (cp x x_1 x_2) * iff x_1 x_2 - E * (tT (cp x x_1 x_2) * cT (cp x x_1 x_2) * iff x_1 x_2))) / fc x
  refine sum_congr rfl fun S s => ?_
  --> S : ℕ;  s : S ∈ range nS
  --> ⊢ … = (∑ x ∈ range (dg S), ∑ x_1 ∈ range (dg S - x), (tT (cp S x x_1) * rT (cp S x x_1) * iff x x_1 - E * (tT (cp S x x_1) * cT (cp S x x_1) * iff x x_1))) / fc S
  rw [mem_range] at s; have := dg_le h s
  --> s : S < nS;  this : dg S ≤ rd S ∧ rd S ≤ D0
  refine congrArg (· / fc S) ((dot_tri (J := D0 + 4) (amp_supp (tT0 h).1 S) (by omega) _).trans (sum_congr rfl fun i _ => sum_congr rfl fun j _ => ?_))
  --> i : ℕ;  x✝¹ : i ∈ range (dg S);  j : ℕ;  x✝ : j ∈ range (dg S - i)
  --> ⊢ amp tT S i j * (cert h).rs … S i j * iff i j = tT (cp S i j) * rT (cp S i j) * iff i j - E * (tT (cp S i j) * cT (cp S i j) * iff i j)
  rw [amp]; by_cases z : cp S i j = 0
  --> z : cp S i j = 0  ⊢ tT (cp S i j) * … * iff i j = …
  · simp [z, tT0 h]
  --> z : ¬cp S i j = 0  ⊢ tT (cp S i j) * … * iff i j = …
  · rw [rT_eq h s z]; /-> ⊢ … = tT (cp S i j) * ((cert h).rs (fun R e => (cert h).W R ((cert h).oe R e)) S i j + E * cT (cp S i j)) * iff i j - … -/ ring
lemma wf_eq (S) : (cert h).wf S = fun n => wN (sz S + n) := funext (wN_eq _)
lemma Lk_eq : (cert h).Lk KB Zup eta = Lk := by
  simp only [Cert.Lk, Lk, cert_is h]; refine sum_congr rfl fun S s => ?_
  --> S : ℕ;  s : S ∈ range nS
  --> ⊢ (cert h).leak (D0 + 4) KB Zup ((cert h).wf S) (amp cT S) (amp tT S) / fc S * (↑(max (sz S) 1) + ∑ x ∈ range (nd S), ↑(ce (dn S x) (de S x)) * eta (oe (dn S x) (de S x))) = (∑ i ∈ range (dg S), ∑ j ∈ range (dg S - i), leak S i j) / fc S * (↑(max (sz S) 1) + ∑ x ∈ range (nd S), ↑(ce (dn S x) (de S x)) * eta (oe (dn S x) (de S x)))
  have d := dg_le h (mem_range.1 s); replace d := d.1.trans d.2
  --> d : dg S ≤ D0
  have c := amp_supp (cT0 h) S; have t := amp_supp (tT0 h).1 S
  --> c : amp cT S ∈ Supp (dg S);  t : amp tT S ∈ Supp (dg S)
  congr 2
  --> ⊢ … = ∑ i ∈ range (dg S), ∑ j ∈ range (dg S - i), leak S i j
  rw [show (cert h).toBog = theBog h from rfl, Bog.leak, box_eq h c c d, box_eq h t c d, box_eq h t t d, dot_tri c (by omega), dot_tri t (by omega), wf_eq]
  simp only [← Gam0.eq_1, ← Gam1.eq_1, ← Gam2.eq_1]
  simp only [mul_sum, ← sum_sub_distrib, ← sum_add_distrib, amp, leak]
  refine sum_congr rfl fun i _ => sum_congr rfl fun j _ => ?_
  --> i : ℕ;  x✝¹ : i ∈ range (dg S);  j : ℕ;  x✝ : j ∈ range (dg S - i)  ⊢ (long)
  split_ifs with z; /-> z : cp S i j = 0  ⊢ ∑ x ∈ range (dg S), ∑ x_1 ∈ range (dg S - x), (cT (cp S i j) * Gam0 (sz S) (fu i j) (fu x x_1) * cT (cp S x x_1) - 2 * (tT (cp S i j) * Gam1 (sz S) (fu i j) (fu x x_1) * cT (cp S x x_1)) - tT (cp S i j) * Gam2 (fu i j) (fu x x_1) * tT (cp S x x_1)) + 2 * Zup * (cT (cp S i j) * cT (cp S i j) * iff i j + tT (cp S i j) * tT (cp S i j) * iff i j) = 0 -/ simp [z, cT0 h, tT0 h]
  --> z : ¬cp S i j = 0  ⊢ (long)
  congr 1; swap; /-> ⊢ 2 * Zup * (cT (cp S i j) * cT (cp S i j) * iff i j + tT (cp S i j) * tT (cp S i j) * iff i j) = 2 * Zup * (cT (cp S i j) * cT (cp S i j) + tT (cp S i j) * tT (cp S i j)) * iff i j -/ ring
  --> ⊢ ∑ x ∈ range (dg S), ∑ x_1 ∈ range (dg S - x), (cT (cp S i j) * Gam0 (sz S) (fu i j) (fu x x_1) * cT (cp S x x_1) - 2 * (tT (cp S i j) * Gam1 (sz S) (fu i j) (fu x x_1) * cT (cp S x x_1)) - tT (cp S i j) * Gam2 (fu i j) (fu x x_1) * tT (cp S x x_1)) = ∑ k ∈ range (dg S), ∑ l ∈ range (dg S - k), pair (sz S) (fu i j) (cp S i j) (fu k l) (cp S k l)
  refine sum_congr rfl fun k _ => sum_congr rfl fun l _ => ?_
  --> k : ℕ;  x✝¹ : k ∈ range (dg S);  l : ℕ;  x✝ : l ∈ range (dg S - k)
  --> ⊢ cT (cp S i j) * Gam0 (sz S) (fu i j) (fu k l) * cT (cp S k l) - 2 * (tT (cp S i j) * Gam1 (sz S) (fu i j) (fu k l) * cT (cp S k l)) - tT (cp S i j) * Gam2 (fu i j) (fu k l) * tT (cp S k l) = …
  rw [pair]; split_ifs with z; simp [z, cT0 h, tT0 h]; /-> z : ¬cp S k l = 0  ⊢ … = (cT (cp S i j) * Gam0 (sz S) (fu i j) (fu k l) - 2 * tT (cp S i j) * Gam1 (sz S) (fu i j) (fu k l)) * cT (cp S k l) - tT (cp S i j) * Gam2 (fu i j) (fu k l) * tT (cp S k l) -/ ring
lemma m0_eq : (cert h).box (cert h).J KB ((cert h).wf 0) ((cert h).c 0) ((cert h).c 0) / (cert h).fc 0 = m0 := by
  have d := dg_le h (cert h).pos; have c := amp_supp (cT0 h) 0
  --> d : dg 0 ≤ rd 0 ∧ rd 0 ≤ D0;  c : amp cT 0 ∈ Supp (dg 0)
  simp only [cert_is h]
  --> ⊢ (cert h).box (D0 + 4) KB ((cert h).wf 0) (amp cT 0) (amp cT 0) / fc 0 = m0
  rw [show (cert h).toBog = theBog h from rfl, box_eq h c c (d.1.trans d.2), wf_eq, h.2.2.2.2.2.2.2.1.2.2.1, div_one]; /-> ⊢ ∑ i ∈ range (dg 0), ∑ j ∈ range (dg 0 - i), ∑ k ∈ range (dg 0), ∑ l ∈ range (dg 0 - k), (amp cT 0 i j * ∑ n ∈ range KB, (fun n => wN (sz 0 + n)) n * Gn (fu i j) (fu k l) n) * amp cT 0 k l = m0 -/ rfl
omit h in lemma sum_half (F : ℕ → ℕ → ℝ) (n) : ∑ b ∈ range n, ∑ d ∈ range n, F b d = ∑ b ∈ range n, (∑ d ∈ range b, (F b d + F d b) + F b b) := by
  induction n with
  | zero => rfl
  | succ n ih => rw [sum_range_succ (fun b => _ + F b b), ← ih]; simp only [sum_range_succ, sum_add_distrib]; ring
lemma cell_eq (r : R < nS) (i j) : cell R i j = ∑ b ∈ (cert h).slots R, ∑ c ∈ (cert h).slots R, (cert h).y R b i j * (cert h).y R c i j *
    (mask b.2 ((cert h).lo R b.1) * mask c.2 ((cert h).lo R c.1) * GG b.2 ((cert h).lo R b.1) c.2 ((cert h).lo R c.1)) := by
  have sub : range (cut R i j + 2) ×ˢ range 3 ⊆ (cert h).slots R := product_subset_product_left (cut_le R i j)
  have Z (b) (k : b ∈ (cert h).slots R) (l : b ∉ range (cut R i j + 2) ×ˢ range 3) : (cert h).y R b i j = 0 := by
    replace k := mem_product.1 k; replace l := fun a => l (mem_product.2 ⟨a, k.2⟩)
    --> k : b.1 ∈ range ((cert h).deg R + 2) ∧ b.2 ∈ range 3;  l : b.1 ∈ range (cut R i j + 2) → False
    obtain ⟨p, q, s⟩ := X_cut h r k.1 l
    --> p : (cert h).X (amp cT) R b.1 i j = 0;  q : (cert h).X (cert h).yB R b.1 i j = 0
    --> s : gam R (b.1 - 2) i j = 0
    unfold Cert.y; split_ifs; /-> h✝ : b.2 = 0  ⊢ (cert h).X (cert h).c R b.1 i j = 0 -/ exacts [p, q, (l (by simp; omega)).elim, s]
  rw [← sum_subset sub fun b k l => by simp [Z b k l], ← sum_congr rfl fun b _ => sum_subset sub fun b k l => by simp [Z b k l]]
  --> ⊢ cell R i j = ∑ b ∈ range (cut R i j + 2) ×ˢ range 3, ∑ x ∈ range (cut R i j + 2) ×ˢ range 3, (cert h).y R b i j * (cert h).y R x i j * (mask b.2 ((cert h).lo R b.1) * mask x.2 ((cert h).lo R x.1) * GG b.2 ((cert h).lo R b.1) x.2 ((cert h).lo R x.1))
  unfold cell; extract_lets n o f x y z line
  --> n : ℕ;  o f : ℕ → ℕ;  x y z : ℕ → ℝ;  line : ℕ → ℕ → ℝ → ℝ
  --> ⊢ ∑ b ∈ range n, ((if f b = 0 then 0 else (if x b = 0 then 0 else line 0 b (x b)) + line 2 b (z b)) + if y b = 0 then 0 else line 1 b (y b)) = …
  have ho : (cert h).lo R = o := rfl
  have U {e} (k : e + 2 ∈ range n) := up_le h r (e := e) (by simpa using cut_le R i j k)
  --> U : ∀ {e : ℕ}, e + 2 ∈ range n → up R e < nS ∧ 2 ≤ oe R e ∧ dg (up R e) ≤ rd R
  have f0 {b} (k : f b = 0) : x b = 0 ∧ z b = 0 := ⟨by rcases b with _ | _ | b <;> simp [f, x] at k ⊢; split_ifs at k <;> simp_all [cT0 h], if_pos k⟩
  have f1 {b} (k : f b = 1) : y b = 0 := by rcases b with _ | _ | b <;> simp [f, y] at k ⊢; /-> k : (if cp (up R b) i j = 0 then 0 else if hp (up R b) i j = 0 then 1 else 2) = 1  ⊢ yT (hp (up R b) i j) = 0 -/ split_ifs at k with _ k' <;> first | omega | rw [k', yT0]
  have hx {b} (k : b ∈ range n) : x b = mask 0 (o b) * (cert h).X (amp cT) R b i j := by
    rcases b with _ | _ | b
    --> k : 0 ∈ range n  ⊢ x 0 = mask 0 (o 0) * (cert h).X (amp cT) R 0 i j
    · simp [x, o, mask]
    --> k : 0 + 1 ∈ range n  ⊢ x (0 + 1) = mask 0 (o (0 + 1)) * (cert h).X (amp cT) R (0 + 1) i j
    · simp [x, o, mask, Cert.X, ladc_eq h]
    --> k : b + 1 + 1 ∈ range n
    --> ⊢ x (b + 1 + 1) = mask 0 (o (b + 1 + 1)) * (cert h).X (amp cT) R (b + 1 + 1) i j
    · have := U k; /-> this : up R b < nS ∧ 2 ≤ oe R b ∧ dg (up R b) ≤ rd R -/ simp [x, o, mask, Cert.X, show oe R b ≠ 0 by omega, amp, cert_is h]
  have hy {b} (k : b ∈ range n) : y b = (cert h).X (cert h).yB R b i j := by
    rcases b with _ | _ | b
    --> k : 0 ∈ range n  ⊢ y 0 = (cert h).X (cert h).yB R 0 i j
    · simp [y, Cert.X, yT_eq h r, cert_is h]
    --> k : 0 + 1 ∈ range n  ⊢ y (0 + 1) = (cert h).X (cert h).yB R (0 + 1) i j
    · simp [y, Cert.X, lady_eq h r]
    --> k : b + 1 + 1 ∈ range n  ⊢ y (b + 1 + 1) = (cert h).X (cert h).yB R (b + 1 + 1) i j
    · simp [y, Cert.X, yT_eq h (U k).1, cert_is h]
  have hw (b) : z b = if f b = 0 then 0 else (cert h).W R (o b) i j - if b = 1 then 0 else share (o b) * kT (cp (up R (b - 2)) i j) := by
    rw [W_cut h r]; refine if_congr .rfl rfl (congrArg (· - _) (sum_congr rfl fun d k => ?_))
    --> d : ℕ;  k : d ∈ range (cut R i j + 2)
    --> ⊢ (if f d = 0 then Hm (o b) (o d) 1 * y d else if f d = 1 then Hm (o b) (o d) 0 * x d else Hm (o b) (o d) 0 * x d + Hm (o b) (o d) 1 * y d) = Hm (o b) ((cert h).lo R d) 0 * (cert h).X (amp cT) R d i j + Hm (o b) ((cert h).lo R d) 1 * (cert h).X (cert h).yB R d i j
    have e : Hm (o b) (o d) 0 * (cert h).X (amp cT) R d i j = Hm (o b) (o d) 0 * x d := by
      rw [hx k, mask]; split_ifs with c
      --> c : o d = 0 ∧ 0 ≠ 1
      --> ⊢ Hm (o b) (o d) 0 * (cert h).X (amp cT) R d i j = Hm (o b) (o d) 0 * (0 * (cert h).X (amp cT) R d i j)
      · rw [c.1, Hm_eq h, Sys.gen, Sys.zero]; /-> ⊢ ⟪(theSys h).φ (o b), if 0 = 0 then 0 else if 0 = 1 then ((theSys h).o 0).2.1 else -(theSys h).φ 0⟫ * (cert h).X (amp cT) R d i j = ⟪(theSys h).φ (o b), if 0 = 0 then 0 else if 0 = 1 then ((theSys h).o 0).2.1 else -(theSys h).φ 0⟫ * (0 * (cert h).X (amp cT) R d i j) -/ simp
      --> c : ¬(o d = 0 ∧ 0 ≠ 1)
      --> ⊢ Hm (o b) (o d) 0 * (cert h).X (amp cT) R d i j = Hm (o b) (o d) 0 * (1 * (cert h).X (amp cT) R d i j)
      · rw [one_mul]
    rw [ho, ← hy k, e]; split_ifs with p q; simp [f0 p]; simp [f1 q]; /-> p : ¬f d = 0;  q : ¬f d = 1  ⊢ Hm (o b) (o d) 0 * x d + Hm (o b) (o d) 1 * y d = Hm (o b) (o d) 0 * x d + Hm (o b) (o d) 1 * y d -/ rfl
  have hz {b} (k : b ∈ range n) : z b = mask 2 (o b) * (cert h).y R (b, 2) i j := by
    rw [hw]; rcases b with _ | _ | b
    --> k : 0 ∈ range n
    --> ⊢ (if f 0 = 0 then 0 else (cert h).W R (o 0) i j - if 0 = 1 then 0 else ↑(share (o 0)) * kT (cp (up R (0 - 2)) i j)) = mask 2 (o 0) * (cert h).y R (0, 2) i j
    · simp [f, o, mask]
    --> k : 0 + 1 ∈ range n
    --> ⊢ (if f (0 + 1) = 0 then 0 else (cert h).W R (o (0 + 1)) i j - if 0 + 1 = 1 then 0 else ↑(share (o (0 + 1))) * kT (cp (up R (0 + 1 - 2)) i j)) = mask 2 (o (0 + 1)) * (cert h).y R (0 + 1, 2) i j
    · simp [f, o, mask, Cert.y]
    --> k : b + 1 + 1 ∈ range n
    --> ⊢ (if f (b + 1 + 1) = 0 then 0 else (cert h).W R (o (b + 1 + 1)) i j - if b + 1 + 1 = 1 then 0 else ↑(share (o (b + 1 + 1))) * kT (cp (up R (b + 1 + 1 - 2)) i j)) = mask 2 (o (b + 1 + 1)) * (cert h).y R (b + 1 + 1, 2) i j
    · have := U k; simp [f, o, mask, Cert.y, show oe R b ≠ 0 by omega, cert_is h, gam, W_eq h r]; /-> this : up R b < nS ∧ 2 ≤ oe R b ∧ dg (up R b) ≤ rd R  ⊢ (if ¬cp (up R b) i j = 0 → (if hp (up R b) i j = 0 then 1 else 2) = 0 then 0 else (cert h).W R (oe R b) i j - ↑(share (oe R b)) * kT (cp (up R b) i j)) = if cp (up R b) i j = 0 then 0 else (cert h).W R (oe R b) i j - ↑(share (oe R b)) * kT (cp (up R b) i j) -/ split_ifs <;> simp_all
  have hl (t b v) : line t b v = v * (∑ d ∈ range b, (Gs t (o b) (o d) 0 * x d + Gs t (o b) (o d) 1 * y d + Gs t (o b) (o d) 2 * z d) +
      (GG t (o b) 0 (o b) * x b + GG t (o b) 2 (o b) * z b + GG t (o b) 1 (o b) * y b)) := by
    refine congrArg (fun s => v * (s + _)) (sum_congr rfl fun d _ => ?_)
    --> d : ℕ;  x✝ : d ∈ range b
    --> ⊢ (if f d = 0 then Gs t (o b) (o d) 1 * y d else if f d = 1 then Gs t (o b) (o d) 0 * x d + Gs t (o b) (o d) 2 * z d else … + Gs t (o b) (o d) 2 * z d) = Gs t (o b) (o d) 0 * x d + Gs t (o b) (o d) 1 * y d + Gs t (o b) (o d) 2 * z d
    split_ifs with p q; simp [f0 p]; simp [f1 q]; /-> p : ¬f d = 0;  q : ¬f d = 1  ⊢ Gs t (o b) (o d) 0 * x d + Gs t (o b) (o d) 1 * y d + Gs t (o b) (o d) 2 * z d = Gs t (o b) (o d) 0 * x d + Gs t (o b) (o d) 1 * y d + Gs t (o b) (o d) 2 * z d -/ rfl
  clear_value line z y x f
  have l0 (t b v) : (if v = 0 then 0 else line t b v) = line t b v := ite_eq_right_iff.2 fun k => by rw [hl, k, zero_mul]
  have l1 (b) : (if f b = 0 then 0 else line 0 b (x b) + line 2 b (z b)) = line 0 b (x b) + line 2 b (z b) := ite_eq_right_iff.2 fun k => by simp [hl, f0 k]
  simp only [l0, l1]
  --> ⊢ ∑ x_1 ∈ range n, (line 0 x_1 (x x_1) + line 2 x_1 (z x_1) + line 1 x_1 (y x_1)) = …
  simp only [sum_product, sum_comm (s := range 3) (t := range (cut R i j + 2))]; rw [sum_half]; refine sum_congr rfl fun b k => ?_
  --> b : ℕ;  k : b ∈ range (cut R i j + 2)  ⊢ (long)
  have m1 (a) : mask 1 a = 1 := by simp [mask]
  have y0 (b) : (cert h).y R (b, 0) = (cert h).X (amp cT) R b := rfl
  have y1 (b) : (cert h).y R (b, 1) = (cert h).X (cert h).yB R b := rfl
  simp only [hl, mul_add _ (Finset.sum _ _), mul_sum]; rw [add_add_add_comm (Finset.sum _ _), add_add_add_comm (Finset.sum _ _ + _), ← sum_add_distrib, ← sum_add_distrib]
  refine congrArg₂ _ (sum_congr rfl fun d l => ?_) ?_
  --> d : ℕ;  l : d ∈ range b  ⊢ (long)
  · have l : d ∈ range n := mem_range.2 ((mem_range.1 l).trans (mem_range.1 k))
    simp only [sum_range_succ, sum_range_zero, hx k, hy k, hz k, hx l, hy l, hz l, Gs, m1, y0, y1, ho]; ring
  · simp only [sum_range_succ, sum_range_zero, hx k, hy k, hz k, m1, y0, y1, ho]; ring
lemma V1_eq : (cert h).V1 (fun t a s b => mask t a * mask s b * GG t a s b) = V1 := by
  simp only [Cert.V1, V1, V1row, cert_is h]; refine sum_congr rfl fun R r => if_congr (by rw [cert_N]) rfl ?_
  --> R : ℕ;  r : R ∈ range nS
  --> ⊢ ((cert h).qf ((cert h).slots R) ((cert h).y R) fun b c => mask b.2 ((cert h).lo R b.1) * mask c.2 ((cert h).lo R c.1) * GG b.2 ((cert h).lo R b.1) c.2 ((cert h).lo R c.1)) / fc R = (∑ i ∈ range (rd R + 2), ∑ j ∈ range (rd R + 2 - i), cell R i j * iff i j) / fc R
  rw [mem_range] at r; have := dg_le h r
  --> r : R < nS;  this : dg R ≤ rd R ∧ rd R ≤ D0
  have s {b} (k : b ∈ (cert h).slots R) : (cert h).y R b ∈ Supp (rd R + 2) := by
    replace k : b.1 ∈ range (deg R + 2) := (mem_product.1 k).1
    unfold Cert.y; split_ifs; exact (X_supp h r k).1; exact (X_supp h r k).2; /-> h✝² : ¬b.2 = 0;  h✝¹ : ¬b.2 = 1;  h✝ : b.1 < 2  ⊢ (cert h).W R b.1 ∈ Supp (rd R + 2) -/ exact W_supp h r _
    --> h✝² : ¬b.2 = 0;  h✝¹ : ¬b.2 = 1;  h✝ : ¬b.1 < 2  ⊢ (cert h).ga R (b.1 - 2) ∈ Supp (rd R + 2)
    have := up_le h r (e := b.1 - 2) (by simp at k; /-> k : b.1 < deg R + 2  ⊢ b.1 - 2 < deg R -/ omega)
    --> this : up R (b.1 - 2) < nS ∧ 2 ≤ oe R (b.1 - 2) ∧ dg (up R (b.1 - 2)) ≤ rd R
    exact fun i j l => if_pos (cp_out (by omega))
  have J : rd R + 2 ≤ (cert h).J := by simp only [cert_is h]; /-> ⊢ rd R + 2 ≤ D0 + 4 -/ omega
  simp only [cell_eq h r]
  --> ⊢ … = (∑ x ∈ range (rd R + 2), ∑ x_1 ∈ range (rd R + 2 - x), (∑ b ∈ (cert h).slots R, ∑ c ∈ (cert h).slots R, (cert h).y R b x x_1 * (cert h).y R c x x_1 * (mask b.2 ((cert h).lo R b.1) * mask c.2 ((cert h).lo R c.1) * GG b.2 ((cert h).lo R b.1) c.2 ((cert h).lo R c.1))) * iff x x_1) / fc R
  generalize (cert h).slots R = t at s
  --> t : Finset (ℕ × ℕ);  s : ∀ {b : ℕ × ℕ}, b ∈ t → (cert h).y R b ∈ Supp (rd R + 2)
  --> ⊢ ((cert h).qf t ((cert h).y R) …) / fc R = (∑ x ∈ range (rd R + 2), ∑ x_1 ∈ range (rd R + 2 - x), (∑ b ∈ t, ∑ c ∈ t, …) * iff x x_1) / fc R
  rw [Sys.qf, sum_congr rfl fun b k => sum_congr rfl fun c _ => by rw [dot_tri (s k) J]]
  --> ⊢ (∑ b ∈ t, ∑ c ∈ t, (∑ i ∈ range (rd R + 2), ∑ j ∈ range (rd R + 2 - i), (cert h).y R b i j * (cert h).y R c i j * iff i j) * …) / fc R = (∑ x ∈ range (rd R + 2), ∑ x_1 ∈ range (rd R + 2 - x), (∑ b ∈ t, ∑ c ∈ t, (cert h).y R b x x_1 * (cert h).y R c x x_1 * (mask b.2 ((cert h).lo R b.1) * mask c.2 ((cert h).lo R c.1) * GG b.2 ((cert h).lo R b.1) c.2 ((cert h).lo R c.1))) * iff x x_1) / fc R
  simp only [sum_mul, sum_comm (s := t) (t := range _)]
  refine congrArg (· / fc R) ?_; exact sum_congr rfl fun _ _ => sum_congr rfl fun _ _ => sum_congr rfl fun _ _ => sum_congr rfl fun _ _ => by ring
attribute [local irreducible] Numerics.V0 Numerics.V1 Numerics.V2 Numerics.Lk Numerics.E Numerics.m0 Numerics.Zup Numerics.GG
lemma cert_good : (cert h).Good fun t a s b => mask t a * mask s b * GG t a s b := fun s t a _ => GG_dual h s t a
lemma V2_eq : (cert h).V2 = V2 := by simp only [Cert.V2, V2, cert_is h]; /-> ⊢ ∑ x ∈ range nS, (cert h).V0 x / ↑(max (sz x) 1) = ∑ S ∈ range nS, V0 S / ↑(max (sz S) 1) -/ exact sum_congr rfl fun S s => by rw [V0_eq h (mem_range.1 s)]
lemma cert_energy : |⟪(cert h).Ψ, (cert h).res⟫| ≤ (cert h).NN * err := by
  have H (a b) : Hm a b 0 = ⟪(cert h).φ a, ((cert h).o b).2.2⟫ := Hm_eq h a b 0
  have Z : (cert h).Z ≤ Zup := by rw [show (cert h).toBog = theBog h from rfl]; /-> ⊢ (theBog h).Z ≤ Zup -/ exact Zup_ge h
  have en := (cert h).energy (G := fun t a s b => mask t a * mask s b * GG t a s b) (η := eta) (@cert_good h) Z KB h.2.2.2.2.1.1 (fun x => by
    --> x : ℕ → ℝ
    --> ⊢ ∑ a ∈ range (cert h).M, ∑ b ∈ range (cert h).M, x a * ⟪(cert h).φ a, ((cert h).o b).2.2⟫ * x b ≤ ∑ a ∈ range (cert h).M, x a * eta a * x a
    have := h.2.2.2.2.1.2 x
    simp +contextual only [mul_sub, sub_mul, sum_sub_distrib, sub_nonneg, mul_ite, ite_mul, mul_zero, zero_mul, sum_ite_eq, if_true, H] at this; exact this) (E_eq h)
  --> en : ∀ (x : ℝ), 2 * x * ⟪(cert h).Ψ, (cert h).res⟫ ≤ (cert h).NN * (x ^ 2 * (cert h).Lk KB Zup eta + Zup * (((cert h).V1 fun t a s b => mask t a * mask s b * GG t a s b) + (cert h).V2))
  rw [Lk_eq, V1_eq, V2_eq] at en
  --> en : ∀ (x : ℝ), 2 * x * ⟪(cert h).Ψ, (cert h).res⟫ ≤ (cert h).NN * (x ^ 2 * Lk + Zup * (V1 + V2))
  have p3 := h.2.2.2.2.2.2.2.2.2.2.2.2.2.2.2.1.2.2.2.1
  --> p3 : 0 < mix 3
  generalize ⟪(cert h).Ψ, (cert h).res⟫ = x at en ⊢; generalize (cert h).NN = n at en ⊢
  --> x n : ℝ;  en : ∀ (x_1 : ℝ), 2 * x_1 * x ≤ n * (x_1 ^ 2 * Lk + Zup * (V1 + V2))  ⊢ |x| ≤ n * err
  rw [err, ← mul_div_assoc, le_div_iff₀ (by positivity)]
  --> ⊢ |x| * (2 * mix 3) ≤ n * (mix 3 ^ 2 * Lk + Zup * (V1 + V2))
  rcases abs_choice x with k | k <;> rw [k] <;> linarith [en (mix 3), en (-mix 3)]
lemma cert_dual (ψ) (t : Test ψ) : 2 * ⟪L ψ, (cert h).res⟫ ≤ (mix 1 + mix 2) * form av AV ψ + mix 0 * ⟪L ψ, L ψ⟫ + (cert h).NN * var := by
  obtain ⟨p0, p1, p2, -⟩ := h.2.2.2.2.2.2.2.2.2.2.2.2.2.2.2.1
  --> p0 : 0 < mix 0;  p1 : 0 < mix 1;  p2 : 0 < mix 2
  rw [var, ← V1_eq h, ← V2_eq h, ← V0_eq h (cert h).pos]; /-> ⊢ 2 * ⟪L ψ, (cert h).res⟫ ≤ … + (cert h).NN * (Zup * (((cert h).V1 fun t a s b => mask t a * mask s b * GG t a s b) / mix 1 + 8 / 3 * (cert h).V2 / mix 2 + (cert h).V0 0 / mix 0)) -/ exact (cert h).dual (@cert_good h) (Zup_ge h) p1 p2 p0 t
theorem both_bounds : Claim lower ∧ ¬Claim upper := by
  obtain ⟨⟨-, -, -, -, sp1, t0, t1⟩, ⟨l, u, h1, h2, h3⟩, -⟩ := h.2.2.2.2.2.2.2.2.2.2.2.2.2.2.2
  --> sp1 : sp < 1;  t0 : 0 ≤ theta;  t1 : theta ≤ 1;  l : lower ≤ E;  u : E ≤ upper
  --> h1 : err < (upper - E) * m0;  h2 : var + err ≤ (E - lower) * (1 - 1 / 10000) * m0
  --> h3 : lower + 10000 * (upper - lower) + mix 0 ≤ theta * Esos + (1 - theta) * beta
  obtain ⟨g0, g1, g2, g3⟩ := h.2.1
  --> g0 : 0 < gsi;  g1 : beta < 3 / 8;  g2 : beta < om
  --> g3 : 3 / 8 * om * (1 - 2 * gsi / (1 + gsi ^ 2) * Real.exp (-(om * gsi ^ 2 / (2 * (1 + gsi ^ 2)) * kap ^ 2 * ↑N)) ^ 2) ≤ (3 / 8 - beta) * (om - beta)
  have n := (cert h).norm_ge KB; rw [m0_eq] at n
  --> n : (cert h).NN * m0 ≤ ⟪(cert h).Ψ, (cert h).Ψ⟫
  have a := cert_energy h; have b := cert_dual h; have c := cert_N h
  --> a : |⟪(cert h).Ψ, (cert h).res⟫| ≤ (cert h).NN * err
  --> b : ∀ (ψ : Y ((cert h).n + 1) → ℝ), Test ψ → 2 * ⟪L ψ, (cert h).res⟫ ≤ (mix 1 + mix 2) * form av AV ψ + mix 0 * ⟪L ψ, L ψ⟫ + (cert h).NN * var
  --> c : (cert h).n + 1 = N
  have e : (cert h).κ = kap ∧ (cert h).ω = om ∧ (cert h).E = E := ⟨rfl, rfl, rfl⟩
  generalize cert h = Q at n a b c e
  --> Q : Cert;  n : Q.NN * m0 ≤ ⟪Q.Ψ, Q.Ψ⟫;  a : |⟪Q.Ψ, Q.res⟫| ≤ Q.NN * err
  --> b : ∀ (ψ : Y (Q.n + 1) → ℝ), Test ψ → 2 * ⟪L ψ, Q.res⟫ ≤ … + Q.NN * var;  c : Q.n + 1 = N
  --> e : Q.κ = kap ∧ Q.ω = om ∧ Q.E = E
  rw [link_claim h c, link_claim h c, ← e.1, ← e.2.1]; rw [← e.2.2] at l u h1 h2
  --> h2 : var + err ≤ (Q.E - lower) * (1 - 1 / 10000) * m0;  h1 : err < (upper - Q.E) * m0
  --> u : Q.E ≤ upper;  l : lower ≤ Q.E
  --> ⊢ (∀ (ψ : Y (Q.n + 1) → ℝ), Test ψ → lower * ⟪L ψ, L ψ⟫ ≤ form (HV Q.κ) (HP Q.ω) ψ) ∧ ¬∀ (ψ : Y (Q.n + 1) → ℝ), Test ψ → upper * ⟪L ψ, L ψ⟫ ≤ form (HV Q.κ) (HP Q.ω) ψ
  refine Q.bounds n a b (p := sp) ?_ ?_ t0 t1 (by rw [theta, div_mul_cancel₀ _ (sub_pos.2 sp1).ne']) l u h1 h2 h3 <;> rw [e.1, e.2.1]
  --> ⊢ ∃ Ω, ∀ (ψ : Y (Q.n + 1) → ℝ), Test ψ → ⟪Ω, L ψ⟫ = 0 → beta * ⟪L ψ, L ψ⟫ ≤ form (HV kap) (HP om) ψ
  · exact second_level h.1.1 g0 g1 g2 (by rw [c]; /-> ⊢ 3 / 8 * om * (1 - 2 * gsi / (1 + gsi ^ 2) * Real.exp (-(om * gsi ^ 2 / (2 * (1 + gsi ^ 2)) * kap ^ 2 * ↑N)) ^ 2) ≤ (3 / 8 - beta) * (om - beta) -/ exact g3)
  --> ⊢ ∀ (ψ : Y (Q.n + 1) → ℝ), Test ψ → (1 - sp) * form av AV ψ + Esos * ⟪L ψ, L ψ⟫ ≤ form (HV kap) (HP om) ψ
  · exact link_sos h c
end Cav
end

theorem main : Facts → Claim (0.09904439063373584056385219467086599501) ∧ ¬Claim (0.09904439063373584056385219467086629831) := by
  intro h
  --> h : Facts
  have k := Cav.both_bounds h
  --> k : Claim Numerics.lower ∧ ¬Claim Numerics.upper
  rw [Numerics.lower, Numerics.upper] at k
  --> k : Claim 9904439063373584056385219467086599501e-38 ∧ ¬Claim 9904439063373584056385219467086629831e-38
  exact k
```
